# NeH⁶⁺: radial moment: bounds proved in Lean

## Problem

I want rigorous lower and upper bounds on the size of the electron cloud in the ground state of NeH⁶⁺ with its nuclei 1.4 bohr apart. That is the mean of Σ rᵢ², where rᵢ is electron i's distance from the origin, in bohr². The Hamiltonian is the nonrelativistic Coulomb one, with fixed point nuclei, whose positions the Lean file below gives in bohr. If the lowest level is degenerate, I want the least value over its real wave functions.

## Result

The exact value is between 1.309 and 3.116. The bounds differ by 58% of the upper one.

## The claim in Lean 4

```lean
import Mathlib

open MeasureTheory

abbrev Space := EuclideanSpace ℝ (Fin 3)

/-- `N` quantum particles: their masses, their potential energy, and a condition on their wave function. -/
structure Particles (N : ℕ) where
  mass : Fin N → ℝ
  potential : (Fin N → Space) → ℝ
  Allowed : ((Fin N → Space) → ℝ) → Prop

def Particles.IsState {N : ℕ} (S : Particles N) (ψ : (Fin N → Space) → ℝ) : Prop :=
  ContDiff ℝ (⊤ : ℕ∞) ψ ∧ HasCompactSupport ψ ∧ S.Allowed ψ ∧ ∫ x, ψ x ^ 2 = 1

noncomputable def kinetic {N : ℕ} (mass : Fin N → ℝ) (ψ : (Fin N → Space) → ℝ)
    (x : Fin N → Space) : ℝ :=
  ∑ i, ∑ k, fderiv ℝ ψ x (Pi.single i (EuclideanSpace.single k 1)) ^ 2 / (2 * mass i)

noncomputable def Particles.energy {N : ℕ} (S : Particles N) (ψ : (Fin N → Space) → ℝ) : ℝ :=
  ∫ x, (kinetic S.mass ψ x + S.potential x * ψ x ^ 2)

noncomputable def Particles.groundEnergy {N : ℕ} (S : Particles N) : ℝ :=
  sInf (S.energy '' {ψ | S.IsState ψ})

/-- The Pauli principle for electrons, of which the first `up` have spin up and the rest spin down. -/
def Pauli {N : ℕ} (up : ℕ) (ψ : (Fin N → Space) → ℝ) : Prop :=
  ∀ i j : Fin N, i ≠ j → (i.val < up ↔ j.val < up) → ∀ x, ψ (x ∘ Equiv.swap i j) = -ψ x

/-- The Coulomb energy of electrons at `x`, among nuclei given as (charge, position). -/
noncomputable def coulomb {N : ℕ} (nuclei : List (ℝ × Space)) (x : Fin N → Space) : ℝ :=
  ∑ i, ((∑ j ∈ Finset.Iio i, 1 / ‖x i - x j‖) - (nuclei.map fun n => n.1 / ‖x i - n.2‖).sum)

/-- The Coulomb repulsion of the nuclei, with each pair counted once. -/
noncomputable def nuclearRepulsion : List (ℝ × Space) → ℝ
  | [] => 0
  | n :: rest => (rest.map fun m => n.1 * m.1 / ‖n.2 - m.2‖).sum + nuclearRepulsion rest

/-- `N` electrons, `up` of them with spin up, among fixed nuclei. -/
noncomputable def molecule (N up : ℕ) (nuclei : List (ℝ × Space)) : Particles N where
  mass _ := 1
  potential x := coulomb nuclei x + nuclearRepulsion nuclei
  Allowed := Pauli up

/-- The same particles, with a further condition on their wave function. -/
def Particles.restrict {N : ℕ} (S : Particles N) (P : ((Fin N → Space) → ℝ) → Prop) : Particles N :=
  { S with Allowed := fun ψ => S.Allowed ψ ∧ P ψ }

/-- The same particles, with `V` added to their potential energy. -/
def Particles.perturb {N : ℕ} (S : Particles N) (V : (Fin N → Space) → ℝ) : Particles N :=
  { S with potential := fun x => S.potential x + V x }

/-- The energy levels, by the min-max principle. They are counted from 0, with multiplicity. -/
noncomputable def Particles.level {N : ℕ} (S : Particles N) (k : ℕ) : ℝ :=
  sInf {E | ∃ ψ : Fin (k + 1) → (Fin N → Space) → ℝ, ∀ c : Fin (k + 1) → ℝ, ∑ a, c a ^ 2 = 1 →
    S.IsState (∑ a, c a • ψ a) ∧ S.energy (∑ a, c a • ψ a) ≤ E}

noncomputable def mean {N : ℕ} (f ψ : (Fin N → Space) → ℝ) : ℝ :=
  ∫ x, f x * ψ x ^ 2

/-- The value of `A` in the ground state, or its least value if there are several: the lower limit of
`A ψ` as the energy of `ψ` tends to the lowest. -/
noncomputable def Particles.groundValue {N : ℕ} (S : Particles N) (A : ((Fin N → Space) → ℝ) → ℝ) : ℝ :=
  sSup {a | ∃ ε > 0, ∀ ψ, S.IsState ψ → S.energy ψ ≤ S.groundEnergy + ε → a ≤ A ψ}

/-- The ground state's mean of a function that grows at infinity. It is clipped at `±L`, and then `L` tends
to infinity, so that faint, distant parts of states of nearly the lowest energy don't count. -/
noncomputable def Particles.clippedMean {N : ℕ} (S : Particles N) (f : (Fin N → Space) → ℝ) : ℝ :=
  Filter.liminf (fun L : ℝ => S.groundValue (mean fun x => max (-L) (min L (f x)))) Filter.atTop

noncomputable def nuclei : List (ℝ × Space) :=
  [(10, !₂[0, 0, -0.127]), (1, !₂[0, 0, 1.273])]

noncomputable def quantity : ℝ :=
  (molecule 5 3 nuclei).clippedMean fun x => ∑ i, ‖x i‖ ^ 2

def Claim (bound : ℝ) : Prop :=
  bound ≤ quantity
```

## Numerical facts

These assertions were checked in ball arithmetic. The proof assumes them, as the proposition `Facts` about exact real numbers, with their definitions in the namespace `Numerics`. A body of `...` stands for an array in the certificate.

```python
# Left out here: 52 repetitive lines, which define qm_gauss_derivative, qm_gauss_coefficient, qm_boys_down, qm_hermite_coulomb, qm_cell, qm_below_gaussian, qm_below_shell, qm_below_soft, qm_below_power, qm_below_poles.

def mtl(r: Nat, k: Nat, h: Real, u: Real, a: Real, b: Real) -> Real:
    return b if r == 0 else mtl(r-1, k+1, h, u, b, u*b+k*h*a)
def mom(k: Nat, h: Real, u: Real) -> Real:
    return mtl(k, 0, h, u, 1, 1)
@table(40)
def dfac(k: Nat) -> Real:
    return mom(k, 1, 0)
def gy(n: Nat, k: Nat, a: Real, b: Real, c: Real) -> Real:
    h = 1/(2*a)
    u = b/a
    return exp(b*u-c)*sqrt(pi/a)**3*h**n*mom(k,h,u)
def kco(l: Nat, a: Real, b: Real, d: Nat) -> Real:
    return -real(l)*real(l-1)/2 if d == 0 else -2*b*l if d == 1 else a*(2*real(l)+1)-2*b*b if d == 2 else 4*a*b if d == 3 else -2*a*a
def zseg(g: Nat) -> Real:
    return 1.4 if g == 1 else 0.127 if g == 2 else 0

def zml(i0: Nat, i1: Nat) -> Nat: ...
def ztl(i0: Nat, i1: Nat) -> Nat: ...
def zti(i0: Nat, i1: Nat, i2: Nat) -> Nat: ...
def zqi(i0: Nat, i1: Nat) -> Nat: ...
def zqa(i0: Nat) -> Nat: ...
def zqb(i0: Nat) -> Nat: ...
def zex0(i0: Nat) -> Real: ...
@table(17)
def zex(e: Nat) -> Real:
    return max(0.001,zex0(e))
@table(153)
def zq(q: Nat) -> Real:
    return zex(zqa(q))+zex(zqb(q))
assert all(zqi(e,f)<153 and ((zqa(zqi(e,f))==e and zqb(zqi(e,f))==f) or (zqa(zqi(e,f))==f and zqb(zqi(e,f))==e)) for e in range(17) for f in range(17))
@table(20,20,3)
def zl(m: Nat, n: Nat, k: Nat) -> Nat:
    return zml(m,k)+zml(n,k)
def zt(m: Nat, n: Nat, i: Nat, j: Nat, k: Nat) -> Nat:
    return zti(zl(m,n,0)-2*i,zl(m,n,1)-2*j,zl(m,n,2)-2*k)
assert all(zl(m,n,k)<7 for m in range(20) for n in range(20) for k in range(3))
assert all(zt(m,n,i,j,k)<84 and ztl(zt(m,n,i,j,k),0)==zl(m,n,0)-2*i and ztl(zt(m,n,i,j,k),1)==zl(m,n,1)-2*j and ztl(zt(m,n,i,j,k),2)==zl(m,n,2)-2*k for m in range(20) for n in range(20) for i in range(zl(m,n,0)//2+1) for j in range(zl(m,n,1)//2+1) for k in range(zl(m,n,2)//2+1))
def zh(l: Nat, j: Nat, p: Real) -> Real:
    return factorial(l)/(factorial(j)*factorial(l-2*j)*2**j)/(2*p)**(l-j)
@table(20,20,84)
def zhz(m: Nat, n: Nat, t: Nat) -> Nat:
    return sum(1 if zt(m,n,i,j,k)==t else 0 for i in range(zl(m,n,0)//2+1) for j in range(zl(m,n,1)//2+1) for k in range(zl(m,n,2)//2+1))
@table(20,20,84,153)
def zhc(m: Nat, n: Nat, t: Nat, q: Nat) -> Real:
    return sum(zh(zl(m,n,0),i,zq(q))*zh(zl(m,n,1),j,zq(q))*zh(zl(m,n,2),k,zq(q)) if zt(m,n,i,j,k)==t else 0 for i in range(zl(m,n,0)//2+1) for j in range(zl(m,n,1)//2+1) for k in range(zl(m,n,2)//2+1))
def zC(p: Real, i: Nat, j: Nat, k: Nat) -> Real:
    return 2*pi/p*(dfac(i)*dfac(j)*dfac(k)*(-2*p)**(i//2+j//2+k//2)/(2*real(i//2+j//2+k//2)+1))
def zx(p: Real, l: Nat, d: Nat) -> Real:
    return 1/(4*p*p) if d==0 else (2*real(l)+1)/(2*p) if d==1 else real(l)*real(l-1)
def zK(o: Nat, p: Real, i: Nat, j: Nat, k: Nat) -> Real:
    return zC(p,i,j,k) if o==0 else sum(zx(p,i,d)*zC(p,i+2-2*d,j,k)+zx(p,j,d)*zC(p,i,j+2-2*d,k)+zx(p,k,d)*zC(p,i,j,k+2-2*d) for d in range(3))
def zJ0(o: Nat, i: Nat, j: Nat, k: Nat, q: Nat, r: Nat) -> Real:
    return sqrt(pi/(zq(q)+zq(r)))**3*zK(o,zq(q)*zq(r)/(zq(q)+zq(r)),i,j,k)
@table(2,7,7,7,153,153)
def zJ(o: Nat, i: Nat, j: Nat, k: Nat, q: Nat, r: Nat) -> Real:
    return zJ0(o,2*i,2*j,2*k,q,r) if i+j+k<7 else 0
@table(84,84,3)
def zs(t: Nat, u: Nat, k: Nat) -> Nat:
    return (ztl(t,k)+ztl(u,k))//2
@table(84,84)
def zp(t: Nat, u: Nat) -> Nat:
    return 1 if (ztl(t,0)+ztl(u,0))%2==0 and (ztl(t,1)+ztl(u,1))%2==0 and (ztl(t,2)+ztl(u,2))%2==0 else 0
@table(84)
def zsg(u: Nat) -> Real:
    return (-1)**(ztl(u,0)+ztl(u,1)+ztl(u,2))
assert all(zs(t,u,0)+zs(t,u,1)+zs(t,u,2)<7 for t in range(84) for u in range(84))

def Tno_d() -> Nat: ...
Tno = Tno_d()
def TC0(i0: Nat, i1: Nat) -> Real: ...
def To3(x: Nat, y: Nat, z: Nat, a: Real) -> Real:
    return dfac(x)*dfac(y)*gy(x//2+y//2,z,a,0,0)
@table(340,340)
def TS(p: Nat, q: Nat) -> Real:
    return To3(zml(p//17,0)+zml(q//17,0),zml(p//17,1)+zml(q//17,1),zml(p//17,2)+zml(q//17,2),zex(p%17)+zex(q%17))
def Tup(p: Nat, d: Nat, k: Nat) -> Nat:
    return zml(p//17,d//5)+d%5-2 if k==d//5 else zml(p//17,k)
@table(340,340)
def TK(p: Nat, q: Nat) -> Real:
    return sum(kco(zml(p//17,d//5),zex(p%17),0,d%5)*To3(Tup(p,d,0)+zml(q//17,0),Tup(p,d,1)+zml(q//17,1),Tup(p,d,2)+zml(q//17,2),zex(p%17)+zex(q%17)) for d in range(15))
@table(Tno,340)
def TSC(i: Nat, p: Nat) -> Real:
    return sum(TS(p,q)*TC0(i,q) for q in range(340))
@table(Tno,Tno)
def TW(i: Nat,j: Nat) -> Real:
    return sum(TC0(j,p)*TSC(i,p) for p in range(340))-sum(TW(k,j)*TW(k,i)/TW(k,k) for k in range(i))
@table(Tno,340)
def TU(i: Nat, p: Nat) -> Real:
    return (TC0(i,p)-sum(TW(k,i)/sqrt(TW(k,k))*TU(k,p) for k in range(i)))/sqrt(TW(i,i))
def TP(a: Nat, m: Nat, e: Nat) -> Real:
    return TU(a,m*17+e)
assert all(0<TW(i,i) for i in range(Tno))
assert Tno==Tno

def Tri(i0: Nat, i1: Nat) -> Nat: ...
def Tra(i0: Nat) -> Nat: ...
def Trr(i0: Nat) -> Nat: ...
Tn2 = Tno*(Tno+1)//2
assert all(Tri(a,b)<Tn2 and ((Tra(Tri(a,b))==a and Trr(Tri(a,b))==b) or (Tra(Tri(a,b))==b and Trr(Tri(a,b))==a)) for a in range(Tno) for b in range(Tno))
@table(Tno,20)
def TPz(a: Nat, m: Nat) -> Nat:
    return sum(0 if TP(a,m,e)==0 else 1 for e in range(17))
def TDy(r: Nat, t: Nat, m: Nat, n: Nat) -> Nat:
    return TPz(Tra(r),m)*TPz(Trr(r),n)*zhz(m,n,t)
@table(Tn2,84)
def TDz(r: Nat, t: Nat) -> Nat:
    return sum(TDy(r,t,m,n) for m in range(20) for n in range(20))
def TPP(a: Nat, b: Nat, m: Nat, n: Nat, q: Nat) -> Real:
    return sum(TP(a,m,e)*TP(b,n,f) if zqi(e,f)==q else 0 for e in range(17) for f in range(17))
@table(Tno,20,17)
def Tnz(a: Nat, m: Nat, e: Nat) -> Nat:
    return 0 if TP(a,m,e)==0 else 1
@table(Tno,20,153,17)
def Tqz(b: Nat, n: Nat, q: Nat, e: Nat) -> Nat:
    return sum(Tnz(b,n,f) if zqi(e,f)==q else 0 for f in range(17))
@table(Tno,20,153,17)
def TqP(b: Nat, n: Nat, q: Nat, e: Nat) -> Real:
    return sum(TP(b,n,f) if zqi(e,f)==q else 0 for f in range(17))
def TPs(a: Nat, b: Nat, m: Nat, n: Nat, q: Nat, w: Nat) -> Real:
    return 0 if w==0 else TPs(a,b,m,n,q,w-1) if Tnz(a,m,(w-1))*Tqz(b,n,q,(w-1))==0 else TPs(a,b,m,n,q,w-1)+TP(a,m,(w-1))*TqP(b,n,q,(w-1))
@table(Tn2,84,153)
def TDq(r: Nat, t: Nat, q: Nat) -> Nat:
    return 0 if TDz(r,t)==0 else sum(0 if TDy(r,t,m,n)==0 else sum(Tnz(Tra(r),m,e)*Tqz(Trr(r),n,q,e) for e in range(17)) for m in range(20) for n in range(20))
@table(Tn2,84,153)
def TD(r: Nat, t: Nat, q: Nat) -> Real:
    return 0 if TDq(r,t,q)==0 else sum(0 if TDy(r,t,m,n)==0 else TPs(Tra(r),Trr(r),m,n,q,17)*zhc(m,n,t,q) for m in range(20) for n in range(20))
@table(Tn2,84)
def TJz(s: Nat, t: Nat) -> Nat:
    return sum(TDz(s,u)*zp(t,u) for u in range(84))
def TJs(s: Nat, u: Nat, i: Nat, j: Nat, k: Nat, q: Nat, w: Nat) -> Real:
    return 0 if w==0 else TJs(s,u,i,j,k,q,w-1) if TDq(s,u,(w-1))==0 else TJs(s,u,i,j,k,q,w-1)+TD(s,u,(w-1))*zJ(0,i,j,k,q,(w-1))
def TJ1(s: Nat, u: Nat, i: Nat, j: Nat, k: Nat, q: Nat) -> Real:
    return TJs(s,u,i,j,k,q,153)
def TJD(s: Nat, t: Nat, q: Nat) -> Real:
    return sum(0 if TDz(s,u)*zp(t,u)==0 else zsg(u)*TJ1(s,u,zs(t,u,0),zs(t,u,1),zs(t,u,2),q) for u in range(84))
@table(84,153)
def Tneed(t: Nat, q: Nat) -> Nat:
    return sum(TDq(r,t,q) for r in range(Tn2))
@table(Tn2,84,153)
def TJT(s: Nat, t: Nat, q: Nat) -> Real:
    return 0 if Tneed(t,q)*TJz(s,t)==0 else TJD(s,t,q)
def TJU(s: Nat, t: Nat, q: Nat) -> Real:
    return TJD(s,t,q) if Tneed(t,q)*TJz(s,t)==0 else TJT(s,t,q)
def TEs(r: Nat, s: Nat, t: Nat, w: Nat) -> Real:
    return 0 if w==0 else TEs(r,s,t,w-1) if TDq(r,t,(w-1))==0 else TEs(r,s,t,w-1)+TD(r,t,(w-1))*TJU(s,t,(w-1))
@table(Tn2,Tn2)
def TER(r: Nat, s: Nat) -> Real:
    return sum(0 if TDz(r,t)*TJz(s,t)==0 else TEs(r,s,t,153) for t in range(84))

def Tnd_d() -> Nat: ...
Tnd = Tnd_d()
def Toc(i0: Nat, i1: Nat) -> Nat: ...
def Tci(i0: Nat) -> Real: ...
def Td0(z: Nat) -> Real:
    return 1
def Td1(a0: Nat, b0: Nat) -> Real:
    return (Td0(0) if a0==b0 else 0)
def Td2(a0: Nat, a1: Nat, b0: Nat, b1: Nat) -> Real:
    return (Td1(a1,b1) if a0==b0 else 0)+(-Td1(a1,b0) if a0==b1 else 0)
def Td3(a0: Nat, a1: Nat, a2: Nat, b0: Nat, b1: Nat, b2: Nat) -> Real:
    return (Td2(a1,a2,b1,b2) if a0==b0 else 0)+(-Td2(a1,a2,b0,b2) if a0==b1 else 0)+(Td2(a1,a2,b0,b1) if a0==b2 else 0)
def Tz3(a0: Nat, a1: Nat, a2: Nat, b0: Nat, b1: Nat, b2: Nat) -> Nat:
    return 1 if (a2!=b0 and a2!=b1 and a2!=b2) or (a1!=b0 and a1!=b1 and a1!=b2) or (a0!=b0 and a0!=b1 and a0!=b2) else 0
def Td4(a0: Nat, a1: Nat, a2: Nat, a3: Nat, b0: Nat, b1: Nat, b2: Nat, b3: Nat) -> Real:
    return (Td3(a1,a2,a3,b1,b2,b3) if a0==b0 else 0)+(-Td3(a1,a2,a3,b0,b2,b3) if a0==b1 else 0)+(Td3(a1,a2,a3,b0,b1,b3) if a0==b2 else 0)+(-Td3(a1,a2,a3,b0,b1,b2) if a0==b3 else 0)
def Tz4(a0: Nat, a1: Nat, a2: Nat, a3: Nat, b0: Nat, b1: Nat, b2: Nat, b3: Nat) -> Nat:
    return 1 if (a3!=b0 and a3!=b1 and a3!=b2 and a3!=b3) or (a2!=b0 and a2!=b1 and a2!=b2 and a2!=b3) or (a1!=b0 and a1!=b1 and a1!=b2 and a1!=b3) or (a0!=b0 and a0!=b1 and a0!=b2 and a0!=b3) else 0
def Td5(a0: Nat, a1: Nat, a2: Nat, a3: Nat, a4: Nat, b0: Nat, b1: Nat, b2: Nat, b3: Nat, b4: Nat) -> Real:
    return (Td4(a1,a2,a3,a4,b1,b2,b3,b4) if a0==b0 else 0)+(-Td4(a1,a2,a3,a4,b0,b2,b3,b4) if a0==b1 else 0)+(Td4(a1,a2,a3,a4,b0,b1,b3,b4) if a0==b2 else 0)+(-Td4(a1,a2,a3,a4,b0,b1,b2,b4) if a0==b3 else 0)+(Td4(a1,a2,a3,a4,b0,b1,b2,b3) if a0==b4 else 0)
def Tz5(a0: Nat, a1: Nat, a2: Nat, a3: Nat, a4: Nat, b0: Nat, b1: Nat, b2: Nat, b3: Nat, b4: Nat) -> Nat:
    return 1 if (a4!=b0 and a4!=b1 and a4!=b2 and a4!=b3 and a4!=b4) or (a3!=b0 and a3!=b1 and a3!=b2 and a3!=b3 and a3!=b4) or (a2!=b0 and a2!=b1 and a2!=b2 and a2!=b3 and a2!=b4) or (a1!=b0 and a1!=b1 and a1!=b2 and a1!=b3 and a1!=b4) or (a0!=b0 and a0!=b1 and a0!=b2 and a0!=b3 and a0!=b4) else 0
def Tsk(k: Nat, i: Nat) -> Nat:
    return i if i<k else i+1
@table(Tnd,5)
def Ta(i: Nat, k: Nat) -> Nat:
    return Toc(i,k)%(2*Tno)
@table(Tnd,5,4,3)
def Ta2(i: Nat, k: Nat, l: Nat, m: Nat) -> Nat:
    return Ta(i,Tsk(k,Tsk(l,m)))
def Thc(t: Nat, q: Nat, z: Real) -> Real:
    return 2*pi/zq(q)*qm_hermite_coulomb(zq(q),ztl(t,0),ztl(t,1),ztl(t,2),0,0,-z)
@table(84,153)
def TV(t: Nat, q: Nat) -> Real:
    return -10*Thc(t,q,0)-Thc(t,q,1.4)
@table(Tno,Tno)
def Th(a: Nat, b: Nat) -> Real:
    return sum(TU(a,p)*sum(TK(p,q)*TU(b,q) for q in range(340)) for p in range(340))+sum(TD(Tri(a,b),t,q)*TV(t,q) for t in range(84) for q in range(153))
def Th1(p: Nat, q: Nat) -> Real:
    return Th(p//2,q//2) if p%2==q%2 else 0
def Tg2(p: Nat, q: Nat, r: Nat, s: Nat) -> Real:
    return TER(Tri(p//2,q//2),Tri(r//2,s//2)) if p%2==q%2 and r%2==s%2 else 0
def Te0(i: Nat, j: Nat) -> Real:
    return (0 if Tz5(Ta(i,0),Ta(i,1),Ta(i,2),Ta(i,3),Ta(i,4),Ta(j,0),Ta(j,1),Ta(j,2),Ta(j,3),Ta(j,4))==1 else (1)*Td5(Ta(i,0),Ta(i,1),Ta(i,2),Ta(i,3),Ta(i,4),Ta(j,0),Ta(j,1),Ta(j,2),Ta(j,3),Ta(j,4)))
def Te1(i: Nat, j: Nat) -> Real:
    return sum((0 if Tz4(Ta(i,Tsk(k,0)),Ta(i,Tsk(k,1)),Ta(i,Tsk(k,2)),Ta(i,Tsk(k,3)),Ta(j,Tsk(l,0)),Ta(j,Tsk(l,1)),Ta(j,Tsk(l,2)),Ta(j,Tsk(l,3)))==1 else ((-1)**k*(-1)**l*Th1(Ta(i,k),Ta(j,l)))*Td4(Ta(i,Tsk(k,0)),Ta(i,Tsk(k,1)),Ta(i,Tsk(k,2)),Ta(i,Tsk(k,3)),Ta(j,Tsk(l,0)),Ta(j,Tsk(l,1)),Ta(j,Tsk(l,2)),Ta(j,Tsk(l,3)))) for k in range(5) for l in range(5))
def Te2(i: Nat, j: Nat) -> Real:
    return sum((0 if Tz3(Ta2(i,k,m,0),Ta2(i,k,m,1),Ta2(i,k,m,2),Ta2(j,l,n,0),Ta2(j,l,n,1),Ta2(j,l,n,2))==1 else ((-1)**k*(-1)**l*(-1)**m*(-1)**n*Tg2(Ta(i,k),Ta(j,l),Ta(i,Tsk(k,m)),Ta(j,Tsk(l,n))))*Td3(Ta2(i,k,m,0),Ta2(i,k,m,1),Ta2(i,k,m,2),Ta2(j,l,n,0),Ta2(j,l,n,1),Ta2(j,l,n,2))) for k in range(5) for l in range(5) for m in range(4) for n in range(4))
assert 0<Tno and all(Ta(i,k)%2==k//3 for i in range(Tnd) for k in range(5))
TNN = sum(Tci(i)*Te0(i,j)*Tci(j) for i in range(Tnd) for j in range(Tnd))
TEE = show(sum(Tci(i)*(Te1(i,j)+Te2(i,j)/2)*Tci(j) for i in range(Tnd) for j in range(Tnd))/TNN)
assert 0<TNN
assert Tnd==Tnd

def Une_d() -> Nat: ...
Une = Une_d()
def Unp_d() -> Nat: ...
Unp = Unp_d()
def UnJ_d() -> Nat: ...
UnJ = UnJ_d()
def Un0_d() -> Nat: ...
Un0 = Un0_d()
def Uk_d() -> Nat: ...
Uk = Uk_d()
def UM_d() -> Nat: ...
UM = UM_d()
def Uns_d() -> Nat: ...
Uns = Uns_d()
def Unm_d() -> Nat: ...
Unm = Unm_d()
def Upe(i0: Nat) -> Nat: ...
def Upl(i0: Nat, i1: Nat) -> Nat: ...
def Uet(i0: Nat) -> Nat: ...
def Udg(i0: Nat) -> Nat: ...
def Useg(i0: Nat) -> Nat: ...
def Unr_d() -> Nat: ...
Unr = Unr_d()
def Uta(i0: Nat) -> Nat: ...
def Utb(i0: Nat) -> Nat: ...
def Uex0(i0: Nat) -> Real: ...
def Uja0(i0: Nat) -> Real: ...
def Ujc(i0: Nat) -> Real: ...
def Uvec(i0: Nat, i1: Nat) -> Real: ...
def Ut_d() -> Real: ...
Ut = Ut_d()
def Um0_d() -> Real: ...
Um0 = Um0_d()
def Uedge_d() -> Real: ...
Uedge = Uedge_d()
def Uc_d() -> Real: ...
Uc = Uc_d()
def UA(i0: Nat, i1: Nat) -> Real: ...
def UX1(i0: Nat, i1: Nat) -> Real: ...
def UX2(i0: Nat, i1: Nat) -> Real: ...
def UZ_d() -> Real: ...
UZ = UZ_d()
def Uzz_d() -> Real: ...
Uzz = Uzz_d()
def Urb(i0: Nat) -> Real: ...
def Ug0(i0: Nat) -> Real: ...
@table(Une)
def Uexx(e: Nat) -> Real:
    return max(0.001,Uex0(e))
@table(UnJ)
def Uja(j: Nat) -> Real:
    return abs(Uja0(j))
def Ucf(g: Nat, j: Nat) -> Real:
    return Ujc(j) if Useg(j)==g else 0
def Umix(s: Nat, g: Nat) -> Real:
    return (1 if g==4 else 0) if s<2 else (1 if g==3 else 0) if s==2 else (1 if g<3 else 0 if g==3 else -Uedge)
@table(4,UnJ)
def Upw(s: Nat, j: Nat) -> Real:
    return sum(Umix(s,g)*Ucf(g,j) for g in range(5))
@table(4,4,UnJ,UnJ)
def Uwt(s: Nat, t: Nat, i: Nat, j: Nat) -> Real:
    return Upw(s,i)*Upw(t,j)+Upw(s,j)*Upw(t,i) if j< i else Upw(s,i)*Upw(t,i)
@table(UnJ,UnJ,3)
def Ujp(i: Nat, j: Nat, k: Nat) -> Real:
    return Uja(i)*zseg(Useg(i))**k+Uja(j)*zseg(Useg(j))**k
@table(Une,Une,3)
def Uep(i: Nat, j: Nat, k: Nat) -> Real:
    return Uexx(i)*zseg(Uet(i))**k+Uexx(j)*zseg(Uet(j))**k
def UK0(a: Real, b: Real, c: Real) -> Real:
    return exp(b*(b/a)-c)*sqrt(pi/a)**3
def UK1(e: Nat, f: Nat, i: Nat, j: Nat) -> Real:
    return UK0(Uep(e,f,0)+Ujp(i,j,0),Uep(e,f,1)+Ujp(i,j,1),Uep(e,f,2)+Ujp(i,j,2))
@table(Une*(Une+1)//2,UnJ*(UnJ+1)//2)
def UK2(p: Nat, q: Nat) -> Real:
    return UK1(Utb(p),Uta(p),Uta(q),Utb(q))
def UK3(e: Nat, f: Nat, i: Nat, j: Nat, p: Nat, q: Nat) -> Real:
    return UK2(p,q) if Utb(p)==e and Uta(p)==f and Uta(q)==i and Utb(q)==j else UK1(e,f,i,j)
def UK4(n: Nat, k: Nat, h: Real, b: Real) -> Real:
    return h**n if k==0 else h**n*mtl(k-1,1,h,2*b*h,1,2*b*h)
def UK5(e: Nat, f: Nat, i: Nat, j: Nat, n: Nat, k: Nat) -> Real:
    return UK3(e,f,i,j,f*(f+1)//2+e,i*(i+1)//2+j)*UK4(n,k,0.5/(Uep(e,f,0)+Ujp(i,j,0)),Uep(e,f,1)+Ujp(i,j,1))
@table(4,4,UnJ,UnJ)
def Uwz(s: Nat, t: Nat, i: Nat, j: Nat) -> Nat:
    return 0 if Uwt(s,t,i,j)==0 else 1
def UYr(e: Nat, f: Nat, s: Nat, t: Nat, n: Nat, k: Nat) -> Real:
    return sum(0 if Uwz(s,t,i,j)==0 else Uwt(s,t,i,j)*UK5(e,f,i,j,n,k) for i in range(UnJ) for j in range(i+1))
def Ulim(e: Nat, f: Nat, s: Nat, t: Nat) -> Nat:
    return Udg(e)+Udg(f)+(2 if s==1 else 0)+(2 if t==1 else 0)+1 if e<=f and s<=t else 0
@table(Une,Une)
def Uez(e: Nat, f: Nat) -> Nat:
    return 0 if Uep(e,f,1)==0 else 1
@table(UnJ,UnJ)
def Ujz(i: Nat, j: Nat) -> Nat:
    return 0 if Ujp(i,j,1)==0 else 1
@table(4,4,2,UnJ,UnJ)
def Uzm(s: Nat, t: Nat, b: Nat, i: Nat, j: Nat) -> Nat:
    return Uwz(s,t,i,j)*(b+Ujz(i,j))
def Uzb(e: Nat, f: Nat, k: Nat) -> Nat:
    return 1 if k==0 else Uez(e,f)
def UK6(e: Nat, f: Nat, i: Nat, j: Nat, n: Nat, k: Nat) -> Real:
    return UK3(e,f,i,j,f*(f+1)//2+e,i*(i+1)//2+j)/(Uep(e,f,0)+Ujp(i,j,0))**(n+k)
def UK7(e: Nat, f: Nat, i: Nat, j: Nat, n: Nat, k: Nat) -> Real:
    return UK6(e,f,i,j,n,k) if k==0 else UK6(e,f,i,j,n,k)*(Uep(e,f,1)+Ujp(i,j,1))**k
def UZs(e: Nat, f: Nat, s: Nat, t: Nat, n: Nat, k: Nat, b: Nat, i: Nat, w: Nat) -> Real:
    return 0 if w==0 else UZs(e,f,s,t,n,k,b,i,w-1) if Uzm(s,t,b,i,(w-1))==0 else UZs(e,f,s,t,n,k,b,i,w-1)+Uwt(s,t,i,(w-1))*UK7(e,f,i,(w-1),n,k)
def UZr(e: Nat, f: Nat, s: Nat, t: Nat, n: Nat, k: Nat) -> Real:
    return sum(UZs(e,f,s,t,n,k,Uzb(e,f,k),i,i+1) for i in range(UnJ))
@table(Une,Une,4,4,9,17)
def UZt(e: Nat, f: Nat, s: Nat, t: Nat, n: Nat, k: Nat) -> Real:
    return UZr(e,f,s,t,n,k) if 2*n+k<Ulim(e,f,s,t) else 0
def UYq(e: Nat, f: Nat, s: Nat, t: Nat, n: Nat, k: Nat) -> Real:
    return sum(factorial(k)/(factorial(j)*factorial(k-2*j)*4**j*2**n)*UZt(e,f,s,t,n+j,k-2*j) for j in range(k//2+1)) if k<17 else UYr(e,f,s,t,n,k)
@table(Une,Une,4,4,9,17)
def UYt(e: Nat, f: Nat, s: Nat, t: Nat, n: Nat, k: Nat) -> Real:
    return UYq(e,f,s,t,n,k) if 2*n+k<Ulim(e,f,s,t) else 0
def UY(e: Nat, f: Nat, s: Nat, t: Nat, n: Nat, k: Nat) -> Real:
    return UYt(e,f,s,t,n,k) if 2*n+k<Ulim(e,f,s,t) else UYr(e,f,s,t,n,k)
def UI(e: Nat, f: Nat, s: Nat, t: Nat, x: Nat, y: Nat, z: Nat) -> Real:
    return 0 if x%2==1 or y%2==1 else dfac(x)*dfac(y)*UY(min(e,f),max(e,f),min(s,t),max(s,t),x//2+y//2,z)
def Una(s: Nat) -> Nat:
    return 15 if s==1 else 1
@table(4,Unp,15)
def Uco(s: Nat, i: Nat, d: Nat) -> Real:
    return kco(Upl(i,d//5),Uexx(Upe(i)),Uexx(Upe(i))*zseg(Uet(Upe(i))) if d//5==2 else 0,d%5) if s==1 else 1
@table(4,Unp,15,3)
def Ull(s: Nat, i: Nat, d: Nat, k: Nat) -> Nat:
    return Upl(i,d//5)+d%5-2 if s==1 and k==d//5 else Upl(i,k)
def UGm(i: Nat, j: Nat, s: Nat, t: Nat) -> Real:
    return sum(0 if Uco(s,i,a)==0 else Uco(s,i,a)*sum(0 if Uco(t,j,b)==0 else Uco(t,j,b)*UI(Upe(i),Upe(j),s,t,Ull(s,i,a,0)+Ull(t,j,b,0),Ull(s,i,a,1)+Ull(t,j,b,1),Ull(s,i,a,2)+Ull(t,j,b,2)) for b in range(Una(t))) for a in range(Una(s)))
@table(4,4)
def Uop(o: Nat, s: Nat) -> Real:
    return (Ut if s==1 or s==2 else 0) if o==0 else (-Um0 if s==0 else 1-Ut if s==1 else -Ut if s==2 else 1) if o==1 else (1 if s==1 or s==3 else 0) if o==2 else (1 if s==0 else 0)
@table(4,Unr,Unp)
def Uu(o: Nat, r: Nat, i: Nat) -> Real:
    return Uvec(o*(Unr)+r,i)
@table(Unp,Unp)
def Upm(j: Nat, i: Nat) -> Nat:
    return 0 if (Upl(i,0)+Upl(j,0))%2==1 or (Upl(i,1)+Upl(j,1))%2==1 else 1
@table(Unp,4,4,Unp)
def UGT(j: Nat, t: Nat, s: Nat, i: Nat) -> Real:
    return 0 if Upm(j,i)==0 else UGm(i,j,s,t)
@table(4,Unr,Unp)
def Uuz(o: Nat, r: Nat, i: Nat) -> Nat:
    return 0 if Uu(o,r,i)==0 else 1
def UTs(j: Nat, t: Nat, o: Nat, r: Nat, s: Nat, w: Nat) -> Real:
    return 0 if w==0 else UTs(j,t,o,r,s,w-1) if Uuz(o,r,(w-1))*Upm(j,(w-1))==0 else UTs(j,t,o,r,s,w-1)+Uu(o,r,(w-1))*UGT(j,t,s,(w-1))
@table(Unp,4,Unr)
def UTz(j: Nat, o: Nat, r: Nat) -> Nat:
    return sum(Uuz(o,r,i)*Upm(j,i) for i in range(Unp))
@table(Unp,4,4,Unr)
def UTT(j: Nat, t: Nat, o: Nat, r: Nat) -> Real:
    return sum(0 if Uop(o,s)==0 else Uop(o,s)*(0 if UTz(j,o,r)==0 else UTs(j,t,o,r,s,Unp)) for s in range(4))
def UWs(o: Nat, r: Nat, p: Nat, q: Nat, t: Nat, w: Nat) -> Real:
    return 0 if w==0 else UWs(o,r,p,q,t,w-1) if Uuz(p,q,(w-1))==0 else UWs(o,r,p,q,t,w-1)+Uu(p,q,(w-1))*UTT((w-1),t,o,r)
def UW(o: Nat, r: Nat, p: Nat, q: Nat, t: Nat) -> Real:
    return UWs(o,r,p,q,t,Unp)
def UG(o: Nat, r: Nat, p: Nat, q: Nat) -> Real:
    return sum(Uop(p,t)*UW(o,r,p,q,t) for t in range(4))
@table(2*Un0,2*Un0)
def UG1(i: Nat, j: Nat) -> Real:
    return UG(i//Un0,i%Un0,j//Un0,j%Un0)
@table(2*UM,2*UM)
def UG2(i: Nat, j: Nat) -> Real:
    return UG(2+i//UM,i%UM,2+j//UM,j%UM)
@table(2*Un0,2*Un0)
def UGX1(i: Nat, b: Nat) -> Real:
    return sum(UG1(i,j)*UX1(b,j) for j in range(2*Un0))
@table(2*UM,2*UM)
def UGX2(i: Nat, b: Nat) -> Real:
    return sum(UG2(i,j)*UX2(b,j) for j in range(2*UM))
assert all(Ucf(4,j)==0 or Uja(j)==0 for j in range(UnJ)) and sum(Ucf(4,j) for j in range(UnJ))==1
assert 0<Ut and Ut<1 and 0<=Um0 and 0<=Uedge-Uc and 0<UZ and Uk<=UM and 0<1-1.008*Ut and sum((2*l+1)*(Uns-l) for l in range(Uns))==Un0
def Ug(i: Nat) -> Real:
    return abs(Ug0(i))
def Urm(r: Nat, g: Nat) -> Real:
    return (-0.999968 if g==r else 0) if r<2 else (1 if g==3 else 0) if r==2 else (1 if g==1 else 0) if r==3 else (1 if g==0 else -Ut if g==3 else 0) if r==4 else (1 if g==2 else 0)
@table(6,UnJ)
def Urc(r: Nat, j: Nat) -> Real:
    return sum(Urm(r,g)*Ucf(g,j) for g in range(5))
def Ury(r: Nat) -> Real:
    return 0.000002 if r<2 else 0.001*Ut if r==4 else 0
def Urz(r: Nat) -> Real:
    return -10 if r==0 else -1 if r==1 else UZ if r==2 else 1.003 if r==3 else -Uzz if r==4 else 0
@table(Unm+1,6,6)
def Ucp(i: Nat, r: Nat, k: Nat) -> Real:
    return sum(qm_below_gaussian(0 if Uja(j)==0 else Urc(r,j),Uja(j),5,Ug(i),Ug(i+1),k) for j in range(UnJ))+qm_below_poles(Ury(r),Urz(r),5,Ug(i),Ug(i+1),k)
def Ulo(i: Nat, r: Nat) -> Real:
    return Ucp(i,r,0)+sum(min(0,Ucp(i,r,k+1)) for k in range(5))+sum(Urc(r,j) if Uja(j)==0 else 0 for j in range(UnJ))
assert Ug(0)==0 and Ug(Unm+1)==0 and 0<=Uzz and all(0<Ury(r) or (Ury(r)==0 and 0<=Urz(r)) for r in range(6))
assert all(Urb(r)<=Ulo(i,r) for r in range(5) for i in range(Unm+1))
assert all(Urb(5)<=Ulo(i,5)+(Uzz/(Ug(i+1)+0.127) if Ug(i)<Ug(i+1) else 0) for i in range(Unm+1))
assert Urb(0)==0 and Urb(1)==0 and (UZ/(real(Uns)+1))**2/2<=Urb(2) and (1-1.008*Ut)*(1.003/(1-1.008*Ut))**2/2+Uedge+Um0<=Urb(3)+Urb(4)+Urb(5)
assert psd(Un0,lambda i,j: ((-1 if i<Un0 else 1) if i==j else 0)-UW(0,i,0,j,0))
assert psd(Un0,lambda i,j: ((-1 if i<0 else 1) if i==j else 0)-UW(1,i,1,j,0))
assert psd(UM,lambda i,j: ((-1 if i<Uk else 1) if i==j else 0)-UW(2,i,2,j,0))
assert psd(2*Un0,lambda a,b: Um0*(2*UX1(a,b)-sum(UX1(a,i)*UGX1(i,b) for i in range(2*Un0)))-(((0 if a<Uk else 1) if a<Un0 else -1) if a==b else 0))
assert psd(2*UM,lambda a,b: (Uedge-Uc)*(2*UX2(a,b)-sum(UX2(a,i)*UGX2(i,b) for i in range(2*UM)))-(((-(-1 if a<Uk else 1) if a<UM else 0) if a==b else 0)+(0 if a<UM or b<UM else UA(a-UM,b-UM))))

def Fne_d() -> Nat: ...
Fne = Fne_d()
def Fnp_d() -> Nat: ...
Fnp = Fnp_d()
def FnJ_d() -> Nat: ...
FnJ = FnJ_d()
def Fn0_d() -> Nat: ...
Fn0 = Fn0_d()
def Fk_d() -> Nat: ...
Fk = Fk_d()
def FM_d() -> Nat: ...
FM = FM_d()
def Fns_d() -> Nat: ...
Fns = Fns_d()
def Fnm_d() -> Nat: ...
Fnm = Fnm_d()
def Fpe(i0: Nat) -> Nat: ...
def Fpl(i0: Nat, i1: Nat) -> Nat: ...
def Fet(i0: Nat) -> Nat: ...
def Fdg(i0: Nat) -> Nat: ...
def Fseg(i0: Nat) -> Nat: ...
def Fnr_d() -> Nat: ...
Fnr = Fnr_d()
def Fta(i0: Nat) -> Nat: ...
def Ftb(i0: Nat) -> Nat: ...
def Fex0(i0: Nat) -> Real: ...
def Fja0(i0: Nat) -> Real: ...
def Fjc(i0: Nat) -> Real: ...
def Fvec(i0: Nat, i1: Nat) -> Real: ...
def Ft_d() -> Real: ...
Ft = Ft_d()
def Fm0_d() -> Real: ...
Fm0 = Fm0_d()
def Fedge_d() -> Real: ...
Fedge = Fedge_d()
def Fc_d() -> Real: ...
Fc = Fc_d()
def FA(i0: Nat, i1: Nat) -> Real: ...
def FX1(i0: Nat, i1: Nat) -> Real: ...
def FX2(i0: Nat, i1: Nat) -> Real: ...
def FZ_d() -> Real: ...
FZ = FZ_d()
def Fzz_d() -> Real: ...
Fzz = Fzz_d()
def Frb(i0: Nat) -> Real: ...
def Fg0(i0: Nat) -> Real: ...
@table(Fne)
def Fexx(e: Nat) -> Real:
    return max(0.001,Fex0(e))
@table(FnJ)
def Fja(j: Nat) -> Real:
    return abs(Fja0(j))
def Fcf(g: Nat, j: Nat) -> Real:
    return Fjc(j) if Fseg(j)==g else 0
def Fmix(s: Nat, g: Nat) -> Real:
    return (1 if g==4 else 0) if s<2 else (1 if g==3 else 0) if s==2 else (1 if g<3 else 0 if g==3 else -Fedge)
@table(4,FnJ)
def Fpw(s: Nat, j: Nat) -> Real:
    return sum(Fmix(s,g)*Fcf(g,j) for g in range(5))
@table(4,4,FnJ,FnJ)
def Fwt(s: Nat, t: Nat, i: Nat, j: Nat) -> Real:
    return Fpw(s,i)*Fpw(t,j)+Fpw(s,j)*Fpw(t,i) if j< i else Fpw(s,i)*Fpw(t,i)
@table(FnJ,FnJ,3)
def Fjp(i: Nat, j: Nat, k: Nat) -> Real:
    return Fja(i)*zseg(Fseg(i))**k+Fja(j)*zseg(Fseg(j))**k
@table(Fne,Fne,3)
def Fep(i: Nat, j: Nat, k: Nat) -> Real:
    return Fexx(i)*zseg(Fet(i))**k+Fexx(j)*zseg(Fet(j))**k
def FK0(a: Real, b: Real, c: Real) -> Real:
    return exp(b*(b/a)-c)*sqrt(pi/a)**3
def FK1(e: Nat, f: Nat, i: Nat, j: Nat) -> Real:
    return FK0(Fep(e,f,0)+Fjp(i,j,0),Fep(e,f,1)+Fjp(i,j,1),Fep(e,f,2)+Fjp(i,j,2))
@table(Fne*(Fne+1)//2,FnJ*(FnJ+1)//2)
def FK2(p: Nat, q: Nat) -> Real:
    return FK1(Ftb(p),Fta(p),Fta(q),Ftb(q))
def FK3(e: Nat, f: Nat, i: Nat, j: Nat, p: Nat, q: Nat) -> Real:
    return FK2(p,q) if Ftb(p)==e and Fta(p)==f and Fta(q)==i and Ftb(q)==j else FK1(e,f,i,j)
def FK4(n: Nat, k: Nat, h: Real, b: Real) -> Real:
    return h**n if k==0 else h**n*mtl(k-1,1,h,2*b*h,1,2*b*h)
def FK5(e: Nat, f: Nat, i: Nat, j: Nat, n: Nat, k: Nat) -> Real:
    return FK3(e,f,i,j,f*(f+1)//2+e,i*(i+1)//2+j)*FK4(n,k,0.5/(Fep(e,f,0)+Fjp(i,j,0)),Fep(e,f,1)+Fjp(i,j,1))
@table(4,4,FnJ,FnJ)
def Fwz(s: Nat, t: Nat, i: Nat, j: Nat) -> Nat:
    return 0 if Fwt(s,t,i,j)==0 else 1
def FYr(e: Nat, f: Nat, s: Nat, t: Nat, n: Nat, k: Nat) -> Real:
    return sum(0 if Fwz(s,t,i,j)==0 else Fwt(s,t,i,j)*FK5(e,f,i,j,n,k) for i in range(FnJ) for j in range(i+1))
def Flim(e: Nat, f: Nat, s: Nat, t: Nat) -> Nat:
    return Fdg(e)+Fdg(f)+(2 if s==1 else 0)+(2 if t==1 else 0)+1 if e<=f and s<=t else 0
@table(Fne,Fne)
def Fez(e: Nat, f: Nat) -> Nat:
    return 0 if Fep(e,f,1)==0 else 1
@table(FnJ,FnJ)
def Fjz(i: Nat, j: Nat) -> Nat:
    return 0 if Fjp(i,j,1)==0 else 1
@table(4,4,2,FnJ,FnJ)
def Fzm(s: Nat, t: Nat, b: Nat, i: Nat, j: Nat) -> Nat:
    return Fwz(s,t,i,j)*(b+Fjz(i,j))
def Fzb(e: Nat, f: Nat, k: Nat) -> Nat:
    return 1 if k==0 else Fez(e,f)
def FK6(e: Nat, f: Nat, i: Nat, j: Nat, n: Nat, k: Nat) -> Real:
    return FK3(e,f,i,j,f*(f+1)//2+e,i*(i+1)//2+j)/(Fep(e,f,0)+Fjp(i,j,0))**(n+k)
def FK7(e: Nat, f: Nat, i: Nat, j: Nat, n: Nat, k: Nat) -> Real:
    return FK6(e,f,i,j,n,k) if k==0 else FK6(e,f,i,j,n,k)*(Fep(e,f,1)+Fjp(i,j,1))**k
def FZs(e: Nat, f: Nat, s: Nat, t: Nat, n: Nat, k: Nat, b: Nat, i: Nat, w: Nat) -> Real:
    return 0 if w==0 else FZs(e,f,s,t,n,k,b,i,w-1) if Fzm(s,t,b,i,(w-1))==0 else FZs(e,f,s,t,n,k,b,i,w-1)+Fwt(s,t,i,(w-1))*FK7(e,f,i,(w-1),n,k)
def FZr(e: Nat, f: Nat, s: Nat, t: Nat, n: Nat, k: Nat) -> Real:
    return sum(FZs(e,f,s,t,n,k,Fzb(e,f,k),i,i+1) for i in range(FnJ))
@table(Fne,Fne,4,4,9,17)
def FZt(e: Nat, f: Nat, s: Nat, t: Nat, n: Nat, k: Nat) -> Real:
    return FZr(e,f,s,t,n,k) if 2*n+k<Flim(e,f,s,t) else 0
def FYq(e: Nat, f: Nat, s: Nat, t: Nat, n: Nat, k: Nat) -> Real:
    return sum(factorial(k)/(factorial(j)*factorial(k-2*j)*4**j*2**n)*FZt(e,f,s,t,n+j,k-2*j) for j in range(k//2+1)) if k<17 else FYr(e,f,s,t,n,k)
@table(Fne,Fne,4,4,9,17)
def FYt(e: Nat, f: Nat, s: Nat, t: Nat, n: Nat, k: Nat) -> Real:
    return FYq(e,f,s,t,n,k) if 2*n+k<Flim(e,f,s,t) else 0
def FY(e: Nat, f: Nat, s: Nat, t: Nat, n: Nat, k: Nat) -> Real:
    return FYt(e,f,s,t,n,k) if 2*n+k<Flim(e,f,s,t) else FYr(e,f,s,t,n,k)
def FI(e: Nat, f: Nat, s: Nat, t: Nat, x: Nat, y: Nat, z: Nat) -> Real:
    return 0 if x%2==1 or y%2==1 else dfac(x)*dfac(y)*FY(min(e,f),max(e,f),min(s,t),max(s,t),x//2+y//2,z)
def Fna(s: Nat) -> Nat:
    return 15 if s==1 else 1
@table(4,Fnp,15)
def Fco(s: Nat, i: Nat, d: Nat) -> Real:
    return kco(Fpl(i,d//5),Fexx(Fpe(i)),Fexx(Fpe(i))*zseg(Fet(Fpe(i))) if d//5==2 else 0,d%5) if s==1 else 1
@table(4,Fnp,15,3)
def Fll(s: Nat, i: Nat, d: Nat, k: Nat) -> Nat:
    return Fpl(i,d//5)+d%5-2 if s==1 and k==d//5 else Fpl(i,k)
def FGm(i: Nat, j: Nat, s: Nat, t: Nat) -> Real:
    return sum(0 if Fco(s,i,a)==0 else Fco(s,i,a)*sum(0 if Fco(t,j,b)==0 else Fco(t,j,b)*FI(Fpe(i),Fpe(j),s,t,Fll(s,i,a,0)+Fll(t,j,b,0),Fll(s,i,a,1)+Fll(t,j,b,1),Fll(s,i,a,2)+Fll(t,j,b,2)) for b in range(Fna(t))) for a in range(Fna(s)))
@table(4,4)
def Fop(o: Nat, s: Nat) -> Real:
    return (Ft if s==1 or s==2 else 0) if o==0 else (-Fm0 if s==0 else 1-Ft if s==1 else -Ft if s==2 else 1) if o==1 else (1 if s==1 or s==3 else 0) if o==2 else (1 if s==0 else 0)
@table(4,Fnr,Fnp)
def Fu(o: Nat, r: Nat, i: Nat) -> Real:
    return Fvec(o*(Fnr)+r,i)
@table(Fnp,Fnp)
def Fpm(j: Nat, i: Nat) -> Nat:
    return 0 if (Fpl(i,0)+Fpl(j,0))%2==1 or (Fpl(i,1)+Fpl(j,1))%2==1 else 1
@table(Fnp,4,4,Fnp)
def FGT(j: Nat, t: Nat, s: Nat, i: Nat) -> Real:
    return 0 if Fpm(j,i)==0 else FGm(i,j,s,t)
@table(4,Fnr,Fnp)
def Fuz(o: Nat, r: Nat, i: Nat) -> Nat:
    return 0 if Fu(o,r,i)==0 else 1
def FTs(j: Nat, t: Nat, o: Nat, r: Nat, s: Nat, w: Nat) -> Real:
    return 0 if w==0 else FTs(j,t,o,r,s,w-1) if Fuz(o,r,(w-1))*Fpm(j,(w-1))==0 else FTs(j,t,o,r,s,w-1)+Fu(o,r,(w-1))*FGT(j,t,s,(w-1))
@table(Fnp,4,Fnr)
def FTz(j: Nat, o: Nat, r: Nat) -> Nat:
    return sum(Fuz(o,r,i)*Fpm(j,i) for i in range(Fnp))
@table(Fnp,4,4,Fnr)
def FTT(j: Nat, t: Nat, o: Nat, r: Nat) -> Real:
    return sum(0 if Fop(o,s)==0 else Fop(o,s)*(0 if FTz(j,o,r)==0 else FTs(j,t,o,r,s,Fnp)) for s in range(4))
def FWs(o: Nat, r: Nat, p: Nat, q: Nat, t: Nat, w: Nat) -> Real:
    return 0 if w==0 else FWs(o,r,p,q,t,w-1) if Fuz(p,q,(w-1))==0 else FWs(o,r,p,q,t,w-1)+Fu(p,q,(w-1))*FTT((w-1),t,o,r)
def FW(o: Nat, r: Nat, p: Nat, q: Nat, t: Nat) -> Real:
    return FWs(o,r,p,q,t,Fnp)
def FG(o: Nat, r: Nat, p: Nat, q: Nat) -> Real:
    return sum(Fop(p,t)*FW(o,r,p,q,t) for t in range(4))
@table(2*Fn0,2*Fn0)
def FG1(i: Nat, j: Nat) -> Real:
    return FG(i//Fn0,i%Fn0,j//Fn0,j%Fn0)
@table(2*FM,2*FM)
def FG2(i: Nat, j: Nat) -> Real:
    return FG(2+i//FM,i%FM,2+j//FM,j%FM)
@table(2*Fn0,2*Fn0)
def FGX1(i: Nat, b: Nat) -> Real:
    return sum(FG1(i,j)*FX1(b,j) for j in range(2*Fn0))
@table(2*FM,2*FM)
def FGX2(i: Nat, b: Nat) -> Real:
    return sum(FG2(i,j)*FX2(b,j) for j in range(2*FM))
assert all(Fcf(4,j)==0 or Fja(j)==0 for j in range(FnJ)) and sum(Fcf(4,j) for j in range(FnJ))==1
assert 0<Ft and Ft<1 and 0<=Fm0 and 0<=Fedge-Fc and 0<FZ and Fk<=FM and 0<1-1.008*Ft and sum((2*l+1)*(Fns-l) for l in range(Fns))==Fn0
def Fg(i: Nat) -> Real:
    return abs(Fg0(i))
def Frm(r: Nat, g: Nat) -> Real:
    return (-0.999968 if g==r else 0) if r<2 else (1 if g==3 else 0) if r==2 else (1 if g==1 else 0) if r==3 else (1 if g==0 else -Ft if g==3 else 0) if r==4 else (1 if g==2 else 0)
@table(6,FnJ)
def Frc(r: Nat, j: Nat) -> Real:
    return sum(Frm(r,g)*Fcf(g,j) for g in range(5))
def Fry(r: Nat) -> Real:
    return 0.000002 if r<2 else 0.001*Ft if r==4 else 0
def Frz(r: Nat) -> Real:
    return -10 if r==0 else -1 if r==1 else FZ if r==2 else 1.003 if r==3 else -Fzz if r==4 else 0
@table(Fnm+1,6,6)
def Fcp(i: Nat, r: Nat, k: Nat) -> Real:
    return sum(qm_below_gaussian(0 if Fja(j)==0 else Frc(r,j),Fja(j),5,Fg(i),Fg(i+1),k) for j in range(FnJ))+qm_below_poles(Fry(r),Frz(r),5,Fg(i),Fg(i+1),k)
def Flo(i: Nat, r: Nat) -> Real:
    return Fcp(i,r,0)+sum(min(0,Fcp(i,r,k+1)) for k in range(5))+sum(Frc(r,j) if Fja(j)==0 else 0 for j in range(FnJ))
assert Fg(0)==0 and Fg(Fnm+1)==0 and 0<=Fzz and all(0<Fry(r) or (Fry(r)==0 and 0<=Frz(r)) for r in range(6))
assert all(Frb(r)<=Flo(i,r) for r in range(5) for i in range(Fnm+1))
assert all(Frb(5)<=Flo(i,5)+(Fzz/(Fg(i+1)+0.127) if Fg(i)<Fg(i+1) else 0) for i in range(Fnm+1))
assert Frb(0)==0 and Frb(1)==0 and (FZ/(real(Fns)+1))**2/2<=Frb(2) and (1-1.008*Ft)*(1.003/(1-1.008*Ft))**2/2+Fedge+Fm0<=Frb(3)+Frb(4)+Frb(5)
assert psd(Fn0,lambda i,j: ((-1 if i<Fn0 else 1) if i==j else 0)-FW(0,i,0,j,0))
assert psd(Fn0,lambda i,j: ((-1 if i<0 else 1) if i==j else 0)-FW(1,i,1,j,0))
assert psd(FM,lambda i,j: ((-1 if i<Fk else 1) if i==j else 0)-FW(2,i,2,j,0))
assert psd(2*Fn0,lambda a,b: Fm0*(2*FX1(a,b)-sum(FX1(a,i)*FGX1(i,b) for i in range(2*Fn0)))-(((0 if a<Fk else 1) if a<Fn0 else -1) if a==b else 0))
assert psd(2*FM,lambda a,b: (Fedge-Fc)*(2*FX2(a,b)-sum(FX2(a,i)*FGX2(i,b) for i in range(2*FM)))-(((-(-1 if a<Fk else 1) if a<FM else 0) if a==b else 0)+(0 if a<FM or b<FM else FA(a-FM,b-FM))))

def TI_d() -> Real: ...
TI = TI_d()
def Tdl_d() -> Real: ...
Tdl = Tdl_d()
def Txp(u: Real) -> Real:
    return exp(7.23886*(sqrt(u+0.01)-1.41467))
def Tgg(u: Real) -> Real:
    return 0.169588*log(1+Txp(u))
def Tgp(u: Real) -> Real:
    return 0.169588*7.23886*(1-1/(1+Txp(u)))
def Tww(r: Real) -> Real:
    return TI-0.505-10/max(r-0.127,0.0004)
def Tme(i: Nat) -> Real:
    return real(i)/5000+10.1*(real(i)/10000)**16 if i<=10000 else 0
def Tfc(j: Nat) -> Real:
    return -0.999968/0.65*Ucf(2,j)
@table(10001,6)
def Tcp(i: Nat, k: Nat) -> Real:
    return sum(qm_below_gaussian(0 if Uja(j)==0 else Tfc(j),Uja(j),5,Tme(i),Tme(i+1),k) for j in range(UnJ))+qm_below_poles(0,0,5,Tme(i),Tme(i+1),k)
def Tlo(i: Nat) -> Real:
    return Tcp(i,0)+sum(min(0,Tcp(i,k+1)) for k in range(5))+sum(Tfc(j) if Uja(j)==0 else 0 for j in range(UnJ))
def Tne(l: Real, h: Real) -> Real:
    return h**2+Tgp(h**2)**2/2-min(Tww(l)*Tgg(l**2)**2,Tww(l)*Tgg(h**2)**2)
assert all(-100<=Tlo(i) and (Tne(Tme(i),Tme(i+1))<=Tlo(i)+Tdl if Tme(i)<Tme(i+1) else 12<=Tme(i)) for i in range(10001))
assert 6<=TI and 0<=Tdl
assert all(Fcf(2,j)<=0 for j in range(FnJ))
assert UnJ==UnJ

def Uno_d() -> Nat: ...
Uno = Uno_d()
def Uri(i0: Nat, i1: Nat) -> Nat: ...
def Ura(i0: Nat) -> Nat: ...
def Urr(i0: Nat) -> Nat: ...
def UP(i0: Nat, i1: Nat, i2: Nat) -> Real: ...
Un2 = Uno*(Uno+1)//2
assert all(Uri(a,b)<Un2 and ((Ura(Uri(a,b))==a and Urr(Uri(a,b))==b) or (Ura(Uri(a,b))==b and Urr(Uri(a,b))==a)) for a in range(Uno) for b in range(Uno))
@table(Uno,20)
def UPz(a: Nat, m: Nat) -> Nat:
    return sum(0 if UP(a,m,e)==0 else 1 for e in range(17))
def UDy(r: Nat, t: Nat, m: Nat, n: Nat) -> Nat:
    return UPz(Ura(r),m)*UPz(Urr(r),n)*zhz(m,n,t)
@table(Un2,84)
def UDz(r: Nat, t: Nat) -> Nat:
    return sum(UDy(r,t,m,n) for m in range(20) for n in range(20))
def UPP(a: Nat, b: Nat, m: Nat, n: Nat, q: Nat) -> Real:
    return sum(UP(a,m,e)*UP(b,n,f) if zqi(e,f)==q else 0 for e in range(17) for f in range(17))
@table(Uno,20,17)
def Unz(a: Nat, m: Nat, e: Nat) -> Nat:
    return 0 if UP(a,m,e)==0 else 1
@table(Uno,20,153,17)
def Uqz(b: Nat, n: Nat, q: Nat, e: Nat) -> Nat:
    return sum(Unz(b,n,f) if zqi(e,f)==q else 0 for f in range(17))
@table(Uno,20,153,17)
def UqP(b: Nat, n: Nat, q: Nat, e: Nat) -> Real:
    return sum(UP(b,n,f) if zqi(e,f)==q else 0 for f in range(17))
def UPs(a: Nat, b: Nat, m: Nat, n: Nat, q: Nat, w: Nat) -> Real:
    return 0 if w==0 else UPs(a,b,m,n,q,w-1) if Unz(a,m,(w-1))*Uqz(b,n,q,(w-1))==0 else UPs(a,b,m,n,q,w-1)+UP(a,m,(w-1))*UqP(b,n,q,(w-1))
@table(Un2,84,153)
def UDq(r: Nat, t: Nat, q: Nat) -> Nat:
    return 0 if UDz(r,t)==0 else sum(0 if UDy(r,t,m,n)==0 else sum(Unz(Ura(r),m,e)*Uqz(Urr(r),n,q,e) for e in range(17)) for m in range(20) for n in range(20))
@table(Un2,84,153)
def UD(r: Nat, t: Nat, q: Nat) -> Real:
    return 0 if UDq(r,t,q)==0 else sum(0 if UDy(r,t,m,n)==0 else UPs(Ura(r),Urr(r),m,n,q,17)*zhc(m,n,t,q) for m in range(20) for n in range(20))
@table(Un2,84)
def UJz(s: Nat, t: Nat) -> Nat:
    return sum(UDz(s,u)*zp(t,u) for u in range(84))
def UJs(s: Nat, u: Nat, i: Nat, j: Nat, k: Nat, q: Nat, w: Nat) -> Real:
    return 0 if w==0 else UJs(s,u,i,j,k,q,w-1) if UDq(s,u,(w-1))==0 else UJs(s,u,i,j,k,q,w-1)+UD(s,u,(w-1))*zJ(1,i,j,k,q,(w-1))
def UJ1(s: Nat, u: Nat, i: Nat, j: Nat, k: Nat, q: Nat) -> Real:
    return UJs(s,u,i,j,k,q,153)
def UJD(s: Nat, t: Nat, q: Nat) -> Real:
    return sum(0 if UDz(s,u)*zp(t,u)==0 else zsg(u)*UJ1(s,u,zs(t,u,0),zs(t,u,1),zs(t,u,2),q) for u in range(84))
@table(84,153)
def Uneed(t: Nat, q: Nat) -> Nat:
    return sum(UDq(r,t,q) for r in range(Un2))
@table(Un2,84,153)
def UJT(s: Nat, t: Nat, q: Nat) -> Real:
    return 0 if Uneed(t,q)*UJz(s,t)==0 else UJD(s,t,q)
def UJU(s: Nat, t: Nat, q: Nat) -> Real:
    return UJD(s,t,q) if Uneed(t,q)*UJz(s,t)==0 else UJT(s,t,q)
def UEs(r: Nat, s: Nat, t: Nat, w: Nat) -> Real:
    return 0 if w==0 else UEs(r,s,t,w-1) if UDq(r,t,(w-1))==0 else UEs(r,s,t,w-1)+UD(r,t,(w-1))*UJU(s,t,(w-1))
@table(Un2,Un2)
def UER(r: Nat, s: Nat) -> Real:
    return sum(0 if UDz(r,t)*UJz(s,t)==0 else UEs(r,s,t,153) for t in range(84))

def Ucl(i0: Nat) -> Nat: ...
def Ukc(i0: Nat) -> Nat: ...
def Unc(i0: Nat) -> Nat: ...
def Uen(i0: Nat, i1: Nat) -> Nat: ...
def Ups(i0: Nat) -> Nat: ...
def Urk(i0: Nat) -> Nat: ...
def Ulm(i0: Nat) -> Nat: ...
def Ule(i0: Nat) -> Nat: ...
def ULL(i0: Nat, i1: Nat, i2: Nat) -> Real: ...
def ULC(i0: Nat, i1: Nat) -> Real: ...
def ULY(i0: Nat, i1: Nat) -> Real: ...
UMM = UM*UM
assert Uno==UM
assert all(Ulm(i)<20 and Ule(i)<17 for i in range(Unp))
assert all(Uu(3,a,i)==0 or (Uet(Upe(i))==0 and Uex0(Upe(i))==zex0(Ule(i)) and all(Upl(i,k)==zml(Ulm(i),k) for k in range(3))) for a in range(UM) for i in range(Unp))
assert all(UP(a,m,e)==sum((Uu(3,a,i) if Ule(i)==e else 0) if Ulm(i)==m else 0 for i in range(Unp)) for a in range(UM) for m in range(20) for e in range(17))
assert psd(UM,lambda a,b: (1 if a==b else 0)-UW(3,a,3,b,0))
assert all(Ucl(p)<4 and Ups(p)<Unc(Ucl(p)) and Uen(Ucl(p),Ups(p))==p for p in range(UMM))
assert all(Uen(c,i)<UMM and Ucl(Uen(c,i))==c and Ups(Uen(c,i))==i for c in range(4) for i in range(Unc(c)))
@table(UMM,UMM,3)
def USS(p: Nat, q: Nat, o: Nat) -> Real:
    return sum(ULL(o,p,k)*ULL(o,q,k) for k in range(Urk(o))) if Ucl(p)==Ucl(q) else 0
def US(o: Nat, a: Nat, b: Nat, c: Nat, d: Nat) -> Real:
    return USS(a*UM+b,c*UM+d,o)
@table(UM,UM)
def UC(a: Nat, b: Nat) -> Real:
    return sum(ULC(a,k)*ULC(b,k) for k in range(UM))
@table(UM,UM)
def UYY(a: Nat, b: Nat) -> Real:
    return sum(ULY(a,k)*ULY(b,k) for k in range(UM))
def UW4(a: Nat, b: Nat, c: Nat, d: Nat) -> Real:
    return US(0,a,c,d,b)-US(1,a,c,d,b)-2*US(1,a,d,c,b)+US(2,c,d,a,b)-(UC(a,c) if b==d else 0)
def UW2(p: Nat, q: Nat) -> Real:
    return UW4(p//UM,p%UM,q//UM,q%UM)+UW4(p%UM,p//UM,q%UM,q//UM)
def UR2(p: Nat, q: Nat) -> Real:
    return UER(Uri(p//UM,q//UM),Uri(p%UM,q%UM))
assert all(Ucl(p)==Ucl(q) or (UR2(p,q)==0 and UW2(p,q)==0) for p in range(UMM) for q in range(UMM))
def URb(c: Nat, i: Nat, j: Nat) -> Real:
    return UR2(Uen(c,i),Uen(c,j))
@table(Unc(0),4,Unc(0))
def URt(j: Nat, c: Nat, i: Nat) -> Real:
    return URb(c,i,j)
@table(Unc(0),4,Unc(0))
def UWt(i: Nat, c: Nat, j: Nat) -> Real:
    return UW2(Uen(c,i),Uen(c,j))
@table(Unc(0),4,Unc(0))
def UWR(j: Nat, c: Nat, i: Nat) -> Real:
    return sum(UWt(i,c,k)*URt(j,c,k) for k in range(Unc(c))) if i<Unc(c) and j<Unc(c) else 0
@table(Unc(0),4,Unc(0))
def URW(i: Nat, c: Nat, j: Nat) -> Real:
    return sum(URt(i,c,k)*UWR(j,c,k) for k in range(Unc(c))) if i<Unc(c) and j<Unc(c) else 0
assert all(psd(Unc(c),lambda i,j: URt(j,c,i)-URW(i,c,j)-(0.000000000001 if i==j else 0)) for c in range(4))
def UB(a: Nat, c: Nat) -> Real:
    return (5-1)*UC(a,c)+sum(US(0,a,b,c,b)+3*US(1,a,b,c,b)-2*US(2,b,c,b,a)-2*US(2,c,b,a,b)+US(2,b,c,a,b)+US(2,c,b,b,a) for b in range(UM))
assert psd(UM,lambda a,c: 0.999968*UA(a,c)-UB(a,c)+UYY(a,c))
UlowE = show(5*(0.999968*Uc)-sum(4*US(2,a,b,a,b)-2*US(2,a,b,b,a) for a in range(UM) for b in range(UM))-2*sum(UYY(a,a) for a in range(UM)))
assert UM==UM

def Lne_d() -> Nat: ...
Lne = Lne_d()
def Lnp_d() -> Nat: ...
Lnp = Lnp_d()
def LnJ_d() -> Nat: ...
LnJ = LnJ_d()
def Ln0_d() -> Nat: ...
Ln0 = Ln0_d()
def Lk_d() -> Nat: ...
Lk = Lk_d()
def LM_d() -> Nat: ...
LM = LM_d()
def Lns_d() -> Nat: ...
Lns = Lns_d()
def Lnm_d() -> Nat: ...
Lnm = Lnm_d()
def Lpe(i0: Nat) -> Nat: ...
def Lpl(i0: Nat, i1: Nat) -> Nat: ...
def Let(i0: Nat) -> Nat: ...
def Ldg(i0: Nat) -> Nat: ...
def Lseg(i0: Nat) -> Nat: ...
def Lnr_d() -> Nat: ...
Lnr = Lnr_d()
def Lta(i0: Nat) -> Nat: ...
def Ltb(i0: Nat) -> Nat: ...
def Lex0(i0: Nat) -> Real: ...
def Lja0(i0: Nat) -> Real: ...
def Ljc(i0: Nat) -> Real: ...
def Lvec(i0: Nat, i1: Nat) -> Real: ...
def Lt_d() -> Real: ...
Lt = Lt_d()
def Lm0_d() -> Real: ...
Lm0 = Lm0_d()
def Ledge_d() -> Real: ...
Ledge = Ledge_d()
def Lc_d() -> Real: ...
Lc = Lc_d()
def LA(i0: Nat, i1: Nat) -> Real: ...
def LX1(i0: Nat, i1: Nat) -> Real: ...
def LX2(i0: Nat, i1: Nat) -> Real: ...
def LZ_d() -> Real: ...
LZ = LZ_d()
def Lzz_d() -> Real: ...
Lzz = Lzz_d()
def Lrb(i0: Nat) -> Real: ...
def Lg0(i0: Nat) -> Real: ...
@table(Lne)
def Lexx(e: Nat) -> Real:
    return max(0.001,Lex0(e))
@table(LnJ)
def Lja(j: Nat) -> Real:
    return abs(Lja0(j))
def Lcf(g: Nat, j: Nat) -> Real:
    return Ljc(j) if Lseg(j)==g else 0
def Lmix(s: Nat, g: Nat) -> Real:
    return (1 if g==4 else 0) if s<2 else (1 if g==3 else 0) if s==2 else (1 if g<3 else 0 if g==3 else -Ledge)
@table(4,LnJ)
def Lpw(s: Nat, j: Nat) -> Real:
    return sum(Lmix(s,g)*Lcf(g,j) for g in range(5))
@table(4,4,LnJ,LnJ)
def Lwt(s: Nat, t: Nat, i: Nat, j: Nat) -> Real:
    return Lpw(s,i)*Lpw(t,j)+Lpw(s,j)*Lpw(t,i) if j< i else Lpw(s,i)*Lpw(t,i)
@table(LnJ,LnJ,3)
def Ljp(i: Nat, j: Nat, k: Nat) -> Real:
    return Lja(i)*zseg(Lseg(i))**k+Lja(j)*zseg(Lseg(j))**k
@table(Lne,Lne,3)
def Lep(i: Nat, j: Nat, k: Nat) -> Real:
    return Lexx(i)*zseg(Let(i))**k+Lexx(j)*zseg(Let(j))**k
def LK0(a: Real, b: Real, c: Real) -> Real:
    return exp(b*(b/a)-c)*sqrt(pi/a)**3
def LK1(e: Nat, f: Nat, i: Nat, j: Nat) -> Real:
    return LK0(Lep(e,f,0)+Ljp(i,j,0),Lep(e,f,1)+Ljp(i,j,1),Lep(e,f,2)+Ljp(i,j,2))
@table(Lne*(Lne+1)//2,LnJ*(LnJ+1)//2)
def LK2(p: Nat, q: Nat) -> Real:
    return LK1(Ltb(p),Lta(p),Lta(q),Ltb(q))
def LK3(e: Nat, f: Nat, i: Nat, j: Nat, p: Nat, q: Nat) -> Real:
    return LK2(p,q) if Ltb(p)==e and Lta(p)==f and Lta(q)==i and Ltb(q)==j else LK1(e,f,i,j)
def LK4(n: Nat, k: Nat, h: Real, b: Real) -> Real:
    return h**n if k==0 else h**n*mtl(k-1,1,h,2*b*h,1,2*b*h)
def LK5(e: Nat, f: Nat, i: Nat, j: Nat, n: Nat, k: Nat) -> Real:
    return LK3(e,f,i,j,f*(f+1)//2+e,i*(i+1)//2+j)*LK4(n,k,0.5/(Lep(e,f,0)+Ljp(i,j,0)),Lep(e,f,1)+Ljp(i,j,1))
@table(4,4,LnJ,LnJ)
def Lwz(s: Nat, t: Nat, i: Nat, j: Nat) -> Nat:
    return 0 if Lwt(s,t,i,j)==0 else 1
def LYr(e: Nat, f: Nat, s: Nat, t: Nat, n: Nat, k: Nat) -> Real:
    return sum(0 if Lwz(s,t,i,j)==0 else Lwt(s,t,i,j)*LK5(e,f,i,j,n,k) for i in range(LnJ) for j in range(i+1))
def Llim(e: Nat, f: Nat, s: Nat, t: Nat) -> Nat:
    return Ldg(e)+Ldg(f)+(2 if s==1 else 0)+(2 if t==1 else 0)+1 if e<=f and s<=t else 0
@table(Lne,Lne)
def Lez(e: Nat, f: Nat) -> Nat:
    return 0 if Lep(e,f,1)==0 else 1
@table(LnJ,LnJ)
def Ljz(i: Nat, j: Nat) -> Nat:
    return 0 if Ljp(i,j,1)==0 else 1
@table(4,4,2,LnJ,LnJ)
def Lzm(s: Nat, t: Nat, b: Nat, i: Nat, j: Nat) -> Nat:
    return Lwz(s,t,i,j)*(b+Ljz(i,j))
def Lzb(e: Nat, f: Nat, k: Nat) -> Nat:
    return 1 if k==0 else Lez(e,f)
def LK6(e: Nat, f: Nat, i: Nat, j: Nat, n: Nat, k: Nat) -> Real:
    return LK3(e,f,i,j,f*(f+1)//2+e,i*(i+1)//2+j)/(Lep(e,f,0)+Ljp(i,j,0))**(n+k)
def LK7(e: Nat, f: Nat, i: Nat, j: Nat, n: Nat, k: Nat) -> Real:
    return LK6(e,f,i,j,n,k) if k==0 else LK6(e,f,i,j,n,k)*(Lep(e,f,1)+Ljp(i,j,1))**k
def LZs(e: Nat, f: Nat, s: Nat, t: Nat, n: Nat, k: Nat, b: Nat, i: Nat, w: Nat) -> Real:
    return 0 if w==0 else LZs(e,f,s,t,n,k,b,i,w-1) if Lzm(s,t,b,i,(w-1))==0 else LZs(e,f,s,t,n,k,b,i,w-1)+Lwt(s,t,i,(w-1))*LK7(e,f,i,(w-1),n,k)
def LZr(e: Nat, f: Nat, s: Nat, t: Nat, n: Nat, k: Nat) -> Real:
    return sum(LZs(e,f,s,t,n,k,Lzb(e,f,k),i,i+1) for i in range(LnJ))
@table(Lne,Lne,4,4,9,17)
def LZt(e: Nat, f: Nat, s: Nat, t: Nat, n: Nat, k: Nat) -> Real:
    return LZr(e,f,s,t,n,k) if 2*n+k<Llim(e,f,s,t) else 0
def LYq(e: Nat, f: Nat, s: Nat, t: Nat, n: Nat, k: Nat) -> Real:
    return sum(factorial(k)/(factorial(j)*factorial(k-2*j)*4**j*2**n)*LZt(e,f,s,t,n+j,k-2*j) for j in range(k//2+1)) if k<17 else LYr(e,f,s,t,n,k)
@table(Lne,Lne,4,4,9,17)
def LYt(e: Nat, f: Nat, s: Nat, t: Nat, n: Nat, k: Nat) -> Real:
    return LYq(e,f,s,t,n,k) if 2*n+k<Llim(e,f,s,t) else 0
def LY(e: Nat, f: Nat, s: Nat, t: Nat, n: Nat, k: Nat) -> Real:
    return LYt(e,f,s,t,n,k) if 2*n+k<Llim(e,f,s,t) else LYr(e,f,s,t,n,k)
def LI(e: Nat, f: Nat, s: Nat, t: Nat, x: Nat, y: Nat, z: Nat) -> Real:
    return 0 if x%2==1 or y%2==1 else dfac(x)*dfac(y)*LY(min(e,f),max(e,f),min(s,t),max(s,t),x//2+y//2,z)
def Lna(s: Nat) -> Nat:
    return 15 if s==1 else 1
@table(4,Lnp,15)
def Lco(s: Nat, i: Nat, d: Nat) -> Real:
    return kco(Lpl(i,d//5),Lexx(Lpe(i)),Lexx(Lpe(i))*zseg(Let(Lpe(i))) if d//5==2 else 0,d%5) if s==1 else 1
@table(4,Lnp,15,3)
def Lll(s: Nat, i: Nat, d: Nat, k: Nat) -> Nat:
    return Lpl(i,d//5)+d%5-2 if s==1 and k==d//5 else Lpl(i,k)
def LGm(i: Nat, j: Nat, s: Nat, t: Nat) -> Real:
    return sum(0 if Lco(s,i,a)==0 else Lco(s,i,a)*sum(0 if Lco(t,j,b)==0 else Lco(t,j,b)*LI(Lpe(i),Lpe(j),s,t,Lll(s,i,a,0)+Lll(t,j,b,0),Lll(s,i,a,1)+Lll(t,j,b,1),Lll(s,i,a,2)+Lll(t,j,b,2)) for b in range(Lna(t))) for a in range(Lna(s)))
@table(4,4)
def Lop(o: Nat, s: Nat) -> Real:
    return (Lt if s==1 or s==2 else 0) if o==0 else (-Lm0 if s==0 else 1-Lt if s==1 else -Lt if s==2 else 1) if o==1 else (1 if s==1 or s==3 else 0) if o==2 else (1 if s==0 else 0)
@table(4,Lnr,Lnp)
def Lu(o: Nat, r: Nat, i: Nat) -> Real:
    return Lvec(o*(Lnr)+r,i)
@table(Lnp,Lnp)
def Lpm(j: Nat, i: Nat) -> Nat:
    return 0 if (Lpl(i,0)+Lpl(j,0))%2==1 or (Lpl(i,1)+Lpl(j,1))%2==1 else 1
@table(Lnp,4,4,Lnp)
def LGT(j: Nat, t: Nat, s: Nat, i: Nat) -> Real:
    return 0 if Lpm(j,i)==0 else LGm(i,j,s,t)
@table(4,Lnr,Lnp)
def Luz(o: Nat, r: Nat, i: Nat) -> Nat:
    return 0 if Lu(o,r,i)==0 else 1
def LTs(j: Nat, t: Nat, o: Nat, r: Nat, s: Nat, w: Nat) -> Real:
    return 0 if w==0 else LTs(j,t,o,r,s,w-1) if Luz(o,r,(w-1))*Lpm(j,(w-1))==0 else LTs(j,t,o,r,s,w-1)+Lu(o,r,(w-1))*LGT(j,t,s,(w-1))
@table(Lnp,4,Lnr)
def LTz(j: Nat, o: Nat, r: Nat) -> Nat:
    return sum(Luz(o,r,i)*Lpm(j,i) for i in range(Lnp))
@table(Lnp,4,4,Lnr)
def LTT(j: Nat, t: Nat, o: Nat, r: Nat) -> Real:
    return sum(0 if Lop(o,s)==0 else Lop(o,s)*(0 if LTz(j,o,r)==0 else LTs(j,t,o,r,s,Lnp)) for s in range(4))
def LWs(o: Nat, r: Nat, p: Nat, q: Nat, t: Nat, w: Nat) -> Real:
    return 0 if w==0 else LWs(o,r,p,q,t,w-1) if Luz(p,q,(w-1))==0 else LWs(o,r,p,q,t,w-1)+Lu(p,q,(w-1))*LTT((w-1),t,o,r)
def LW(o: Nat, r: Nat, p: Nat, q: Nat, t: Nat) -> Real:
    return LWs(o,r,p,q,t,Lnp)
def LG(o: Nat, r: Nat, p: Nat, q: Nat) -> Real:
    return sum(Lop(p,t)*LW(o,r,p,q,t) for t in range(4))
@table(2*Ln0,2*Ln0)
def LG1(i: Nat, j: Nat) -> Real:
    return LG(i//Ln0,i%Ln0,j//Ln0,j%Ln0)
@table(2*LM,2*LM)
def LG2(i: Nat, j: Nat) -> Real:
    return LG(2+i//LM,i%LM,2+j//LM,j%LM)
@table(2*Ln0,2*Ln0)
def LGX1(i: Nat, b: Nat) -> Real:
    return sum(LG1(i,j)*LX1(b,j) for j in range(2*Ln0))
@table(2*LM,2*LM)
def LGX2(i: Nat, b: Nat) -> Real:
    return sum(LG2(i,j)*LX2(b,j) for j in range(2*LM))
assert all(Lcf(4,j)==0 or Lja(j)==0 for j in range(LnJ)) and sum(Lcf(4,j) for j in range(LnJ))==1
assert 0<Lt and Lt<1 and 0<=Lm0 and 0<=Ledge-Lc and 0<LZ and Lk<=LM and 0<1-1.008*Lt and sum((2*l+1)*(Lns-l) for l in range(Lns))==Ln0
def Lg(i: Nat) -> Real:
    return abs(Lg0(i))
def Lrm(r: Nat, g: Nat) -> Real:
    return (-0.999968 if g==r else 0) if r<2 else (1 if g==3 else 0) if r==2 else (1 if g==1 else 0) if r==3 else (1 if g==0 else -Lt if g==3 else 0) if r==4 else (1 if g==2 else 0)
@table(6,LnJ)
def Lrc(r: Nat, j: Nat) -> Real:
    return sum(Lrm(r,g)*Lcf(g,j) for g in range(5))
def Lry(r: Nat) -> Real:
    return 0.000002 if r<2 else 0.001*Lt if r==4 else 0
def Lrz(r: Nat) -> Real:
    return -10 if r==0 else -1 if r==1 else LZ if r==2 else 1.003 if r==3 else -Lzz if r==4 else 0
@table(Lnm+1,6,6)
def Lcp(i: Nat, r: Nat, k: Nat) -> Real:
    return sum(qm_below_gaussian(0 if Lja(j)==0 else Lrc(r,j),Lja(j),5,Lg(i),Lg(i+1),k) for j in range(LnJ))+qm_below_poles(Lry(r),Lrz(r),5,Lg(i),Lg(i+1),k)
def Llo(i: Nat, r: Nat) -> Real:
    return Lcp(i,r,0)+sum(min(0,Lcp(i,r,k+1)) for k in range(5))+sum(Lrc(r,j) if Lja(j)==0 else 0 for j in range(LnJ))
assert Lg(0)==0 and Lg(Lnm+1)==0 and 0<=Lzz and all(0<Lry(r) or (Lry(r)==0 and 0<=Lrz(r)) for r in range(6))
assert all(Lrb(r)<=Llo(i,r) for r in range(5) for i in range(Lnm+1))
assert all(Lrb(5)<=Llo(i,5)+(Lzz/(Lg(i+1)+0.127) if Lg(i)<Lg(i+1) else 0) for i in range(Lnm+1))
assert Lrb(0)==0 and Lrb(1)==0 and (LZ/(real(Lns)+1))**2/2<=Lrb(2) and (1-1.008*Lt)*(1.003/(1-1.008*Lt))**2/2+Ledge+Lm0<=Lrb(3)+Lrb(4)+Lrb(5)
assert psd(Ln0,lambda i,j: ((-1 if i<Ln0 else 1) if i==j else 0)-LW(0,i,0,j,0))
assert psd(Ln0,lambda i,j: ((-1 if i<0 else 1) if i==j else 0)-LW(1,i,1,j,0))
assert psd(LM,lambda i,j: ((-1 if i<Lk else 1) if i==j else 0)-LW(2,i,2,j,0))
assert psd(2*Ln0,lambda a,b: Lm0*(2*LX1(a,b)-sum(LX1(a,i)*LGX1(i,b) for i in range(2*Ln0)))-(((0 if a<Lk else 1) if a<Ln0 else -1) if a==b else 0))
assert psd(2*LM,lambda a,b: (Ledge-Lc)*(2*LX2(a,b)-sum(LX2(a,i)*LGX2(i,b) for i in range(2*LM)))-(((-(-1 if a<Lk else 1) if a<LM else 0) if a==b else 0)+(0 if a<LM or b<LM else LA(a-LM,b-LM))))

def Lno_d() -> Nat: ...
Lno = Lno_d()
def Lri(i0: Nat, i1: Nat) -> Nat: ...
def Lra(i0: Nat) -> Nat: ...
def Lrr(i0: Nat) -> Nat: ...
def LP(i0: Nat, i1: Nat, i2: Nat) -> Real: ...
Ln2 = Lno*(Lno+1)//2
assert all(Lri(a,b)<Ln2 and ((Lra(Lri(a,b))==a and Lrr(Lri(a,b))==b) or (Lra(Lri(a,b))==b and Lrr(Lri(a,b))==a)) for a in range(Lno) for b in range(Lno))
@table(Lno,20)
def LPz(a: Nat, m: Nat) -> Nat:
    return sum(0 if LP(a,m,e)==0 else 1 for e in range(17))
def LDy(r: Nat, t: Nat, m: Nat, n: Nat) -> Nat:
    return LPz(Lra(r),m)*LPz(Lrr(r),n)*zhz(m,n,t)
@table(Ln2,84)
def LDz(r: Nat, t: Nat) -> Nat:
    return sum(LDy(r,t,m,n) for m in range(20) for n in range(20))
def LPP(a: Nat, b: Nat, m: Nat, n: Nat, q: Nat) -> Real:
    return sum(LP(a,m,e)*LP(b,n,f) if zqi(e,f)==q else 0 for e in range(17) for f in range(17))
@table(Lno,20,17)
def Lnz(a: Nat, m: Nat, e: Nat) -> Nat:
    return 0 if LP(a,m,e)==0 else 1
@table(Lno,20,153,17)
def Lqz(b: Nat, n: Nat, q: Nat, e: Nat) -> Nat:
    return sum(Lnz(b,n,f) if zqi(e,f)==q else 0 for f in range(17))
@table(Lno,20,153,17)
def LqP(b: Nat, n: Nat, q: Nat, e: Nat) -> Real:
    return sum(LP(b,n,f) if zqi(e,f)==q else 0 for f in range(17))
def LPs(a: Nat, b: Nat, m: Nat, n: Nat, q: Nat, w: Nat) -> Real:
    return 0 if w==0 else LPs(a,b,m,n,q,w-1) if Lnz(a,m,(w-1))*Lqz(b,n,q,(w-1))==0 else LPs(a,b,m,n,q,w-1)+LP(a,m,(w-1))*LqP(b,n,q,(w-1))
@table(Ln2,84,153)
def LDq(r: Nat, t: Nat, q: Nat) -> Nat:
    return 0 if LDz(r,t)==0 else sum(0 if LDy(r,t,m,n)==0 else sum(Lnz(Lra(r),m,e)*Lqz(Lrr(r),n,q,e) for e in range(17)) for m in range(20) for n in range(20))
@table(Ln2,84,153)
def LD(r: Nat, t: Nat, q: Nat) -> Real:
    return 0 if LDq(r,t,q)==0 else sum(0 if LDy(r,t,m,n)==0 else LPs(Lra(r),Lrr(r),m,n,q,17)*zhc(m,n,t,q) for m in range(20) for n in range(20))
@table(Ln2,84)
def LJz(s: Nat, t: Nat) -> Nat:
    return sum(LDz(s,u)*zp(t,u) for u in range(84))
def LJs(s: Nat, u: Nat, i: Nat, j: Nat, k: Nat, q: Nat, w: Nat) -> Real:
    return 0 if w==0 else LJs(s,u,i,j,k,q,w-1) if LDq(s,u,(w-1))==0 else LJs(s,u,i,j,k,q,w-1)+LD(s,u,(w-1))*zJ(1,i,j,k,q,(w-1))
def LJ1(s: Nat, u: Nat, i: Nat, j: Nat, k: Nat, q: Nat) -> Real:
    return LJs(s,u,i,j,k,q,153)
def LJD(s: Nat, t: Nat, q: Nat) -> Real:
    return sum(0 if LDz(s,u)*zp(t,u)==0 else zsg(u)*LJ1(s,u,zs(t,u,0),zs(t,u,1),zs(t,u,2),q) for u in range(84))
@table(84,153)
def Lneed(t: Nat, q: Nat) -> Nat:
    return sum(LDq(r,t,q) for r in range(Ln2))
@table(Ln2,84,153)
def LJT(s: Nat, t: Nat, q: Nat) -> Real:
    return 0 if Lneed(t,q)*LJz(s,t)==0 else LJD(s,t,q)
def LJU(s: Nat, t: Nat, q: Nat) -> Real:
    return LJD(s,t,q) if Lneed(t,q)*LJz(s,t)==0 else LJT(s,t,q)
def LEs(r: Nat, s: Nat, t: Nat, w: Nat) -> Real:
    return 0 if w==0 else LEs(r,s,t,w-1) if LDq(r,t,(w-1))==0 else LEs(r,s,t,w-1)+LD(r,t,(w-1))*LJU(s,t,(w-1))
@table(Ln2,Ln2)
def LER(r: Nat, s: Nat) -> Real:
    return sum(0 if LDz(r,t)*LJz(s,t)==0 else LEs(r,s,t,153) for t in range(84))

def Lcl(i0: Nat) -> Nat: ...
def Lkc(i0: Nat) -> Nat: ...
def Lnc(i0: Nat) -> Nat: ...
def Len(i0: Nat, i1: Nat) -> Nat: ...
def Lps(i0: Nat) -> Nat: ...
def Lrk(i0: Nat) -> Nat: ...
def Llm(i0: Nat) -> Nat: ...
def Lle(i0: Nat) -> Nat: ...
def LLL(i0: Nat, i1: Nat, i2: Nat) -> Real: ...
def LLC(i0: Nat, i1: Nat) -> Real: ...
def LLY(i0: Nat, i1: Nat) -> Real: ...
LMM = LM*LM
assert Lno==LM
assert all(Llm(i)<20 and Lle(i)<17 for i in range(Lnp))
assert all(Lu(3,a,i)==0 or (Let(Lpe(i))==0 and Lex0(Lpe(i))==zex0(Lle(i)) and all(Lpl(i,k)==zml(Llm(i),k) for k in range(3))) for a in range(LM) for i in range(Lnp))
assert all(LP(a,m,e)==sum((Lu(3,a,i) if Lle(i)==e else 0) if Llm(i)==m else 0 for i in range(Lnp)) for a in range(LM) for m in range(20) for e in range(17))
assert psd(LM,lambda a,b: (1 if a==b else 0)-LW(3,a,3,b,0))
assert all(Lcl(p)<4 and Lps(p)<Lnc(Lcl(p)) and Len(Lcl(p),Lps(p))==p for p in range(LMM))
assert all(Len(c,i)<LMM and Lcl(Len(c,i))==c and Lps(Len(c,i))==i for c in range(4) for i in range(Lnc(c)))
@table(LMM,LMM,3)
def LSS(p: Nat, q: Nat, o: Nat) -> Real:
    return sum(LLL(o,p,k)*LLL(o,q,k) for k in range(Lrk(o))) if Lcl(p)==Lcl(q) else 0
def LS(o: Nat, a: Nat, b: Nat, c: Nat, d: Nat) -> Real:
    return LSS(a*LM+b,c*LM+d,o)
@table(LM,LM)
def LC(a: Nat, b: Nat) -> Real:
    return sum(LLC(a,k)*LLC(b,k) for k in range(LM))
@table(LM,LM)
def LYY(a: Nat, b: Nat) -> Real:
    return sum(LLY(a,k)*LLY(b,k) for k in range(LM))
def LW4(a: Nat, b: Nat, c: Nat, d: Nat) -> Real:
    return LS(0,a,c,d,b)-LS(1,a,c,d,b)-2*LS(1,a,d,c,b)+LS(2,c,d,a,b)-(LC(a,c) if b==d else 0)
def LW2(p: Nat, q: Nat) -> Real:
    return LW4(p//LM,p%LM,q//LM,q%LM)+LW4(p%LM,p//LM,q%LM,q//LM)
def LR2(p: Nat, q: Nat) -> Real:
    return LER(Lri(p//LM,q//LM),Lri(p%LM,q%LM))
assert all(Lcl(p)==Lcl(q) or (LR2(p,q)==0 and LW2(p,q)==0) for p in range(LMM) for q in range(LMM))
def LRb(c: Nat, i: Nat, j: Nat) -> Real:
    return LR2(Len(c,i),Len(c,j))
@table(Lnc(0),4,Lnc(0))
def LRt(j: Nat, c: Nat, i: Nat) -> Real:
    return LRb(c,i,j)
@table(Lnc(0),4,Lnc(0))
def LWt(i: Nat, c: Nat, j: Nat) -> Real:
    return LW2(Len(c,i),Len(c,j))
@table(Lnc(0),4,Lnc(0))
def LWR(j: Nat, c: Nat, i: Nat) -> Real:
    return sum(LWt(i,c,k)*LRt(j,c,k) for k in range(Lnc(c))) if i<Lnc(c) and j<Lnc(c) else 0
@table(Lnc(0),4,Lnc(0))
def LRW(i: Nat, c: Nat, j: Nat) -> Real:
    return sum(LRt(i,c,k)*LWR(j,c,k) for k in range(Lnc(c))) if i<Lnc(c) and j<Lnc(c) else 0
assert all(psd(Lnc(c),lambda i,j: LRt(j,c,i)-LRW(i,c,j)-(0.000000000001 if i==j else 0)) for c in range(4))
def LB(a: Nat, c: Nat) -> Real:
    return (5-1)*LC(a,c)+sum(LS(0,a,b,c,b)+3*LS(1,a,b,c,b)-2*LS(2,b,c,b,a)-2*LS(2,c,b,a,b)+LS(2,b,c,a,b)+LS(2,c,b,b,a) for b in range(LM))
assert psd(LM,lambda a,c: 0.999968*LA(a,c)-LB(a,c)+LYY(a,c))
LlowE = show(5*(0.999968*Lc)-sum(4*LS(2,a,b,a,b)-2*LS(2,a,b,b,a) for a in range(LM) for b in range(LM))-2*sum(LYY(a,a) for a in range(LM)))
assert LM==LM

def Fno_d() -> Nat: ...
Fno = Fno_d()
def Fri(i0: Nat, i1: Nat) -> Nat: ...
def Fra(i0: Nat) -> Nat: ...
def Frr(i0: Nat) -> Nat: ...
def FP(i0: Nat, i1: Nat, i2: Nat) -> Real: ...
Fn2 = Fno*(Fno+1)//2
assert all(Fri(a,b)<Fn2 and ((Fra(Fri(a,b))==a and Frr(Fri(a,b))==b) or (Fra(Fri(a,b))==b and Frr(Fri(a,b))==a)) for a in range(Fno) for b in range(Fno))
@table(Fno,20)
def FPz(a: Nat, m: Nat) -> Nat:
    return sum(0 if FP(a,m,e)==0 else 1 for e in range(17))
def FDy(r: Nat, t: Nat, m: Nat, n: Nat) -> Nat:
    return FPz(Fra(r),m)*FPz(Frr(r),n)*zhz(m,n,t)
@table(Fn2,84)
def FDz(r: Nat, t: Nat) -> Nat:
    return sum(FDy(r,t,m,n) for m in range(20) for n in range(20))
def FPP(a: Nat, b: Nat, m: Nat, n: Nat, q: Nat) -> Real:
    return sum(FP(a,m,e)*FP(b,n,f) if zqi(e,f)==q else 0 for e in range(17) for f in range(17))
@table(Fno,20,17)
def Fnz(a: Nat, m: Nat, e: Nat) -> Nat:
    return 0 if FP(a,m,e)==0 else 1
@table(Fno,20,153,17)
def Fqz(b: Nat, n: Nat, q: Nat, e: Nat) -> Nat:
    return sum(Fnz(b,n,f) if zqi(e,f)==q else 0 for f in range(17))
@table(Fno,20,153,17)
def FqP(b: Nat, n: Nat, q: Nat, e: Nat) -> Real:
    return sum(FP(b,n,f) if zqi(e,f)==q else 0 for f in range(17))
def FPs(a: Nat, b: Nat, m: Nat, n: Nat, q: Nat, w: Nat) -> Real:
    return 0 if w==0 else FPs(a,b,m,n,q,w-1) if Fnz(a,m,(w-1))*Fqz(b,n,q,(w-1))==0 else FPs(a,b,m,n,q,w-1)+FP(a,m,(w-1))*FqP(b,n,q,(w-1))
@table(Fn2,84,153)
def FDq(r: Nat, t: Nat, q: Nat) -> Nat:
    return 0 if FDz(r,t)==0 else sum(0 if FDy(r,t,m,n)==0 else sum(Fnz(Fra(r),m,e)*Fqz(Frr(r),n,q,e) for e in range(17)) for m in range(20) for n in range(20))
@table(Fn2,84,153)
def FD(r: Nat, t: Nat, q: Nat) -> Real:
    return 0 if FDq(r,t,q)==0 else sum(0 if FDy(r,t,m,n)==0 else FPs(Fra(r),Frr(r),m,n,q,17)*zhc(m,n,t,q) for m in range(20) for n in range(20))
@table(Fn2,84)
def FJz(s: Nat, t: Nat) -> Nat:
    return sum(FDz(s,u)*zp(t,u) for u in range(84))
def FJs(s: Nat, u: Nat, i: Nat, j: Nat, k: Nat, q: Nat, w: Nat) -> Real:
    return 0 if w==0 else FJs(s,u,i,j,k,q,w-1) if FDq(s,u,(w-1))==0 else FJs(s,u,i,j,k,q,w-1)+FD(s,u,(w-1))*zJ(1,i,j,k,q,(w-1))
def FJ1(s: Nat, u: Nat, i: Nat, j: Nat, k: Nat, q: Nat) -> Real:
    return FJs(s,u,i,j,k,q,153)
def FJD(s: Nat, t: Nat, q: Nat) -> Real:
    return sum(0 if FDz(s,u)*zp(t,u)==0 else zsg(u)*FJ1(s,u,zs(t,u,0),zs(t,u,1),zs(t,u,2),q) for u in range(84))
@table(84,153)
def Fneed(t: Nat, q: Nat) -> Nat:
    return sum(FDq(r,t,q) for r in range(Fn2))
@table(Fn2,84,153)
def FJT(s: Nat, t: Nat, q: Nat) -> Real:
    return 0 if Fneed(t,q)*FJz(s,t)==0 else FJD(s,t,q)
def FJU(s: Nat, t: Nat, q: Nat) -> Real:
    return FJD(s,t,q) if Fneed(t,q)*FJz(s,t)==0 else FJT(s,t,q)
def FEs(r: Nat, s: Nat, t: Nat, w: Nat) -> Real:
    return 0 if w==0 else FEs(r,s,t,w-1) if FDq(r,t,(w-1))==0 else FEs(r,s,t,w-1)+FD(r,t,(w-1))*FJU(s,t,(w-1))
@table(Fn2,Fn2)
def FER(r: Nat, s: Nat) -> Real:
    return sum(0 if FDz(r,t)*FJz(s,t)==0 else FEs(r,s,t,153) for t in range(84))

def Fcl(i0: Nat) -> Nat: ...
def Fkc(i0: Nat) -> Nat: ...
def Fnc(i0: Nat) -> Nat: ...
def Fen(i0: Nat, i1: Nat) -> Nat: ...
def Fps(i0: Nat) -> Nat: ...
def Frk(i0: Nat) -> Nat: ...
def Flm(i0: Nat) -> Nat: ...
def Fle(i0: Nat) -> Nat: ...
def FLL(i0: Nat, i1: Nat, i2: Nat) -> Real: ...
def FLC(i0: Nat, i1: Nat) -> Real: ...
def FLY(i0: Nat, i1: Nat) -> Real: ...
FMM = FM*FM
assert Fno==FM
assert all(Flm(i)<20 and Fle(i)<17 for i in range(Fnp))
assert all(Fu(3,a,i)==0 or (Fet(Fpe(i))==0 and Fex0(Fpe(i))==zex0(Fle(i)) and all(Fpl(i,k)==zml(Flm(i),k) for k in range(3))) for a in range(FM) for i in range(Fnp))
assert all(FP(a,m,e)==sum((Fu(3,a,i) if Fle(i)==e else 0) if Flm(i)==m else 0 for i in range(Fnp)) for a in range(FM) for m in range(20) for e in range(17))
assert psd(FM,lambda a,b: (1 if a==b else 0)-FW(3,a,3,b,0))
assert all(Fcl(p)<4 and Fps(p)<Fnc(Fcl(p)) and Fen(Fcl(p),Fps(p))==p for p in range(FMM))
assert all(Fen(c,i)<FMM and Fcl(Fen(c,i))==c and Fps(Fen(c,i))==i for c in range(4) for i in range(Fnc(c)))
@table(FMM,FMM,3)
def FSS(p: Nat, q: Nat, o: Nat) -> Real:
    return sum(FLL(o,p,k)*FLL(o,q,k) for k in range(Frk(o))) if Fcl(p)==Fcl(q) else 0
def FS(o: Nat, a: Nat, b: Nat, c: Nat, d: Nat) -> Real:
    return FSS(a*FM+b,c*FM+d,o)
@table(FM,FM)
def FC(a: Nat, b: Nat) -> Real:
    return sum(FLC(a,k)*FLC(b,k) for k in range(FM))
@table(FM,FM)
def FYY(a: Nat, b: Nat) -> Real:
    return sum(FLY(a,k)*FLY(b,k) for k in range(FM))
def FW4(a: Nat, b: Nat, c: Nat, d: Nat) -> Real:
    return FS(0,a,c,d,b)-FS(1,a,c,d,b)-2*FS(1,a,d,c,b)+FS(2,c,d,a,b)-(FC(a,c) if b==d else 0)
def FW2(p: Nat, q: Nat) -> Real:
    return FW4(p//FM,p%FM,q//FM,q%FM)+FW4(p%FM,p//FM,q%FM,q//FM)
def FR2(p: Nat, q: Nat) -> Real:
    return FER(Fri(p//FM,q//FM),Fri(p%FM,q%FM))
assert all(Fcl(p)==Fcl(q) or (FR2(p,q)==0 and FW2(p,q)==0) for p in range(FMM) for q in range(FMM))
def FRb(c: Nat, i: Nat, j: Nat) -> Real:
    return FR2(Fen(c,i),Fen(c,j))
@table(Fnc(0),4,Fnc(0))
def FRt(j: Nat, c: Nat, i: Nat) -> Real:
    return FRb(c,i,j)
@table(Fnc(0),4,Fnc(0))
def FWt(i: Nat, c: Nat, j: Nat) -> Real:
    return FW2(Fen(c,i),Fen(c,j))
@table(Fnc(0),4,Fnc(0))
def FWR(j: Nat, c: Nat, i: Nat) -> Real:
    return sum(FWt(i,c,k)*FRt(j,c,k) for k in range(Fnc(c))) if i<Fnc(c) and j<Fnc(c) else 0
@table(Fnc(0),4,Fnc(0))
def FRW(i: Nat, c: Nat, j: Nat) -> Real:
    return sum(FRt(i,c,k)*FWR(j,c,k) for k in range(Fnc(c))) if i<Fnc(c) and j<Fnc(c) else 0
assert all(psd(Fnc(c),lambda i,j: FRt(j,c,i)-FRW(i,c,j)-(0.000000000001 if i==j else 0)) for c in range(4))
def FB(a: Nat, c: Nat) -> Real:
    return (4-1)*FC(a,c)+sum(FS(0,a,b,c,b)+3*FS(1,a,b,c,b)-2*FS(2,b,c,b,a)-2*FS(2,c,b,a,b)+FS(2,b,c,a,b)+FS(2,c,b,b,a) for b in range(FM))
assert psd(FM,lambda a,c: 0.999968*FA(a,c)-FB(a,c)+FYY(a,c))
FlowE = show(4*(0.999968*Fc)-sum(4*FS(2,a,b,a,b)-2*FS(2,a,b,b,a) for a in range(FM) for b in range(FM))-2*sum(FYY(a,a) for a in range(FM)))
assert FM==FM

assert TI<=show(FlowE-TEE)
assert 1.309<=show((LlowE-TEE-0.00001)/2.301)
assert show((TEE+0.00001-UlowE)/0.65+5*Tdl+0.0001)<3.116
assert all(Lcf(2,j)<=0 or Lja(j)==0 for j in range(LnJ))
assert sum(Lcf(2,j) for j in range(LnJ))<=0
assert sum(-Lcf(2,j)*Lja(j) for j in range(LnJ))<=2.30008
assert LnJ==LnJ
```

The certificate's arrays, by value or by size: Uta: 14535; Utb: 14535; Une_d = 86; Unp_d = 1313; UnJ_d = 131; Un0_d = 140; Uk_d = 14; UM_d = 43; Uns_d = 7; Unm_d = 1500; Upe: 1313; Upl: 1313 × 3; Uet: 86; Udg: 86; Useg: 131; Unr_d = 140; Uex0: 86; Uja0: 131; Ujc: 131; Uvec: 560 × 1313; Ut_d = 0.72; Um0_d = 0.15; Uedge_d = -6.440961447112225; Uc_d = -7.1; UA: 43 × 43; UX1: 280 × 280; UX2: 86 × 86; UZ_d = 24.480000000000015; Uzz_d = 7.5627232000000095; Urb = [0.0, 0.0, 4.681800001000005, -0.046107656902790124, -3.85013569834374, -0.23838260566269645]; Ug0: 1502; Lta: 14535; Ltb: 14535; Lne_d = 86; Lnp_d = 970; LnJ_d = 117; Ln0_d = 55; Lk_d = 5; LM_d = 35; Lns_d = 5; Lnm_d = 1500; Lpe: 970; Lpl: 970 × 3; Let: 86; Ldg: 86; Lseg: 117; Lnr_d = 55; Lex0: 86; Lja0: 117; Ljc: 117; Lvec: 220 × 970; Lt_d = 0.56; Lm0_d = 0.25; Ledge_d = -5.047180885350267; Lc_d = -5.45; LA: 35 × 35; LX1: 110 × 110; LX2: 70 × 70; LZ_d = 29.880000000000024; Lzz_d = 6.672601600000016; Lrb = [0.0, 0.0, 12.40020000100002, -0.046107656902790124, -7.418887698343748, 8.102196684365087]; Lg0: 1502; Fta: 14535; Ftb: 14535; Fne_d = 86; Fnp_d = 970; FnJ_d = 117; Fn0_d = 55; Fk_d = 5; FM_d = 35; Fns_d = 5; Fnm_d = 1500; Fpe: 970; Fpl: 970 × 3; Fet: 86; Fdg: 86; Fseg: 117; Fnr_d = 55; Fex0: 86; Fja0: 117; ….

The calls to `show` printed:

```text
[-119.7697982346585564609208 +/- 2.75e-24]
[-121.7583267417242886561304 +/- 1.67e-23]
[-116.7336779741778791904817 +/- 1.67e-23]
[-113.5270462156562352195759 +/- 4.99e-23]
[6.242752019002321241344853 +/- 5.66e-26]
[1.319474254880781082329039 +/- 2.74e-25]
[3.064390010870357223503489 +/- 3.78e-25]
```

## Proof

Comments that start with `-->` or `/->` are Lean's own output: what is new in the first goal and its hypotheses before the next tactic, apart from very long entries. In them, … is a subterm that hasn't changed since that goal or hypothesis was last shown.

```lean
-- Left out here: 1452 repetitive declarations (Config, unit, unitOf, …, trial_internal).
section
open QM Finset Numerics Real
noncomputable section
def cen (z:ℝ) : Space := !₂[0,0,z-0.127]
def g1 (l:ℕ) (a b t:ℝ) : ℝ := t^l*exp (-a*t^2+2*b*t)
def bz (b:ℝ) (k:ℕ) : ℝ := if k=2 then b else 0
def mon (l:ℕ→ℕ) (x:Space) : ℝ := ∏ k:Fin 3, (x k-cen 0 k)^l k
def gau (a z:ℝ) (x:Space) : ℝ := exp (-a*‖x-cen z‖^2)
lemma nsq (x:Space) : ‖x‖^2=x 0^2+x 1^2+x 2^2 := by simp [EuclideanSpace.norm_sq_eq,Fin.sum_univ_three]
def gn (a b c:ℝ) (x:Space) : ℝ := exp (-a*‖x-cen 0‖^2+2*b*(x 2-cen 0 2)-c)
lemma gau_gn (a z x) : gau a z x=gn a (a*z) (a*z*z) x := by
  unfold gau gn; congr 1; simp [nsq,cen]; /-> ⊢ -(a * (x.ofLp 0 ^ 2 + x.ofLp 1 ^ 2 + (x.ofLp 2 - (z - 0.127)) ^ 2)) = -(a * (x.ofLp 0 ^ 2 + x.ofLp 1 ^ 2 + (x.ofLp 2 + 0.127) ^ 2)) + 2 * (a * z) * (x.ofLp 2 + 0.127) - a * z * z -/ ring
lemma gn_mul (a b c d e f x) : gn a b c x*gn d e f x=gn (a+d) (b+e) (c+f) x := by
  unfold gn; rw [←exp_add]; congr 1; /-> ⊢ -a * ‖x - cen 0‖ ^ 2 + 2 * b * (x.ofLp 2 - (cen 0).ofLp 2) - c + (-d * ‖x - cen 0‖ ^ 2 + 2 * e * (x.ofLp 2 - (cen 0).ofLp 2) - f) = -(a + d) * ‖x - cen 0‖ ^ 2 + 2 * (b + e) * (x.ofLp 2 - (cen 0).ofLp 2) - (c + f) -/ ring
lemma mon_mul (l m x) : mon l x*mon m x=mon (fun k=>l k+m k) x := by simp [mon,pow_add,prod_mul_distrib]
lemma mon_gn (l a b c x) : mon l x*gn a b c x=exp (-c)*∏ k:Fin 3,g1 (l k) a (bz b k) (x k-cen 0 k) := by
  unfold g1 mon gn
  --> ⊢ (∏ k, (x.ofLp k - (cen 0).ofLp k) ^ l ↑k) * rexp (-a * ‖x - cen 0‖ ^ 2 + 2 * b * (x.ofLp 2 - (cen 0).ofLp 2) - c) = rexp (-c) * ∏ k, (x.ofLp k - (cen 0).ofLp k) ^ l ↑k * rexp (-a * (x.ofLp k - (cen 0).ofLp k) ^ 2 + 2 * bz b ↑k * (x.ofLp k - (cen 0).ofLp k))
  rw [prod_mul_distrib,←exp_sum,mul_left_comm,←exp_add]; congr 2
  --> ⊢ … - c = -c + ∑ x_1, (-a * (x.ofLp x_1 - (cen 0).ofLp x_1) ^ 2 + 2 * bz b ↑x_1 * (x.ofLp x_1 - (cen 0).ofLp x_1))
  simp [nsq,Fin.sum_univ_three,bz]; /-> ⊢ -(a * ((x.ofLp 0 - (cen 0).ofLp 0) ^ 2 + (x.ofLp 1 - (cen 0).ofLp 1) ^ 2 + (x.ofLp 2 - (cen 0).ofLp 2) ^ 2)) + 2 * b * (x.ofLp 2 - (cen 0).ofLp 2) - c = -c + (-(a * (x.ofLp 0 - (cen 0).ofLp 0) ^ 2) + -(a * (x.ofLp 1 - (cen 0).ofLp 1) ^ 2) + (-(a * (x.ofLp 2 - (cen 0).ofLp 2) ^ 2) + 2 * b * (x.ofLp 2 - (cen 0).ofLp 2))) -/ ring
lemma g1_d (l a b t) : HasDerivAt (g1 l a b) (l*g1 (l-1) a b t-2*a*g1 (l+1) a b t+2*b*g1 l a b t) t := by
  refine ((hasDerivAt_pow l t).fun_mul (((hasDerivAt_pow 2 t).const_mul (-a)).fun_add ((hasDerivAt_id' t).const_mul (2*b))).exp).congr_deriv ?_
  simp [g1]; ring
lemma g1_i (l) {a:ℝ} (b) (h:0<a) : Integrable (g1 l a b) := by
  have := (integrable_rpow_mul_exp_neg_mul_sq (half_pos h) (s:=(l:ℕ)) (by linarith [Nat.cast_nonneg (α:=ℝ) l])).mul_const (exp (2*b^2/a))
  --> this : Integrable (fun x => x ^ ↑l * rexp (-(a / 2) * x ^ 2) * rexp (2 * b ^ 2 / a)) volume
  refine this.mono (Continuous.aestronglyMeasurable (by unfold g1; fun_prop)) (.of_forall fun t=>?_)
  --> t : ℝ  ⊢ ‖g1 l a b t‖ ≤ ‖t ^ ↑l * rexp (-(a / 2) * t ^ 2) * rexp (2 * b ^ 2 / a)‖
  rw [mul_assoc,←exp_add,g1,rpow_natCast,norm_mul,norm_mul]
  --> ⊢ ‖t ^ l‖ * ‖rexp (-a * t ^ 2 + 2 * b * t)‖ ≤ ‖t ^ l‖ * ‖rexp (-(a / 2) * t ^ 2 + 2 * b ^ 2 / a)‖
  simp only [norm_eq_abs,abs_exp]
  --> ⊢ |t ^ l| * rexp (-a * t ^ 2 + 2 * b * t) ≤ |t ^ l| * rexp (-(a / 2) * t ^ 2 + 2 * b ^ 2 / a)
  gcongr _*exp ?_
  --> ⊢ -a * t ^ 2 + 2 * b * t ≤ -(a / 2) * t ^ 2 + 2 * b ^ 2 / a
  have : 0≤(a*t-2*b)^2/(2*a) := by positivity
  have e : (a*t-2*b)^2/(2*a)=a/2*t^2-2*b*t+2*b^2/a := by field_simp; /-> ⊢ (a * t - 2 * b) ^ 2 = a * t * (a * t - 2 ^ 2 * b) + 2 ^ 2 * b ^ 2 -/ ring
  linarith
lemma mom_eq (h u:ℝ) (F:ℕ→ℝ) (C:ℝ) (h0:F 0=C) (H:∀k,F (k+1)=u*F k+k*h*F (k-1)) (k) : F k=C*mom k h u := by
  have : ∀ r k a b,F (k-1)=C*a→F k=C*b→F (k+r)=C*mtl r k h u a b := by
    intro r; induction r with
    --> ⊢ ∀ (k : ℕ) (a b : ℝ), F (k - 1) = C * a → F k = C * b → F (k + 0) = C * mtl 0 k h u a b
    | zero => intro k a b _ hb; rw [mtl]; /-> a b : ℝ;  a✝ : F (k - 1) = C * a;  hb : F k = C * b  ⊢ F (k + 0) = C * if 0 = 0 then b else mtl (0 - 1) (k + 1) h u b (u * b + ↑k * h * a) -/ simpa using hb
    | succ r ih =>
      --> r : ℕ;  ih : ∀ (k : ℕ) (a b : ℝ), F (k - 1) = C * a → F k = C * b → F (k + r) = C * mtl r k h u a b
      --> ⊢ ∀ (k : ℕ) (a b : ℝ), F (k - 1) = C * a → F k = C * b → F (k + (r + 1)) = C * mtl (r + 1) k h u a b
      intro k a b ha hb; rw [mtl,if_neg (by omega),show k+(r+1)=k+1+r by omega]
      --> a b : ℝ;  ha : F (k - 1) = C * a;  hb : F k = C * b
      --> ⊢ F (k + 1 + r) = C * mtl (r + 1 - 1) (k + 1) h u b (u * b + ↑k * h * a)
      exact ih _ _ _ hb (by rw [H,ha,hb]; /-> ⊢ u * (C * b) + ↑k * h * (C * a) = C * (u * b + ↑k * h * a) -/ ring)
  simpa [mom] using this k 0 1 1 (by simpa) (by simpa)
lemma g1_int (l) {a:ℝ} (b) (h:0<a) : ∫ t,g1 l a b t=exp (b*(b/a))*√(π/a)*mom l (1/(2*a)) (b/a) := by
  apply mom_eq _ _ (fun l=>∫ t,g1 l a b t)
  --> ⊢ ∫ (t : ℝ), g1 0 a b t = rexp (b * (b / a)) * √(π / a)
  · rw [←integral_gaussian,←integral_const_mul,←integral_add_right_eq_self _ (b/a)]
    --> ⊢ ∫ (x : ℝ), g1 0 a b (x + b / a) ∂volume = ∫ (a_1 : ℝ), rexp (b * (b / a)) * rexp (-a * a_1 ^ 2)
    congr 1; ext t; rw [g1,pow_zero,one_mul,←exp_add]; congr 1; field_simp; /-> t : ℝ  ⊢ (a * t + b) * (-(a * t + b) + b * 2) = b ^ 2 + -(a ^ 2 * t ^ 2) -/ ring
  --> ⊢ ∀ (k : ℕ), ∫ (t : ℝ), g1 (k + 1) a b t = (b / a * ∫ (t : ℝ), g1 k a b t) + ↑k * (1 / (2 * a)) * ∫ (t : ℝ), g1 (k - 1) a b t
  · intro k
    --> k : ℕ
    have I := fun l c=>(g1_i l b h).const_mul c
    --> I : ∀ (l : ℕ) (c : ℝ), Integrable (fun x => c * g1 l a b x) volume
    have := integral_eq_zero_of_hasDerivAt_of_integrable (g1_d k a b) (((I _ _).sub (I _ _)).add (I _ _)) (g1_i k b h)
    --> this : ∫ (x : ℝ), ↑k * g1 (k - 1) a b x - 2 * a * g1 (k + 1) a b x + 2 * b * g1 k a b x = 0
    rw [integral_add (by exact (I _ _).sub (I _ _)) (I _ _),integral_sub (I _ _) (I _ _)] at this
    --> this : ((∫ (a_1 : ℝ), ↑k * g1 (k - 1) a b a_1) - ∫ (a_1 : ℝ), 2 * a * g1 (k + 1) a b a_1) + ∫ (a_1 : ℝ), 2 * b * g1 k a b a_1 = 0
    simp only [integral_const_mul] at this
    --> this : ((↑k * ∫ (a_1 : ℝ), g1 (k - 1) a b a_1) - 2 * a * ∫ (a_1 : ℝ), g1 (k + 1) a b a_1) + 2 * b * ∫ (a_1 : ℝ), g1 k a b a_1 = 0
    field_simp; /-> ⊢ (∫ (t : ℝ), g1 (k + 1) a b t) * a * 2 = (b * ∫ (t : ℝ), g1 k a b t) * 2 + ↑k * ∫ (t : ℝ), g1 (k - 1) a b t -/ linarith
def df0 : ℕ→ℝ | 0=>1 | 1=>0 | k+2=>(k+1)*df0 k
lemma mom0 (k h) : mom k h 0=df0 k*h^(k/2) := by
  rw [mom_eq h 0 (fun k=>df0 k*h^(k/2)) 1 (by simp [df0]) ?_ k,one_mul]
  --> ⊢ ∀ (k : ℕ), df0 (k + 1) * h ^ ((k + 1) / 2) = 0 * (df0 k * h ^ (k / 2)) + ↑k * h * (df0 (k - 1) * h ^ ((k - 1) / 2))
  rintro (_|k)
  --> ⊢ df0 (0 + 1) * h ^ ((0 + 1) / 2) = 0 * (df0 0 * h ^ (0 / 2)) + ↑0 * h * (df0 (0 - 1) * h ^ ((0 - 1) / 2))
  · simp [df0]
  --> ⊢ df0 (k + 1 + 1) * h ^ ((k + 1 + 1) / 2) = 0 * (df0 (k + 1) * h ^ ((k + 1) / 2)) + ↑(k + 1) * h * (df0 (k + 1 - 1) * h ^ ((k + 1 - 1) / 2))
  · simp [df0,show (k+1+1)/2=k/2+1 by omega]; /-> ⊢ (↑k + 1) * df0 k * h ^ (k / 2 + 1) = (↑k + 1) * h * (df0 k * h ^ (k / 2)) -/ ring
lemma df_odd : ∀k,k%2=1→df0 k=0
  | 0,h=>by omega
  | 1,_=>rfl
  | k+2,h=>by simp [df0,df_odd k (by omega)]
lemma dfac_eq (k) : dfac k=df0 k := by simp [dfac,mom0]
lemma gn_int (l) {a:ℝ} (b c) (h:0<a) : ∫ x,mon l x*gn a b c x=dfac (l 0)*dfac (l 1)*gy (l 0/2+l 1/2) (l 2) a b c := by
  simp only [mon_gn,integral_const_mul]
  --> ⊢ rexp (-c) * ∫ (a_1 : Space), ∏ x, g1 (l ↑x) a (bz b ↑x) (a_1.ofLp x - (cen 0).ofLp x) = …
  rw [←(PiLp.volume_preserving_toLp (Fin 3)).integral_comp (MeasurableEquiv.toLp 2 _).measurableEmbedding]
  --> ⊢ rexp (-c) * ∫ (x : Fin 3 → ℝ), ∏ x_1, g1 (l ↑x_1) a (bz b ↑x_1) ((WithLp.toLp 2 x).ofLp x_1 - (cen 0).ofLp x_1) ∂volume = …
  rw [integral_fintype_prod_volume_eq_prod (fun (k:Fin 3) t=>g1 (l k) a (bz b k) (t-cen 0 k))]
  --> ⊢ rexp (-c) * ∏ i, ∫ (x : ℝ), g1 (l ↑i) a (bz b ↑i) (x - (cen 0).ofLp i) = …
  simp only [integral_sub_right_eq_self,g1_int _ _ h]
  --> ⊢ rexp (-c) * ∏ x, rexp (bz b ↑x * (bz b ↑x / a)) * √(π / a) * mom (l ↑x) (1 / (2 * a)) (bz b ↑x / a) = …
  simp [Fin.prod_univ_three,bz,mom0,dfac_eq,gy,sub_eq_add_neg,exp_add]; /-> ⊢ rexp (-c) * (√(π / a) * (df0 (l 0) * (a⁻¹ * 2⁻¹) ^ (l 0 / 2)) * (√(π / a) * (df0 (l 1) * (a⁻¹ * 2⁻¹) ^ (l 1 / 2))) * (rexp (b * (b / a)) * √(π / a) * mom (l 2) (a⁻¹ * 2⁻¹) (b / a))) = df0 (l 0) * df0 (l 1) * (rexp (b * (b / a)) * rexp (-c) * √(π / a) ^ 3 * (a⁻¹ * 2⁻¹) ^ (l 0 / 2 + l 1 / 2) * mom (l 2) (a⁻¹ * 2⁻¹) (b / a)) -/ ring
@[fun_prop] lemma mon_t (l) : Tempered (mon l) := by unfold mon; simp only [Fin.prod_univ_three]; /-> ⊢ Tempered fun x => (x.ofLp 0 - (cen 0).ofLp 0) ^ l ↑0 * (x.ofLp 1 - (cen 0).ofLp 1) ^ l ↑1 * (x.ofLp 2 - (cen 0).ofLp 2) ^ l ↑2 -/ fun_prop
lemma gau_T {a:ℝ} (z) (h:0<a) : Trial (gau a z) := by unfold gau; /-> ⊢ Trial fun x => rexp (-a * ‖x - cen z‖ ^ 2) -/ fun_prop (disch:=assumption)
lemma gau_t {a:ℝ} (z) (h:0≤a) : Tempered (gau a z) := by
  rcases h.eq_or_lt with rfl|h
  --> h : 0 ≤ 0  ⊢ Tempered (gau 0 z)
  · unfold gau; simp; /-> ⊢ Tempered fun x => 1 -/ fun_prop
  --> h : 0 < a
  · exact (gau_T z h).tempered
def prim (l:ℕ→ℕ) (a z:ℝ) (x:Space) := mon l x*gau a z x
lemma prim_T (l) {a:ℝ} (z) (h:0<a) : Trial (prim l a z) := by have := gau_T z h; unfold prim; /-> this : Trial (gau a z)  ⊢ Trial fun x => mon l x * gau a z x -/ fun_prop
@[fun_prop] lemma prim_s (l a z) : ContDiff ℝ 2 (prim l a z) := by
  unfold prim mon gau; simp only [nsq,Fin.prod_univ_three]; /-> ⊢ ContDiff ℝ 2 fun x => (x.ofLp 0 - (cen 0).ofLp 0) ^ l ↑0 * (x.ofLp 1 - (cen 0).ofLp 1) ^ l ↑1 * (x.ofLp 2 - (cen 0).ofLp 2) ^ l ↑2 * rexp (-a * ((x - cen z).ofLp 0 ^ 2 + (x - cen z).ofLp 1 ^ 2 + (x - cen z).ofLp 2 ^ 2)) -/ fun_prop
lemma prim_d (l a z) : Differentiable ℝ (prim l a z) := (prim_s l a z).differentiable (by simp)
def upd (l:ℕ→ℕ) (k n:ℕ) := fun j=>if j=k then n else l j
lemma prim_l (l a z x) (k:Fin 3) (n:ℕ) : HasDerivAt (fun t:ℝ=>prim (upd l k n) a z (x+t•unit k))
    (n*prim (upd l k (n-1)) a z x-2*a*prim (upd l k (n+1)) a z x+2*bz (a*z) k*prim (upd l k n) a z x) 0 := by
  obtain ⟨C,h⟩ : ∃C:ℝ,∀n (t:ℝ),prim (upd l k n) a z (x+t•unit k)=C*g1 n a (bz (a*z) k) (x k-cen 0 k+t) := by
    refine ⟨exp (-(a*z*z))*∏ j∈univ.erase k,g1 (l j) a (bz (a*z) j) (x j-cen 0 j),fun n t=>?_⟩
    --> t : ℝ
    --> ⊢ … = (rexp (-(a * z * z)) * ∏ j ∈ univ.erase k, g1 (l ↑j) a (bz (a * z) ↑j) (x.ofLp j - (cen 0).ofLp j)) * …
    rw [prim,gau_gn,mon_gn,←prod_erase_mul _ _ (mem_univ k),←mul_assoc]; congr 1
    --> ⊢ rexp (-(a * z * z)) * ∏ x_1 ∈ univ.erase k, g1 (upd l (↑k) n ↑x_1) a (bz (a * z) ↑x_1) ((x + t • unit k).ofLp x_1 - (cen 0).ofLp x_1) = rexp (-(a * z * z)) * …
    · congr 1; refine prod_congr rfl fun j hj=>?_
      --> j : Fin 3;  hj : j ∈ univ.erase k
      --> ⊢ g1 (upd l (↑k) n ↑j) a (bz (a * z) ↑j) ((x + t • unit k).ofLp j - (cen 0).ofLp j) = …
      simp [upd,unit,Fin.val_inj,ne_of_mem_erase hj]
    --> ⊢ g1 (upd l (↑k) n ↑k) a (bz (a * z) ↑k) ((x + t • unit k).ofLp k - (cen 0).ofLp k) = …
    · simp [upd,unit]; congr 1; /-> ⊢ x.ofLp k + t - (cen 0).ofLp k = x.ofLp k - (cen 0).ofLp k + t -/ ring
  have h0 := fun n=>h n 0
  --> h0 : ∀ (n : ℕ), prim (upd l (↑k) n) a z (x + 0 • unit k) = C * g1 n a (bz (a * z) ↑k) (x.ofLp k - (cen 0).ofLp k + 0)
  simp only [zero_smul,add_zero] at h0
  --> h0 : ∀ (n : ℕ), prim (upd l (↑k) n) a z x = C * g1 n a (bz (a * z) ↑k) (x.ofLp k - (cen 0).ofLp k)
  simp only [h,h0]
  --> ⊢ HasDerivAt (fun t => C * g1 n a (bz (a * z) ↑k) (x.ofLp k - (cen 0).ofLp k + t)) (↑n * (C * g1 (n - 1) a (bz (a * z) ↑k) (x.ofLp k - (cen 0).ofLp k)) - 2 * a * (C * g1 (n + 1) a (bz (a * z) ↑k) (x.ofLp k - (cen 0).ofLp k)) + 2 * bz (a * z) ↑k * (C * g1 n a (bz (a * z) ↑k) (x.ofLp k - (cen 0).ofLp k))) 0
  refine (((g1_d n a _ _).comp_const_add _ 0).const_mul C).congr_deriv ?_
  --> ⊢ C * (↑n * g1 (n - 1) a (bz (a * z) ↑k) (x.ofLp k - (cen 0).ofLp k + 0) - 2 * a * g1 (n + 1) a (bz (a * z) ↑k) (x.ofLp k - (cen 0).ofLp k + 0) + 2 * bz (a * z) ↑k * g1 n a (bz (a * z) ↑k) (x.ofLp k - (cen 0).ofLp k + 0)) = … + …
  simp only [add_zero]; /-> ⊢ C * (↑n * … - 2 * a * … + 2 * bz (a * z) ↑k * …) = ↑n * (C * g1 (n - 1) a (bz (a * z) ↑k) (x.ofLp k - (cen 0).ofLp k)) - 2 * a * (C * g1 (n + 1) a (bz (a * z) ↑k) (x.ofLp k - (cen 0).ofLp k)) + 2 * bz (a * z) ↑k * (C * g1 n a (bz (a * z) ↑k) (x.ofLp k - (cen 0).ofLp k)) -/ ring
lemma prim_dd (l a z x) (k:Fin 3) : -pd (unit k) (pd (unit k) (prim l a z)) x/2=∑ d∈range 5,kco (l k) a (bz (a*z) k) d*prim (upd l k (l k+d-2)) a z x := by
  have e : upd l k (l k)=l := by ext j; simp [upd]; rintro rfl; /-> ⊢ l ↑k = l ↑k -/ rfl
  conv_lhs => rw [←e]
  --> ⊢ -pd (unit k) (pd (unit k) (prim (upd l (↑k) (l ↑k)) a z)) x / 2 = …
  generalize l k=n
  --> n : ℕ
  --> ⊢ -pd (unit k) (pd (unit k) (prim (upd l (↑k) n) a z)) x / 2 = ∑ d ∈ range 5, kco n a (bz (a * z) ↑k) d * prim (upd l (↑k) (n + d - 2)) a z x
  rw [show pd (unit k) (prim (upd l k n) a z)=_ from funext fun x=>pd_of_line (prim_d _ a z x) (prim_l l a z x k n)]
  --> ⊢ -pd (unit k) (fun x => ↑n * prim (upd l (↑k) (n - 1)) a z x - 2 * a * prim (upd l (↑k) (n + 1)) a z x + 2 * bz (a * z) ↑k * prim (upd l (↑k) n) a z x) x / 2 = …
  have L := prim_l l a z x k
  --> L : ∀ (n : ℕ), HasDerivAt (fun t => prim (upd l (↑k) n) a z (x + t • unit k)) (↑n * prim (upd l (↑k) (n - 1)) a z x - 2 * a * prim (upd l (↑k) (n + 1)) a z x + 2 * bz (a * z) ↑k * prim (upd l (↑k) n) a z x) 0
  have D := fun l=>prim_d l a z x
  --> D : ∀ (l : ℕ → ℕ), DifferentiableAt ℝ (prim l a z) x
  rw [pd_of_line ((((D _).const_mul _).fun_sub ((D _).const_mul _)).fun_add ((D _).const_mul _)) ((((L _).const_mul _).fun_sub ((L _).const_mul _)).fun_add ((L _).const_mul _))]
  --> ⊢ -(↑n * (↑(n - 1) * prim (upd l (↑k) (n - 1 - 1)) a z x - 2 * a * prim (upd l (↑k) (n - 1 + 1)) a z x + 2 * bz (a * z) ↑k * prim (upd l (↑k) (n - 1)) a z x) - 2 * a * (↑(n + 1) * prim (upd l (↑k) (n + 1 - 1)) a z x - 2 * a * prim (upd l (↑k) (n + 1 + 1)) a z x + 2 * bz (a * z) ↑k * prim (upd l (↑k) (n + 1)) a z x) + 2 * bz (a * z) ↑k * (… + …)) / 2 = …
  rcases n with _|_|n <;> simp [sum_range_succ,kco] <;> ring
def kin (l:ℕ→ℕ) (a z:ℝ) (x:Space) := ∑ d∈range 15,kco (l (d/5)) a (bz (a*z) (d/5)) (d%5)*prim (upd l (d/5) (l (d/5)+d%5-2)) a z x
lemma kin_T (l) {a:ℝ} (z) (h:0<a) : Trial (kin l a z) := by have := gau_T z h; unfold kin prim; /-> this : Trial (gau a z)  ⊢ Trial fun x => ∑ d ∈ range 15, kco (l (d / 5)) a (bz (a * z) (d / 5)) (d % 5) * (mon (upd l (d / 5) (l (d / 5) + d % 5 - 2)) x * gau a z x) -/ fun_prop
lemma prim_green (l) {a:ℝ} (z) (h:0<a) {f} (hf:Trial f) : form₁ (fun _=>0) (prim l a z) f=∫ x,kin l a z x*f x := by
  refine green₁ [] (by fun_prop) (prim_T l z h) hf (kin_T l z h).weight (fun x _=>(prim_s l a z).contDiffAt) fun x _=>?_
  --> x : Space;  x✝ : x ∉ []  ⊢ -lap (prim l a z) x / 2 + 0 * prim l a z x = kin l a z x
  rw [lap,←sum_neg_distrib,sum_div]; simp only [prim_dd]
  --> ⊢ ∑ x_1, ∑ d ∈ range 5, kco (l ↑x_1) a (bz (a * z) ↑x_1) d * prim (upd l (↑x_1) (l ↑x_1 + d - 2)) a z x + 0 * prim l a z x = kin l a z x
  simp [kin,Fin.sum_univ_three,sum_range_succ,add_assoc]
notation "Fn" => (Space→ℝ)
def ip (f g:Fn) := ∫ x,f x*g x
lemma ip_comm (f g) : ip f g=ip g f := by simp [ip,mul_comm]
def lc (n:ℕ) (c:ℕ→ℝ) (u:ℕ→Fn) : Fn := fun x=>∑ i∈range n,c i*u i x
lemma lc_eq (n c u) : lc n c u=∑ i∈range n,c i•u i := by ext; simp [lc]
lemma lc_T {n c u} (h:∀i,Trial (u i)) : Trial (lc n c u) := by unfold lc; fun_prop
macro "sc " i:ident h:ident : tactic => `(tactic|(refine Finset.sum_congr rfl fun $i hh=>?_; have $h := Finset.mem_range.1 hh))
lemma ip_lc {n c u f} (h:∀i,Trial (u i)) (hf:Trial f) : ip (lc n c u) f=∑ i∈range n,c i*ip (u i) f := by
  simp only [ip,lc,sum_mul,mul_assoc]
  rw [integral_finset_sum _ fun i _=>by have := h i; fun_prop]; simp only [integral_const_mul]
lemma ip_cl {n c u f} (h:∀i,Trial (u i)) (hf:Trial f) : ip f (lc n c u)=∑ i∈range n,c i*ip f (u i) := by
  simp only [ip_comm f,ip_lc h hf]
lemma zg (a b:ℝ) [Decidable (a=0)] : (if a=0 then 0 else a*b)=a*b := by split_ifs <;> simp [*]
lemma tri (n) (F:ℕ→ℕ→ℝ) : ∑ i∈range n,∑ j∈range n,F i j=∑ i∈range n,∑ j∈range (i+1),if j< i then F i j+F j i else F i j := by
  induction n with
  --> ⊢ ∑ i ∈ range 0, ∑ j ∈ range 0, F i j = ∑ i ∈ range 0, …
  | zero => simp
  | succ n ih =>
    --> ih : ∑ i ∈ range n, ∑ j ∈ range n, F i j = ∑ i ∈ range n, ∑ j ∈ range (i + 1), if j < i then F i j + F j i else F i j
    --> ⊢ ∑ i ∈ range (n + 1), ∑ j ∈ range (n + 1), F i j = ∑ i ∈ range (n + 1), …
    conv_rhs => rw [sum_range_succ,←ih,sum_range_succ,sum_ite_of_true (fun _ h=>mem_range.1 h)]
    --> ⊢ … = ∑ i ∈ range n, ∑ j ∈ range n, F i j + (∑ x ∈ range n, (F n x + F x n) + if n < n then F n n + F n n else F n n)
    simp [sum_range_succ,sum_add_distrib]; /-> ⊢ ∑ x ∈ range n, ∑ j ∈ range n, F x j + ∑ j ∈ range n, F n j + (∑ x ∈ range n, F x n + F n n) = ∑ x ∈ range n, ∑ j ∈ range n, F x j + (∑ j ∈ range n, F n j + ∑ x ∈ range n, F x n + F n n) -/ ring
lemma lehm {Q:Fn→Fn→ℝ} (hQ:IsForm Trial Q) {k n:ℕ} (hk:k≤n) (hi:IndexLE Trial (fun f=>Q f f) k) {u:ℕ→Fn} (hu:∀i,Trial (u i))
    (hp:psd n fun i j=>(if i=j then (if i<k then -1 else 1) else 0)-Q (u i) (u j)) {f} (hf:Trial f) :
    ∑ i∈range n,(if i<k then -1 else 1)*Q (u i) f^2≤Q f f := by
  by_contra! H
  --> H : Q f f < ∑ i ∈ range n, (if i < k then -1 else 1) * Q (u i) f ^ 2  ⊢ False
  set s : ℕ→ℝ := fun i=>if i<k then -1 else 1 with hs
  obtain ⟨L,hL⟩ := hi
  --> L : (Space → ℝ) →ₗ[ℝ] Fin k → ℝ;  hL : ∀ (f : Space → ℝ), Trial f → L f = 0 → 0 ≤ (fun f => Q f f) f
  let g := f-∑ i∈range n,(s i*Q (u i) f)•u i
  have : ¬LinearIndependent ℝ (fun o:Option (Fin k)=>L (o.elim g fun i=>u i)) := fun h=>by simpa using h.fintype_card_le_finrank
  obtain ⟨c,hc,o,ho⟩ := Fintype.not_linearIndependent_iff.1 this
  --> c : Option (Fin k) → ℝ;  hc : ∑ i, c i • L (i.elim g fun i => u ↑i) = 0;  o : Option (Fin k)
  --> ho : c o ≠ 0
  let d : ℕ→ℝ := fun i=>if h:i<k then c (some ⟨i,h⟩) else 0
  have e : ∑ i∈range n,d i•u i=∑ i:Fin k,c (some i)•u i := by
    rw [←sum_subset (range_mono hk) (fun i _ h=>by simp only [d,dif_neg (mt mem_range.2 h),zero_smul]),sum_range]; /-> ⊢ ∑ i, d ↑i • u ↑i = ∑ i, c (some i) • u ↑i -/ simp [d]
  let b := fun i=>d i-c none*(s i*Q (u i) f)
  have T : Trial (c none•f) := show Trial fun x=>c none*f x by fun_prop
  have P := hL ((1:ℝ)•∑ i∈range n,b i•u i+c none•f) (by
    --> ⊢ Trial (1 • ∑ i ∈ range n, b i • u i + c none • f)
    rw [one_smul,←lc_eq]; have := lc_T (n:=n) (c := b) hu; show Trial fun x=>lc n b u x+c none*f x; fun_prop) (by
    --> ⊢ L (1 • ∑ i ∈ range n, b i • u i + c none • f) = 0
    rw [←hc]; simp only [b,sub_smul,sum_sub_distrib,e,mul_smul (c none),←smul_sum]
    --> ⊢ L (1 • (∑ i, c (some i) • u ↑i - c none • ∑ x ∈ range n, (s x * Q (u x) f) • u x) + c none • f) = ∑ i, c i • L (i.elim g fun i => u ↑i)
    simp [g,smul_sub]; /-> ⊢ ∑ x, c (some x) • L (u ↑x) - c none • ∑ x ∈ range n, (s x * Q (u x) f) • L (u x) + c none • L f = c none • L f - c none • ∑ x ∈ range n, (s x * Q (u x) f) • L (u x) + ∑ i, c (some i) • L (u ↑i) -/ abel)
  --> P : 0 ≤ (fun f => Q f f) (1 • ∑ i ∈ range n, b i • u i + c none • f)
  have sm : ∀g,Trial g→Q (c none•f) g=c none*Q f g := fun g hg=>by
    --> this : ¬LinearIndependent ℝ fun o => L (o.elim g✝ fun i => u ↑i)
    --> hc : ∑ i, c i • L (i.elim g✝ fun i => u ↑i) = 0;  hg : Trial g  ⊢ Q (c none • f) g = c none * Q f g
    simpa using hQ.sum_left (s:=range 1) (c := fun _=>c none) (v := fun _=> f) (fun _ _=>hf) hg
  have sm' : ∀g,Trial g→Q g (c none•f)=c none*Q g f := fun g hg=>by rw [hQ.symm _ _ hg T,sm g hg,hQ.symm _ _ hf hg]
  beta_reduce at P
  --> P : 0 ≤ Q (1 • ∑ i ∈ range n, b i • u i + c none • f) (1 • ∑ i ∈ range n, b i • u i + c none • f)
  rw [hQ.square_sum (fun i _=>hu i) T,sm _ T,sm' _ hf] at P
  --> P : 0 ≤ 1 ^ 2 * quad n (fun i j => Q (u i) (u j)) b + 2 * 1 * ∑ i ∈ range n, b i * Q (u i) (c none • f) + c none * (c none * Q f f)
  simp only [sm' _ (hu _)] at P
  --> P : 0 ≤ … + 2 * 1 * ∑ x ∈ range n, b x * (c none * Q (u x) f) + c none * (c none * Q f f)
  have q := quad_le hp b
  --> q : quad n (fun i j => Q (u i) (u j)) b ≤ quad n (fun i j => if i = j then if i < k then -1 else 1 else 0) b
  rw [quad_diagonal] at q
  --> q : quad n (fun i j => Q (u i) (u j)) b ≤ ∑ i ∈ range n, (if i < k then -1 else 1) * b i ^ 2
  have E : ∑ i∈range n,(s i*b i^2+2*(b i*(c none*Q (u i) f))+c none^2*(s i*Q (u i) f^2)+d i^2)=0 := sum_eq_zero fun i _=>by
    --> i : ℕ;  x✝ : i ∈ range n
    --> ⊢ s i * b i ^ 2 + 2 * (b i * (c none * Q (u i) f)) + c none ^ 2 * (s i * Q (u i) f ^ 2) + d i ^ 2 = 0
    simp only [b,d,hs]; /-> ⊢ (if i < k then -1 else 1) * ((if h : i < k then c (some ⟨i, h⟩) else 0) - c none * ((if i < k then -1 else 1) * Q (u i) f)) ^ 2 + 2 * (((if h : i < k then c (some ⟨i, h⟩) else 0) - c none * ((if i < k then -1 else 1) * Q (u i) f)) * (c none * Q (u i) f)) + c none ^ 2 * ((if i < k then -1 else 1) * Q (u i) f ^ 2) + (if h : i < k then c (some ⟨i, h⟩) else 0) ^ 2 = 0 -/ split_ifs <;> ring
  simp only [sum_add_distrib,←mul_sum,hs] at E
  --> E : ∑ x ∈ range n, (if x < k then -1 else 1) * b x ^ 2 + 2 * ∑ i ∈ range n, b i * (c none * Q (u i) f) + c none ^ 2 * ∑ i ∈ range n, (if i < k then -1 else 1) * Q (u i) f ^ 2 + ∑ x ∈ range n, d x ^ 2 = 0
  rcases o with _|i
  --> ho : c none ≠ 0
  · have := mul_lt_mul_of_pos_left H (show 0<c none^2 by positivity)
    --> this : c none ^ 2 * Q f f < c none ^ 2 * ∑ i ∈ range n, (if i < k then -1 else 1) * Q (u i) f ^ 2
    have : 0≤∑ i∈range n,d i^2 := by positivity
    linarith
  --> i : Fin k;  ho : c (some i) ≠ 0
  · have := mul_le_mul_of_nonneg_left H.le (sq_nonneg (c none))
    --> this : c none ^ 2 * Q f f ≤ c none ^ 2 * ∑ i ∈ range n, (if i < k then -1 else 1) * Q (u i) f ^ 2
    have : 0<∑ i∈range n,d i^2 := sum_pos' (fun _ _=>sq_nonneg _) ⟨i,mem_range.2 (by omega),by simp [d]; /-> ⊢ 0 < c (some i) ^ 2 -/ positivity⟩
    linarith
lemma gramc {n} {w:ℕ→Fn} (hw:∀i,Trial (w i)) {X D:ℕ→ℕ→ℝ} {m:ℝ} (hm:0≤ m)
    (h:psd n fun a b=>m*(2*X a b-∑ i∈range n,X a i*∑ j∈range n,ip (w i) (w j)*X b j)-D a b) {f} (hf:Trial f) :
    quad n D (fun i=>ip (w i) f)≤ m*∫ x,f x^2 := by
  refine (quad_le h _).trans ?_
  --> ⊢ (quad n (fun i j => m * (2 * X i j - ∑ i_1 ∈ range n, X i i_1 * ∑ j_1 ∈ range n, ip (w i_1) (w j_1) * X j j_1)) fun i => ip (w i) f) ≤ m * ∫ (x : Space), f x ^ 2
  have := projection_overlap (n:=n) one_pos (g:=w) (f:=f) (fun i _=>(hw i).memLp) hf.memLp (fun i=>∑ a∈range n,ip (w a) f*X a i)
  --> this : ((2 * ∑ i ∈ range n, (∑ a ∈ range n, ip (w a) f * X a i) * ∫ (x : Space), w i x * f x) - quad n (fun i j => 1⁻¹ * ∫ (x : Space), w i x * w j x) fun i => ∑ a ∈ range n, ip (w a) f * X a i) ≤ 1 * ∫ (x : Space), f x ^ 2
  rw [quad_conj,one_mul] at this
  --> this : … - ∑ a ∈ range n, ∑ b ∈ range n, (ip (w a) f * ∑ i ∈ range n, ∑ j ∈ range n, X a i * (1⁻¹ * ∫ (x : Space), w i x * w j x) * X b j) * ip (w b) f ≤ ∫ (x : Space), f x ^ 2
  refine le_trans (le_of_eq ?_) (mul_le_mul_of_nonneg_left this hm)
  --> ⊢ … = m * ((2 * ∑ i ∈ range n, (∑ a ∈ range n, ip (w a) f * X a i) * ∫ (x : Space), w i x * f x) - ∑ a ∈ range n, ∑ b ∈ range n, (ip (w a) f * ∑ i ∈ range n, ∑ j ∈ range n, X a i * (1⁻¹ * ∫ (x : Space), w i x * w j x) * X b j) * ip (w b) f)
  conv_rhs => enter [2,1,2]; simp only [sum_mul]; rw [sum_comm]
  --> ⊢ … = m * ((2 * ∑ y ∈ range n, ∑ x ∈ range n, ip (w y) f * X y x * ∫ (x_1 : Space), w x x_1 * f x_1) - …)
  rw [mul_sum,←sum_sub_distrib,mul_sum,quad]; sc a ha
  --> a : ℕ;  hh✝ : a ∈ range n;  ha : a < n
  --> ⊢ ∑ j ∈ range n, ip (w a) f * (m * (2 * X a j - ∑ i ∈ range n, X a i * ∑ j_1 ∈ range n, ip (w i) (w j_1) * X j j_1)) * ip (w j) f = m * ((2 * ∑ x ∈ range n, ip (w a) f * X a x * ∫ (x_1 : Space), w x x_1 * f x_1) - …)
  rw [mul_sum _ _ (2:ℝ),←sum_sub_distrib,mul_sum]; sc b hb
  --> b : ℕ;  hh✝ : b ∈ range n;  hb : b < n
  --> ⊢ ip (w a) f * (m * (2 * X a b - ∑ i ∈ range n, X a i * ∑ j ∈ range n, ip (w i) (w j) * X b j)) * ip (w b) f = m * (2 * (ip (w a) f * X a b * ∫ (x : Space), w b x * f x) - …)
  simp only [inv_one,one_mul,mul_assoc,←mul_sum,ip]; /-> ⊢ (∫ (x : Space), w a x * f x) * (m * ((2 * X a b - ∑ i ∈ range n, X a i * ∑ j ∈ range n, (∫ (x : Space), w i x * w j x) * X b j) * ∫ (x : Space), w b x * f x)) = m * (2 * ((∫ (x : Space), w a x * f x) * (X a b * ∫ (x : Space), w b x * f x)) - (∫ (x : Space), w a x * f x) * ((∑ x ∈ range n, X a x * ∑ i ∈ range n, (∫ (x_1 : Space), w x x_1 * w i x_1) * X b i) * ∫ (x : Space), w b x * f x)) -/ ring
def qf (α:ℝ) (v f g:Fn) := α*form₁ (fun _=>0) f g+∫ x,v x*(f x*g x)
lemma qf_form (α) {v:Fn} (h:Weight v) : IsForm Trial (qf α v) :=
  ((isL2Form_form₁ (v := fun _=>0) (by fun_prop)).1.mul α).add (isForm_potential h)
def ev (v f:Fn) := ∫ x,v x*f x^2
lemma qf_self (α v) {f} (h:Trial f) : qf α v f f=α*((∫ x,gradSq f x)/2)+ev v f := by
  rw [qf,form₁_self (by fun_prop) h]; /-> ⊢ α * ((∫ (x : Space), gradSq f x) / 2 + ∫ (x : Space), 0 * f x ^ 2) + ∫ (x : Space), v x * (f x * f x) = … -/ simp [ev,sq]
lemma qf_index {α:ℝ} (ha:0<α) {v:Fn} (hv:Weight v) {k} (h:IndexLE Test (fun f=>qf α v f f) k) : IndexLE Trial (fun f=>qf α v f f) k := by
  have W : Weight fun x=>α⁻¹*v x := by fun_prop
  have e : ∀f,Trial f→(0≤qf α v f f↔0≤form₁ (fun x=>α⁻¹*v x) f f) := fun f hf=>by
    --> f : Space → ℝ;  hf : Trial f  ⊢ 0 ≤ qf α v f f ↔ 0 ≤ form₁ (fun x => α⁻¹ * v x) f f
    rw [←mul_nonneg_iff_of_pos_left (b:=form₁ _ _ _) ha,qf_self _ _ hf,form₁_self W hf]
    --> ⊢ 0 ≤ α * ((∫ (x : Space), gradSq f x) / 2) + ev v f ↔ 0 ≤ α * ((∫ (x : Space), gradSq f x) / 2 + ∫ (x : Space), α⁻¹ * v x * f x ^ 2)
    simp [mul_assoc,integral_const_mul,mul_add,ha.ne',ev]
  refine IndexLE.mono (fewBelow_trial (ρ:=0) W (h.mono fun f hf=>⟨hf,?_⟩)) fun f hf=>⟨hf,?_⟩
  --> f : Space → ℝ;  hf : Test f
  --> ⊢ 0 ≤ qf α v f f → 0 ≤ form₁ (fun x => α⁻¹ * v x) f f - 0 * ∫ (x : Space), f x ^ 2
  · simp [e f (by fun_prop)]
  --> f : Space → ℝ;  hf : Trial f
  --> ⊢ 0 ≤ form₁ (fun x => α⁻¹ * v x) f f - 0 * ∫ (x : Space), f x ^ 2 → 0 ≤ qf α v f f
  · simp [e f hf]
lemma ev_le {v w f:Fn} (hv:Weight v) (hw:Weight w) (hf:Trial f) (h:∀x,0<‖x-cen 0‖→0<‖x-cen 1.4‖→0<‖x-cen 0.127‖→v x≤w x) : ev v f≤ev w f := by
  refine integral_mono_ae (by fun_prop) (by fun_prop) ?_
  --> ⊢ (fun x => v x * f x ^ 2) ≤ᵐ[volume] fun x => w x * f x ^ 2
  have A : ∀c:Space,∀ᵐ x:Space,0<‖x-c‖ := fun c=>by simp [ae_iff,sub_eq_zero]
  filter_upwards [A (cen 0),A (cen 1.4),A (cen 0.127)] with x a b c
  --> x : Space;  a : 0 < ‖x - cen 0‖;  b : 0 < ‖x - cen 1.4‖;  c : 0 < ‖x - cen 0.127‖
  --> ⊢ v x * f x ^ 2 ≤ w x * f x ^ 2
  exact mul_le_mul_of_nonneg_right (h x a b c) (sq_nonneg _)
lemma ev_add {v w f:Fn} (hf:Trial f) (hv:Weight v) (hw:Weight w) : ev (fun x=>v x+w x) f=ev v f+ev w f := by
  simp only [ev,add_mul]; exact integral_add (by fun_prop) (by fun_prop)
lemma ev_mul (c:ℝ) (v f:Fn) : ev (fun x=>c*v x) f=c*ev v f := by simp only [ev,mul_assoc,integral_const_mul]
lemma ev_c (c:ℝ) (f:Fn) : ev (fun _=>c) f=c*∫ x,f x^2 := integral_const_mul _ _
lemma cells (J m:ℕ) (c a g:ℕ→ℝ) (y z:ℝ) (ha:∀j,0≤a j) (hy:0<y∨y=0∧0≤z) (h0:g 0=0) (hm:g (m+1)=0) (hg:∀i,0≤g i) {x:ℝ} (hx:0<x) :
    ∃i< m+1,g i≤x∧(g i<g (i+1)→x≤g (i+1))∧
    (let P := fun k=>(∑ j∈range J,qm_below_gaussian (if a j=0 then 0 else c j) (a j) 5 (g i) (g (i+1)) k)+qm_below_poles y z 5 (g i) (g (i+1)) k
     P 0+(∑ k∈range 5,min 0 (P (k+1)))+∑ j∈range J,if a j=0 then c j else 0)≤(∑ j∈range J,c j*exp (-a j*x^2))+(y/x^2+z/x) := by
  obtain ⟨i,hi,h1,h2⟩ : ∃i< m+1,g i≤x∧(g i<g (i+1)→x≤g (i+1)) := by
    by_contra! H
    --> H : ∀ i < m + 1, g i ≤ x → g i < g (i + 1) ∧ g (i + 1) < x  ⊢ False
    have : ∀i,i< m+1→ g i≤x := by
      intro i; induction i with
      --> ⊢ 0 < m + 1 → g 0 ≤ x
      | zero => intro _; /-> a✝ : 0 < m + 1 -/ linarith
      --> i : ℕ;  ih : i < m + 1 → g i ≤ x  ⊢ i + 1 < m + 1 → g (i + 1) ≤ x
      | succ i ih => intro h; /-> h : i + 1 < m + 1 -/ exact (H i (by omega) (ih (by omega))).2.le
    linarith [(H m (by omega) (this m (by omega))).1,hg m]
  refine ⟨i,hi,h1,h2,?_⟩
  --> ⊢ (let P := fun k => ∑ j ∈ range J, qm_below_gaussian (if a j = 0 then 0 else c j) (a j) 5 (g i) (g (i + 1)) k + qm_below_poles y z 5 (g i) (g (i + 1)) k; P 0 + ∑ k ∈ range 5, min 0 (P (k + 1)) + ∑ j ∈ range J, if a j = 0 then c j else 0) ≤ ∑ j ∈ range J, c j * rexp (-a j * x ^ 2) + (y / x ^ 2 + z / x)
  have := ((Minorant.sum (J:=J) fun j _=>minorant_gaussian (r₀:=0) (n:=5) (if a j=0 then 0 else c j) (ha j)).add (minorant_poles y z hy)).le_on_cell le_rfl (hg i) hx h1 h2
  --> this : ∑ j ∈ range J, qm_below_gaussian (if a j = 0 then 0 else c j) (a j) 5 (g i) (g (i + 1)) 0 + qm_below_poles y z 5 (g i) (g (i + 1)) 0 + ∑ k ∈ range 5, min 0 (∑ j ∈ range J, qm_below_gaussian (if a j = 0 then 0 else c j) (a j) 5 (g i) (g (i + 1)) (k + 1) + qm_below_poles y z 5 (g i) (g (i + 1)) (k + 1)) ≤ ∑ j ∈ range J, (if a j = 0 then 0 else c j) * rexp (-a j * x ^ 2) + (y / x ^ 2 + z / x)
  have e : ∑ j∈range J,c j*exp (-a j*x^2)=(∑ j∈range J,(if a j=0 then 0 else c j)*exp (-a j*x^2))+∑ j∈range J,if a j=0 then c j else 0 := by
    rw [←sum_add_distrib]; sc j hj; /-> j : ℕ;  hh✝ : j ∈ range J;  hj : j < J  ⊢ c j * rexp (-a j * x ^ 2) = (if a j = 0 then 0 else c j) * rexp (-a j * x ^ 2) + if a j = 0 then c j else 0 -/ split_ifs with h <;> simp [h]
  dsimp only at this ⊢; /-> ⊢ (∑ j ∈ range J, qm_below_gaussian (if a j = 0 then 0 else c j) (a j) 5 (g i) (g (i + 1)) 0 + qm_below_poles y z 5 (g i) (g (i + 1)) 0 + ∑ k ∈ range 5, min 0 (∑ j ∈ range J, qm_below_gaussian (if a j = 0 then 0 else c j) (a j) 5 (g i) (g (i + 1)) (k + 1) + qm_below_poles y z 5 (g i) (g (i + 1)) (k + 1)) + …) ≤ … -/ linarith
lemma hyd_index {Z:ℝ} (hZ:0<Z) (n) : IndexLE Test (fun f=>form₁ (fun x=>-Z/‖x-cen 0‖) f f-bohrLevel Z n*∫ x,f x^2) (∑ l∈range n,(2*l+1)*(n-l)) := by
  refine IndexLE.of_conditions (isL2Form_form₁ (v := fun _=>0) (by fun_prop)).test.1.1 (hydrogenShells n) (fun q f=>∫ x,hydrogenState Z q (x-cen 0)*f x) (fun q hq=>linearOn_overlap fun f hf=>hf.integrable_mul ((trial_hydrogenState hZ hq).continuous.comp (by fun_prop))) ?_ fun f hf h=>?_
  --> ⊢ #(hydrogenShells n) ≤ ∑ l ∈ range n, (2 * l + 1) * (n - l)
  · have := sum_hydrogenShells n fun _=>1
    --> this : ∑ q ∈ hydrogenShells n, 1 = ∑ l ∈ range n, ∑ k ∈ range (2 * l + 1), ∑ j ∈ range (n - l), 1
    simp only [sum_const,card_range,nsmul_eq_mul,mul_one] at this
    --> this : ↑(#(hydrogenShells n)) = ∑ x ∈ range n, ↑(2 * x + 1) * ↑(n - x)
    exact_mod_cast this.le
  --> f : Space → ℝ;  hf : Test f
  --> h : ∀ a ∈ hydrogenShells n, ∫ (x : Space), hydrogenState Z a (x - cen 0) * f x = 0
  --> ⊢ 0 ≤ form₁ (fun x => -Z / ‖x - cen 0‖) f f - bohrLevel Z n * ∫ (x : Space), f x ^ 2
  · have := hydrogen_shells hZ (cen 0) n hf
    --> this : (bohrLevel Z n * ∫ (x : Space), f x ^ 2) - ∑ q ∈ hydrogenShells n, (bohrLevel Z n - bohrLevel Z (q.2.2 + q.1)) * (∫ (x : Space), hydrogenState Z q (x - cen 0) * f x) ^ 2 ≤ form₁ (fun x => -Z / ‖x - cen 0‖) f f
    rw [sum_eq_zero fun q hq=>by simp [h q hq]] at this; /-> this : (bohrLevel Z n * ∫ (x : Space), f x ^ 2) - 0 ≤ form₁ (fun x => -Z / ‖x - cen 0‖) f f -/ linarith
def vnuc (x:Space) : ℝ := -10*(1/‖x-cen 0‖)+ -1*(1/‖x-cen 1.4‖)
@[fun_prop] lemma vnuc_w : Weight vnuc := by unfold vnuc; /-> ⊢ Weight fun x => -10 * (1 / ‖x - cen 0‖) + -1 * (1 / ‖x - cen 1.4‖) -/ fun_prop
end

set_option maxHeartbeats 2000000 in
lemma momx (a b:ℝ) (n:ℕ) {k:ℕ} (h:k<17) : (1/(2*a))^n*Numerics.mom k (1/(2*a)) (b/a)=∑ j∈Finset.range (k/2+1),(k.factorial:ℝ)/(j.factorial*(k-2*j).factorial*4^j*2^n)*(b^(k-2*j)/a^(n+j+(k-2*j))) := by
  have z (k h u a b) : Numerics.mtl 0 k h u a b=b := by rw [Numerics.mtl]; /-> ⊢ (if 0 = 0 then b else mtl (0 - 1) (k + 1) h u b (u * b + ↑k * h * a)) = b -/ simp
  have s (r k h u a b) : Numerics.mtl (r+1) k h u a b=Numerics.mtl r (k+1) h u b (u*b+k*h*a) := by rw [Numerics.mtl]; /-> ⊢ (if r + 1 = 0 then b else mtl (r + 1 - 1) (k + 1) h u b (u * b + ↑k * h * a)) = … -/ simp
  rw [div_pow,one_pow,mul_pow]; generalize (2:ℝ)^n=c
  --> c : ℝ
  --> ⊢ 1 / (c * a ^ n) * mom k (1 / (2 * a)) (b / a) = ∑ j ∈ range (k / 2 + 1), ↑k.factorial / (… * c) * …
  interval_cases k <;> simp only [Numerics.mom,s,z] <;> norm_num [Finset.sum_range_succ,Nat.factorial] <;> ring
end

-- Module Pq
section
open QM Finset Numerics Real QM.SpinOrbitals
noncomputable section
macro "sd" i:ident h:ident : tactic => `(tactic| (refine Finset.sum_congr rfl fun $i $h=>?_; try beta_reduce))
def S4 (n:ℕ) (F:ℕ→ℕ→ℕ→ℕ→ℝ) := ∑ a∈range n,∑ b∈range n,∑ c∈range n,∑ d∈range n,F a b c d
def tr2 (n:ℕ) (A B:ℕ→ℕ→ℝ) := ∑ a∈range n,∑ b∈range n,A a b*B a b
lemma S4a (n F) : S4 n (fun a b c d=>F b a c d)=S4 n F := sum_comm
lemma S4b (n F) : S4 n (fun a b c d=>F a c b d)=S4 n F := sum_congr rfl fun _ _=>sum_comm
lemma S4c (n F) : S4 n (fun a b c d=>F a b d c)=S4 n F := sum_congr rfl fun _ _=>sum_congr rfl fun _ _=>sum_comm
lemma S4p (n F G) : S4 n (fun a b c d=>F a b c d+G a b c d)=S4 n F+S4 n G := by simp only [S4,sum_add_distrib]
def sy1 (F:ℕ→ℕ→ℕ→ℕ→ℝ) := fun a b c d=>F a b c d+F b a c d
def sy2 (F:ℕ→ℕ→ℕ→ℕ→ℝ) := fun a b c d=>F a b c d+F a c b d+F b c a d
def sy3 (F:ℕ→ℕ→ℕ→ℕ→ℝ) := fun a b c d=>F a b c d+F a b d c+F a c d b+F b c d a
lemma S4e {n F G} (h:sy3 (sy2 (sy1 F))=sy3 (sy2 (sy1 G))) : S4 n F=S4 n G := by
  have a : ∀F,S4 n (sy1 F)=2*S4 n F := fun F=>by unfold sy1; rw [S4p,S4a n F]; /-> h : sy3 (sy2 (sy1 F✝)) = sy3 (sy2 (sy1 G))  ⊢ S4 n F + S4 n F = 2 * S4 n F -/ ring
  have k : ∀F,S4 n (fun a b c d=>F b c a d)=S4 n F := fun F=>(S4a n _).trans (S4b n F)
  have l : ∀F,S4 n (fun a b c d=>F a c d b)=S4 n F := fun F=>(S4b n _).trans (S4c n F)
  have m : ∀F,S4 n (fun a b c d=>F b c d a)=S4 n F := fun F=>(S4a n _).trans (l F)
  have b : ∀F,S4 n (sy2 F)=3*S4 n F := fun F=>by unfold sy2; rw [S4p,S4p,S4b n F,k F]; /-> h : sy3 (sy2 (sy1 F✝)) = sy3 (sy2 (sy1 G))  ⊢ S4 n F + S4 n F + S4 n F = 3 * S4 n F -/ ring
  have c : ∀F,S4 n (sy3 F)=4*S4 n F := fun F=>by unfold sy3; rw [S4p,S4p,S4p,S4c n F,l F,m F]; /-> h : sy3 (sy2 (sy1 F✝)) = sy3 (sy2 (sy1 G))  ⊢ S4 n F + S4 n F + S4 n F + S4 n F = 4 * S4 n F -/ ring
  have := congrArg (S4 n) h
  --> this : S4 n (sy3 (sy2 (sy1 F))) = S4 n (sy3 (sy2 (sy1 G)))
  simp only [a,b,c] at this; /-> this : 4 * (3 * (2 * S4 n F)) = 4 * (3 * (2 * S4 n G)) -/ linarith
lemma srm (k n:ℕ) (f:ℕ→ℝ) : ∑ p∈range (k*n),f p=∑ a∈range k,∑ b∈range n,f (a*n+b) := by
  induction k with
  | zero => simp
  | succ k h => rw [Nat.succ_mul,sum_range_add,h,sum_range_succ]
lemma dvm {n b:ℕ} (h:b∈range n) (a) : (a*n+b)/n=a ∧ (a*n+b)%n=b := by
  rw [mem_range] at h
  exact (Nat.div_mod_unique (by omega)).2 ⟨by ring,h⟩
lemma dvl {n p:ℕ} (h:p<n*n) : p/n<n ∧ p%n<n := ⟨Nat.div_lt_of_lt_mul h,Nat.mod_lt _ (Nat.pos_of_ne_zero (by rintro rfl; simp at h))⟩
lemma S4g {n S} (h:psd (n*n) S) (v:ℕ→ℕ→Fock) : 0≤S4 n fun a b c d=>S (a*n+b) (c*n+d)*inner ℝ (v a b) (v c d) := by
  refine (psd_trace h (Fock.psd_inner _ fun p=>v (p/n) (p%n)) fun _ _ _ _=>real_inner_comm _ _).trans_eq ?_
  simp only [srm,S4]; sd a ha; sd b hb; sd c hc; sd d hd; simp only [dvm hb,dvm hd]
def Baz (n:ℕ) (R W:ℕ→ℕ→ℝ) := ∀y,∃c,quad n W y≤2*∑ i∈range n,c i*y i-quad n R c
lemma baz1 {n R W} {e:ℝ} (he:0<e) (h:psd n fun i j=>R i j-(∑ k∈range n,R k i*∑ l∈range n,W k l*R l j)-if i=j then e else 0) : Baz n R W := by
  let r : Matrix (Fin n) (Fin n) ℝ := Matrix.of fun i j=>R i j
  let w : Matrix (Fin n) (Fin n) ℝ := Matrix.of fun i j=>W i j
  let X := fun (c:Fin n→ℝ) (i:ℕ)=>if h:i<n then c ⟨i,h⟩ else 0
  have q : ∀A c,quad n A c=(fun i:Fin n=>c i) ⬝ᵥ (Matrix.of fun i j:Fin n=>A i j).mulVec (fun i=>c i) := by
    intro A c; /-> A : ℕ → ℕ → ℝ;  c : ℕ → ℝ -/ simp [quad,sum_range,dotProduct,Matrix.mulVec,mul_sum,mul_assoc]
  have x : ∀c (i:Fin n),X c i=c i := by simp [X]
  have k : ∀c,0≤c ⬝ᵥ (r-r.transpose*(w*r)-e•1).mulVec c := fun c=>by
    --> c : Fin n → ℝ  ⊢ 0 ≤ c ⬝ᵥ (r - r.transpose * (w * r) - e • 1).mulVec c
    have : 0≤quad n _ (X c) := h (X c)
    --> this : 0 ≤ quad n (fun i j => R i j - ∑ k ∈ range n, R k i * ∑ l ∈ range n, W k l * R l j - if i = j then e else 0) (X c)
    rw [q] at this; simp only [x] at this
    --> this : 0 ≤ (fun i => c i) ⬝ᵥ (Matrix.of fun i j => R ↑i ↑j - ∑ k ∈ range n, R k ↑i * ∑ l ∈ range n, W k l * R l ↑j - if ↑i = ↑j then e else 0).mulVec fun i => c i
    convert this using 3; ext i j; /-> i j : Fin n  ⊢ (r - r.transpose * (w * r) - e • 1) i j = Matrix.of (fun i j => R ↑i ↑j - ∑ k ∈ range n, R k ↑i * ∑ l ∈ range n, W k l * R l ↑j - if ↑i = ↑j then e else 0) i j -/ simp [r,w,Matrix.mul_apply,sum_range,Matrix.one_apply,Fin.ext_iff]
  simp only [Matrix.sub_mulVec,dotProduct_sub,←Matrix.mulVec_mulVec,Matrix.dotProduct_mulVec _ r.transpose,Matrix.vecMul_transpose,Matrix.smul_mulVec,Matrix.one_mulVec,dotProduct_smul,smul_eq_mul] at k
  --> k : ∀ (c : Fin n → ℝ), 0 ≤ c ⬝ᵥ r.mulVec c - r.mulVec c ⬝ᵥ w.mulVec (r.mulVec c) - e * c ⬝ᵥ c
  have p : ∀c:Fin n→ℝ,0≤c ⬝ᵥ c := fun c=>sum_nonneg fun _ _=>mul_self_nonneg _
  have inj : Function.Injective r.mulVecLin := (injective_iff_map_eq_zero _).2 fun c (hc:r.mulVec c=0)=>by
    --> c : Fin n → ℝ;  hc : r.mulVec c = 0  ⊢ c = 0
    have := k c; simp only [hc,dotProduct_zero,zero_dotProduct] at this
    --> this : 0 ≤ 0 - 0 - e * c ⬝ᵥ c
    exact dotProduct_self_eq_zero.1 (by nlinarith [p c])
  intro y
  --> y : ℕ → ℝ  ⊢ ∃ c, quad n W y ≤ 2 * ∑ i ∈ range n, c i * y i - quad n R c
  obtain ⟨c,hc:r.mulVec c=_⟩ := LinearMap.surjective_of_injective inj fun i=>y i
  --> c : Fin n → ℝ;  hc : r.mulVec c = fun i => y ↑i
  use X c; have := k c
  --> this : 0 ≤ c ⬝ᵥ r.mulVec c - r.mulVec c ⬝ᵥ w.mulVec (r.mulVec c) - e * c ⬝ᵥ c
  --> ⊢ quad n W y ≤ 2 * ∑ i ∈ range n, X c i * y i - quad n R (X c)
  simp only [q,sum_range,x]
  --> ⊢ ((fun i => y ↑i) ⬝ᵥ (Matrix.of fun i j => W ↑i ↑j).mulVec fun i => y ↑i) ≤ 2 * ∑ x, c x * y ↑x - (fun i => c i) ⬝ᵥ (Matrix.of fun i j => R ↑i ↑j).mulVec fun i => c i
  change _ ⬝ᵥ w.mulVec _≤2*(c ⬝ᵥ fun i=>y i)-c ⬝ᵥ r.mulVec c
  --> ⊢ ((fun i => y ↑i) ⬝ᵥ w.mulVec fun i => y ↑i) ≤ (2 * c ⬝ᵥ fun i => y ↑i) - c ⬝ᵥ r.mulVec c
  rw [hc] at this ⊢; /-> this : 0 ≤ ((c ⬝ᵥ fun i => y ↑i) - (fun i => y ↑i) ⬝ᵥ w.mulVec fun i => y ↑i) - e * c ⬝ᵥ c  ⊢ ((fun i => y ↑i) ⬝ᵥ w.mulVec fun i => y ↑i) ≤ (2 * c ⬝ᵥ fun i => y ↑i) - c ⬝ᵥ fun i => y ↑i -/ nlinarith [p c]
lemma baz2 {n R W} {cl ps nc:ℕ→ℕ} {en:ℕ→ℕ→ℕ} (e1:∀p∈range n,cl p<4 ∧ ps p<nc (cl p) ∧ en (cl p) (ps p)=p) (e2:∀c∈range 4,∀i∈range (nc c),en c i<n ∧ cl (en c i)=c ∧ ps (en c i)=i) (z:∀p∈range n,∀q∈range n,cl p=cl q ∨ R p q=0 ∧ W p q=0) (h:∀c∈range 4,Baz (nc c) (fun i j=>R (en c i) (en c j)) fun i j=>W (en c i) (en c j)) : Baz n R W := by
  have s : ∀f:ℕ→ℝ,∑ p∈range n,f p=∑ c∈range 4,∑ i∈range (nc c),f (en c i) := fun f=>by
    --> f : ℕ → ℝ  ⊢ ∑ p ∈ range n, f p = ∑ c ∈ range 4, ∑ i ∈ range (nc c), f (en c i)
    rw [sum_sigma']; apply sum_nbij' (fun p=>⟨cl p,ps p⟩) (fun x=>en x.1 x.2)
    --> ⊢ ∀ a ∈ range n, ⟨cl a, ps a⟩ ∈ (range 4).sigma fun c => range (nc c)
    · intro p h; /-> p : ℕ;  h : p ∈ range n  ⊢ ⟨cl p, ps p⟩ ∈ (range 4).sigma fun c => range (nc c) -/ simp [e1 p h]
    --> ⊢ ∀ a ∈ (range 4).sigma fun c => range (nc c), en a.fst a.snd ∈ range n
    · intro p h; rw [mem_sigma] at h; /-> p : (_ : ℕ) × ℕ;  h : p.fst ∈ range 4 ∧ p.snd ∈ range (nc p.fst)  ⊢ en p.fst p.snd ∈ range n -/ simp [e2 _ h.1 _ h.2]
    --> ⊢ ∀ a ∈ range n, en ⟨cl a, ps a⟩.fst ⟨cl a, ps a⟩.snd = a
    · intro p h; /-> p : ℕ;  h : p ∈ range n  ⊢ en ⟨cl p, ps p⟩.fst ⟨cl p, ps p⟩.snd = p -/ simp [e1 p h]
    --> ⊢ ∀ a ∈ (range 4).sigma fun c => range (nc c), ⟨cl (en a.fst a.snd), ps (en a.fst a.snd)⟩ = a
    · intro p h; rw [mem_sigma] at h; /-> p : (_ : ℕ) × ℕ;  h : p.fst ∈ range 4 ∧ p.snd ∈ range (nc p.fst)  ⊢ ⟨cl (en p.fst p.snd), ps (en p.fst p.snd)⟩ = p -/ simp [e2 _ h.1 _ h.2]
    --> ⊢ ∀ a ∈ range n, f a = f (en ⟨cl a, ps a⟩.fst ⟨cl a, ps a⟩.snd)
    · intro p h; /-> p : ℕ;  h : p ∈ range n  ⊢ f p = f (en ⟨cl p, ps p⟩.fst ⟨cl p, ps p⟩.snd) -/ simp [e1 p h]
  have q : ∀A x,(∀p∈range n,∀q∈range n,cl p=cl q ∨ A p q=0)→quad n A x=∑ c∈range 4,quad (nc c) (fun i j=>A (en c i) (en c j)) fun i=>x (en c i) := by
    intro A x z; unfold quad; rw [s]; sd c hc; sd i hi; rw [s]
    --> A : ℕ → ℕ → ℝ;  x : ℕ → ℝ;  z : ∀ p ∈ range n, ∀ q ∈ range n, cl p = cl q ∨ A p q = 0;  c : ℕ
    --> hc : c ∈ range 4;  i : ℕ;  hi : i ∈ range (nc c)
    --> ⊢ ∑ c_1 ∈ range 4, ∑ i_1 ∈ range (nc c_1), x (en c i) * A (en c i) (en c_1 i_1) * x (en c_1 i_1) = ∑ j ∈ range (nc c), x (en c i) * A (en c i) (en c j) * x (en c j)
    refine sum_eq_single_of_mem c hc fun d hd ne=>sum_eq_zero fun j hj=>?_
    --> d : ℕ;  hd : d ∈ range 4;  ne : d ≠ c;  j : ℕ;  hj : j ∈ range (nc d)
    --> ⊢ x (en c i) * A (en c i) (en d j) * x (en d j) = 0
    have := z _ (mem_range.2 (e2 c hc i hi).1) _ (mem_range.2 (e2 d hd j hj).1)
    --> this : cl (en c i) = cl (en d j) ∨ A (en c i) (en d j) = 0
    simp [e2 c hc i hi,e2 d hd j hj,ne.symm] at this; /-> this : A (en c i) (en d j) = 0 -/ simp [this]
  intro y
  --> y : ℕ → ℝ  ⊢ ∃ c, quad n W y ≤ 2 * ∑ i ∈ range n, c i * y i - quad n R c
  choose! x hx using fun c hc=>h c hc fun i=>y (en c i)
  --> x : ℕ → ℕ → ℝ
  --> hx : ∀ c ∈ range 4, (quad (nc c) (fun i j => W (en c i) (en c j)) fun i => y (en c i)) ≤ 2 * ∑ i ∈ range (nc c), x c i * y (en c i) - quad (nc c) (fun i j => R (en c i) (en c j)) (x c)
  use fun p=>x (cl p) (ps p)
  --> ⊢ quad n W y ≤ 2 * ∑ i ∈ range n, (fun p => x (cl p) (ps p)) i * y i - quad n R fun p => x (cl p) (ps p)
  rw [q W _ fun p a q b=>(z p a q b).imp_right (·.2),q R _ fun p a q b=>(z p a q b).imp_right (·.1),s,mul_sum,←sum_sub_distrib]
  --> ⊢ (∑ c ∈ range 4, quad (nc c) (fun i j => W (en c i) (en c j)) fun i => y (en c i)) ≤ ∑ x_1 ∈ range 4, (2 * ∑ i ∈ range (nc x_1), (fun p => x (cl p) (ps p)) (en x_1 i) * y (en x_1 i) - quad (nc x_1) (fun i j => R (en x_1 i) (en x_1 j)) fun i => x (cl (en x_1 i)) (ps (en x_1 i)))
  refine sum_le_sum fun c hc=>(hx c hc).trans_eq ?_
  --> c : ℕ;  hc : c ∈ range 4
  --> ⊢ 2 * ∑ i ∈ range (nc c), x c i * y (en c i) - quad (nc c) (fun i j => R (en c i) (en c j)) (x c) = 2 * ∑ i ∈ range (nc c), (fun p => x (cl p) (ps p)) (en c i) * y (en c i) - quad (nc c) (fun i j => R (en c i) (en c j)) fun i => x (cl (en c i)) (ps (en c i))
  congr 1
  --> ⊢ 2 * ∑ i ∈ range (nc c), x c i * y (en c i) = 2 * ∑ i ∈ range (nc c), (fun p => x (cl p) (ps p)) (en c i) * y (en c i)
  · congr 1; sd i hi; /-> i : ℕ;  hi : i ∈ range (nc c)  ⊢ x c i * y (en c i) = x (cl (en c i)) (ps (en c i)) * y (en c i) -/ simp only [e2 c hc i hi]
  --> ⊢ quad (nc c) (fun i j => R (en c i) (en c j)) (x c) = quad (nc c) (fun i j => R (en c i) (en c j)) fun i => x (cl (en c i)) (ps (en c i))
  unfold quad; sd i hi; sd j hj; /-> i : ℕ;  hi : i ∈ range (nc c);  j : ℕ;  hj : j ∈ range (nc c)  ⊢ x c i * R (en c i) (en c j) * x c j = x (cl (en c i)) (ps (en c i)) * R (en c i) (en c j) * x (cl (en c j)) (ps (en c j)) -/ simp only [e2 c hc i hi,e2 c hc j hj]
def md (s a:ℕ) := 2*a+s
lemma md2 (a) : md 0 a%2=0 ∧ md 1 a%2=1 := by unfold md; omega
lemma mdd (a) : md 0 a/2=a ∧ md 1 a/2=a := by unfold md; omega
lemma mdδ (a b) : δ (md 0 a) (md 0 b)=δ a b ∧ δ (md 1 a) (md 1 b)=δ a b ∧ δ (md 0 a) (md 1 b)=0 ∧ δ (md 1 a) (md 0 b)=0 := by
  simp [δ,md]; omega
section
variable {ct:ℕ→ℕ} (m:SpinOrbitals (·%2) ct)
def dg1 (a c:ℕ) := ∑ s∈range 2,m.γ (md s a) (md s c)
def dg2 (a b c d:ℕ) := ∑ s∈range 2,∑ t∈range 2,m.Γ (md s a) (md t b) (md s c) (md t d)
lemma sr2 (f:ℕ→ℝ) : ∑ s∈range 2,f s=f 0+f 1 := by simp [sum_range_succ]
lemma dg1c (a c) : dg1 m a c=dg1 m c a := sum_congr rfl fun _ _=>m.γ_comm _ _
lemma dg2c (a b c d) : dg2 m a b c d=dg2 m b a d c := by
  unfold dg2; rw [sum_comm]; sd s hs; sd t ht; /-> s : ℕ;  hs : s ∈ range 2;  t : ℕ;  ht : t ∈ range 2  ⊢ m.Γ (md t a) (md s b) (md t c) (md s d) = m.Γ (md s b) (md t a) (md s d) (md t c) -/ rw [Γ_swap_left,Γ_swap_right,neg_neg]
lemma pqg {n} {S:ℕ→ℕ→ℕ→ℕ→ℕ→ℝ} (h:∀o<3,∀v:ℕ→ℕ→Fock,0≤S4 n fun a b c d=>S o a b c d*inner ℝ (v a b) (v c d)) :
  0≤S4 n (fun a b c d=>(S 0 a c d b-S 1 a c d b-2*S 1 a d c b+S 2 c d a b)*dg2 m a b c d)+tr2 n (fun a c=>∑ b∈range n,(S 0 a b c b+3*S 1 a b c b-2*S 2 b c b a-2*S 2 c b a b+S 2 b c a b+S 2 c b b a)) (dg1 m)+∑ a∈range n,∑ b∈range n,(4*S 2 a b a b-2*S 2 a b b a) := by
  let v := fun s t a b=>m.c (md t b) (m.a (md s a) m.Ψ)
  have q := fun s t=>h 2 (by simp) fun a b=>m.c (md s a) (m.c (md t b) m.Ψ)
  --> q : ∀ (s t : ℕ), 0 ≤ S4 n fun a b c d => S 2 a b c d * inner ℝ ((m.c (md s a)) ((m.c (md t b)) m.Ψ)) ((m.c (md s c)) ((m.c (md t d)) m.Ψ))
  have t := add_nonneg (h 1 (by simp) (v 0 1)) (h 1 (by simp) (v 1 0))
  --> t : 0 ≤ (S4 n fun a b c d => S 1 a b c d * inner ℝ (v 0 1 a b) (v 0 1 c d)) + S4 n fun a b c d => S 1 a b c d * inner ℝ (v 1 0 a b) (v 1 0 c d)
  have k := add_nonneg (add_nonneg (add_nonneg (q 0 0) (q 0 1)) (add_nonneg (q 1 0) (q 1 1))) (add_nonneg (add_nonneg t t) (add_nonneg (h 0 (by simp) fun a b=>v 0 0 a b+v 1 1 a b) (h 1 (by simp) fun a b=>v 0 0 a b-v 1 1 a b)))
  refine k.trans_eq ?_
  trans S4 n fun a b c d=>S 0 a b c d*(δ b d*dg1 m a c+dg2 m a d b c)+S 1 a b c d*(3*δ b d*dg1 m a c-dg2 m a d b c-2*dg2 m a d c b)+S 2 a b c d*(4*δ a c*δ b d-2*δ a d*δ b c-2*δ a c*dg1 m d b-2*δ b d*dg1 m c a+δ a d*dg1 m c b+δ b c*dg1 m d a+dg2 m c d a b)
  · simp only [←S4p]; congr 1; ext a b c d
    --> a b c d : ℕ  ⊢ (long)
    simp only [v,inner_add_left,inner_add_right,inner_sub_left,inner_sub_right,m.Q,m.G,mdδ,dg1,dg2,sr2,fun p q s t=>m.Γ_swap_right p q (md s b) (md t c)]; ring
  --> ⊢ (S4 n fun a b c d => S 0 a b c d * (δ b d * dg1 m a c + dg2 m a d b c) + S 1 a b c d * (3 * δ b d * dg1 m a c - dg2 m a d b c - 2 * dg2 m a d c b) + S 2 a b c d * (4 * δ a c * δ b d - 2 * δ a d * δ b c - 2 * δ a c * dg1 m d b - 2 * δ b d * dg1 m c a + δ a d * dg1 m c b + δ b c * dg1 m d a + dg2 m c d a b)) = …
  trans S4 n (fun a b c d=>(S 0 a c d b-S 1 a c d b-2*S 1 a d c b+S 2 c d a b)*dg2 m a b c d)+S4 n (fun a c b d=>δ b d*((S 0 a b c d+3*S 1 a b c d-2*S 2 b c d a-2*S 2 c b a d+S 2 b c a d+S 2 c b d a)*dg1 m a c))+S4 n (fun a c b d=>δ b d*(δ a c*(4*S 2 a b c d-2*S 2 a b d c)))
  --> ⊢ … = (… + S4 n fun a c b d => δ b d * ((S 0 a b c d + 3 * S 1 a b c d - 2 * S 2 b c d a - 2 * S 2 c b a d + S 2 b c a d + S 2 c b d a) * dg1 m a c)) + S4 n fun a c b d => δ b d * (δ a c * (4 * S 2 a b c d - 2 * S 2 a b d c))
  · simp only [←S4p]; apply S4e; ext a b c d
    --> a b c d : ℕ
    --> ⊢ sy3 (sy2 (sy1 …)) a b c d = sy3 (sy2 (sy1 fun a b c d => … + δ c d * ((S 0 a c b d + 3 * S 1 a c b d - 2 * S 2 c b d a - 2 * S 2 b c a d + S 2 c b a d + S 2 b c d a) * dg1 m a b) + δ c d * (δ a b * (4 * S 2 a c b d - 2 * S 2 a c d b)))) a b c d
    simp only [sy1,sy2,sy3,δ_comm,dg1c m]; ring
  --> ⊢ ((… + S4 n fun a c b d => δ b d * ((S 0 a b c d + 3 * S 1 a b c d - 2 * S 2 b c d a - 2 * S 2 c b a d + S 2 b c a d + S 2 c b d a) * dg1 m a c)) + S4 n fun a c b d => δ b d * (δ a c * (4 * S 2 a b c d - 2 * S 2 a b d c))) = (S4 n fun a b c d => (S 0 a c d b - S 1 a c d b - 2 * S 1 a d c b + S 2 c d a b) * dg2 m a b c d) + … + …
  congr 1
  · congr 1; unfold S4 tr2; sd a ha; sd c hc; rw [sum_mul]; sd b hb; /-> a : ℕ;  ha : a ∈ range n;  c : ℕ;  hc : c ∈ range n;  b : ℕ;  hb : b ∈ range n  ⊢ ∑ d ∈ range n, … = … * dg1 m a c -/ simp [δ,mem_range.1 hb]
  --> ⊢ (S4 n fun a c b d => δ b d * (δ a c * (4 * S 2 a b c d - 2 * S 2 a b d c))) = ∑ a ∈ range n, ∑ b ∈ range n, (4 * S 2 a b a b - 2 * S 2 a b b a)
  unfold S4; sd a ha; rw [sum_comm]; sd b hb; /-> a : ℕ;  ha : a ∈ range n;  b : ℕ;  hb : b ∈ range n  ⊢ ∑ x ∈ range n, ∑ d ∈ range n, δ b d * (δ a x * (4 * S 2 a b x d - 2 * S 2 a b d x)) = 4 * S 2 a b a b - 2 * S 2 a b b a -/ simp [δ,mem_range.1 hb,mem_range.1 ha]
lemma gpos {n A} (h:psd n A) : 0≤tr2 n A (dg1 m) := by
  have := fun s=>psd_trace h (Fock.psd_inner _ fun a=>m.a (md s a) m.Ψ) fun _ _ _ _=>real_inner_comm _ _
  --> this : ∀ (s : ℕ), 0 ≤ ∑ i ∈ range n, ∑ j ∈ range n, A i j * inner ℝ ((m.a (md s i)) m.Ψ) ((m.a (md s j)) m.Ψ)
  simp only [tr2,dg1,sr2,mul_add,sum_add_distrib]; /-> ⊢ 0 ≤ ∑ x ∈ range n, ∑ x_1 ∈ range n, A x x_1 * m.γ (md 0 x) (md 0 x_1) + ∑ x ∈ range n, ∑ x_1 ∈ range n, A x x_1 * m.γ (md 1 x) (md 1 x_1) -/ exact add_nonneg (this 0) (this 1)
lemma gle {n A} (h:psd n A) : tr2 n A (dg1 m)≤2*∑ a∈range n,A a a := by
  have := fun s=>psd_trace h (Fock.psd_inner _ fun a=>m.c (md s a) m.Ψ) fun _ _ _ _=>real_inner_comm _ _
  --> this : ∀ (s : ℕ), 0 ≤ ∑ i ∈ range n, ∑ j ∈ range n, A i j * inner ℝ ((m.c (md s i)) m.Ψ) ((m.c (md s j)) m.Ψ)
  have e : ∀p q,inner ℝ (m.a q m.Ψ) (m.a p m.Ψ)=m.γ p q := fun _ _=>real_inner_comm _ _
  have k := add_nonneg (this 0) (this 1)
  --> k : 0 ≤ ∑ i ∈ range n, ∑ j ∈ range n, A i j * inner ℝ ((m.c (md 0 i)) m.Ψ) ((m.c (md 0 j)) m.Ψ) + ∑ i ∈ range n, ∑ j ∈ range n, A i j * inner ℝ ((m.c (md 1 i)) m.Ψ) ((m.c (md 1 j)) m.Ψ)
  have d : ∑ a∈range n,∑ b∈range n,A a b*δ a b=∑ a∈range n,A a a := by sd a ha; /-> a : ℕ;  ha : a ∈ range n  ⊢ ∑ b ∈ range n, A a b * δ a b = A a a -/ simp [δ,mem_range.1 ha]
  simp only [m.inner_c,mdδ,m.normal,e,mul_one,mul_sub,sum_sub_distrib,d] at k
  --> k : 0 ≤ ∑ a ∈ range n, A a a - ∑ x ∈ range n, ∑ x_1 ∈ range n, A x x_1 * m.γ (md 0 x) (md 0 x_1) + (∑ a ∈ range n, A a a - ∑ x ∈ range n, ∑ x_1 ∈ range n, A x x_1 * m.γ (md 1 x) (md 1 x_1))
  simp only [tr2,dg1,sr2,mul_add,sum_add_distrib]; /-> ⊢ ∑ x ∈ range n, ∑ x_1 ∈ range n, A x x_1 * m.γ (md 0 x) (md 0 x_1) + ∑ x ∈ range n, ∑ x_1 ∈ range n, A x x_1 * m.γ (md 1 x) (md 1 x_1) ≤ 2 * ∑ a ∈ range n, A a a -/ linarith
lemma gcon {n A} (h:psd n A) : S4 n (fun a b c d=>(if b=d then A a c else 0)*dg2 m a b c d)≤((ct 0:ℝ)+ct 1-1)*tr2 n A (dg1 m) := by
  have k : ∀s<2,∀t<2,0≤tr2 n A fun a c=>(ct t-δ s t)*m.γ (md s a) (md s c)-∑ b∈range n,m.Γ (md s a) (md t b) (md s c) (md t b) := by
    intro s hs t ht
    --> s : ℕ;  hs : s < 2;  t : ℕ;  ht : t < 2
    have e : ∀s<2,∀a,md s a%2=s := by unfold md; /-> ⊢ ∀ s < 2, ∀ (a : ℕ), (2 * a + s) % 2 = s -/ omega
    have := m.psd_contraction t (I:=(range n).image (md t)) (by simp [e t ht]) n (md s)
    --> this : psd n fun i j => (↑(ct t) - δ (md s j % 2) t) * m.γ (md s i) (md s j) - ∑ r ∈ image (md t) (range n), m.Γ (md s i) r (md s j) r
    have i : Set.InjOn (md t) (range n) := fun a _ b _ h=>by unfold md at h; /-> a : ℕ;  x✝¹ : a ∈ ↑(range n);  b : ℕ;  x✝ : b ∈ ↑(range n);  h : 2 * a + t = 2 * b + t  ⊢ a = b -/ omega
    simp only [e s hs,sum_image i] at this
    --> this : psd n fun i j => (↑(ct t) - δ s t) * m.γ (md s i) (md s j) - ∑ x ∈ range n, m.Γ (md s i) (md t x) (md s j) (md t x)
    refine psd_trace h this fun a _ c _=>?_
    --> a : ℕ;  x✝¹ : a < n;  c : ℕ;  x✝ : c < n
    --> ⊢ … = (↑(ct t) - δ s t) * m.γ (md s c) (md s a) - ∑ b ∈ range n, m.Γ (md s c) (md t b) (md s a) (md t b)
    beta_reduce; rw [m.γ_comm]; congr 1; sd b hb; /-> b : ℕ;  hb : b ∈ range n  ⊢ m.Γ (md s a) (md t b) (md s c) (md t b) = m.Γ (md s c) (md t b) (md s a) (md t b) -/ apply Γ_comm
  have := add_nonneg (add_nonneg (k 0 (by simp) 0 (by simp)) (k 0 (by simp) 1 (by simp))) (add_nonneg (k 1 (by simp) 0 (by simp)) (k 1 (by simp) 1 (by simp)))
  rw [←sub_nonneg,←S4b]; refine this.trans_eq ?_
  have e : S4 n (fun a c b d=>(if b=d then A a c else 0)*dg2 m a b c d)=tr2 n A fun a c=>∑ b∈range n,dg2 m a b c b := by
    unfold S4 tr2; sd a ha; sd c hc; rw [mul_sum]; sd b hb; /-> a : ℕ;  ha : a ∈ range n;  c : ℕ;  hc : c ∈ range n;  b : ℕ;  hb : b ∈ range n  ⊢ ∑ d ∈ range n, (if b = d then A a c else 0) * dg2 m a b c d = A a c * dg2 m a b c b -/ simp [mem_range.1 hb]
  rw [e]; unfold tr2; rw [mul_sum]; simp only [←sum_add_distrib,←sum_sub_distrib]; sd a ha
  --> a : ℕ;  ha : a ∈ range n  ⊢ (long)
  rw [mul_sum,←sum_sub_distrib]; sd c hc
  --> c : ℕ;  hc : c ∈ range n  ⊢ (long)
  simp only [dg1,dg2,sr2,sum_add_distrib]; norm_num [δ]; ring
end
lemma tr2_le {n} {A B:ℕ→ℕ→ℝ} {C:ℕ→ℕ→ℕ→ℝ} (h:∀a<n,∀b<n,B a b=∑ s∈range 2,C s a b) : tr2 n A B=∑ s∈range 2,tr2 n A (C s) := by
  simp only [sr2,tr2,←sum_add_distrib]; sd a ha; sd b hb; /-> a : ℕ;  ha : a ∈ range n;  b : ℕ;  hb : b ∈ range n  ⊢ A a b * B a b = A a b * C 0 a b + A a b * C 1 a b -/ rw [h a (mem_range.1 ha) b (mem_range.1 hb),sr2,mul_add]
def EE {N} (v:Fn) (ψ:Config N→ℝ) := ∑ i,((∫ x,gradSqOf i ψ x)/2+∫ x,v (x i)*ψ x^2)+∑ i,∑ j∈Iio i,∫ x,1/‖x i-x j‖*ψ x^2
lemma baz3 {n R W} {f g:ℕ→Fn} (hf:∀a,Trial (f a)) (hg:∀a,Trial (g a)) (B:Baz n R W) (hR:∀p<n,∀q<n,(∫ x,∫ y,f p x*f q x*(g p y*g q y)*‖x-y‖)=R p q) {u:Config 2→ℝ} (hu:Test u) : quad n W (fun a=>∫ y,f a (y 0)*g a (y 1)*u y)≤∫ y,1/‖y 0-y 1‖*u y^2 := by
  obtain ⟨c,hc⟩ := B fun a=>∫ y,f a (y 0)*g a (y 1)*u y
  --> c : ℕ → ℝ
  --> hc : (quad n W fun a => ∫ (y : Config 2), f a (y 0) * g a (y 1) * u y) ≤ (2 * ∑ i ∈ range n, c i * ∫ (y : Config 2), f i (y 0) * g i (y 1) * u y) - quad n R c
  have r : ∀a,Rapid fun y:Config 2=>f a (y 0)*g a (y 1) := fun a=>by
    --> a : ℕ  ⊢ Rapid fun y => f a (y 0) * g a (y 1)
    have := Rapid.prod (u:=![f a,g a]) (Fin.forall_fin_two.2 ⟨(hf a).rapid,(hg a).rapid⟩)
    --> this : Rapid fun x => ∏ i, ![f a, g a] i (x i)
    simpa using this
  have i : ∀F G:Config 2→ℝ,Rapid F→Rapid G→Integrable fun y=>(1/‖y 0-y 1‖)⁻¹*(F y*G y) := by
    intro F G _ _; simp only [one_div,inv_inv]; /-> F G : Config 2 → ℝ;  a✝¹ : Rapid F;  a✝ : Rapid G  ⊢ Integrable (fun y => ‖y 0 - y 1‖ * (F y * G y)) volume -/ fun_prop
  have j : ∀F:Config 2→ℝ,Rapid F→Integrable fun y=>F y*u y := by intro F _; /-> F : Config 2 → ℝ;  a✝ : Rapid F -/ fun_prop
  refine hc.trans (le_of_eq_of_le ?_ (bazley (n:=n) (g:=fun a (y:Config 2)=>f a (y 0)*g a (y 1)) (W:=fun y=>1/‖y 0-y 1‖) ?_ (by fun_prop) (fun a _=>j _ (r a)) (fun a _ b _=>i _ _ (r a) (r b)) c))
  --> ⊢ (2 * ∑ i ∈ range n, c i * ∫ (y : Config 2), f i (y 0) * g i (y 1) * u y) - quad n R c = (2 * ∑ i ∈ range n, c i * ∫ (x : Config 2), f i (x 0) * g i (x 1) * u x) - quad n (fun i j => ∫ (x : Config 2), (1 / ‖x 0 - x 1‖)⁻¹ * (f i (x 0) * g i (x 1) * (f j (x 0) * g j (x 1)))) c
  · congr 1; unfold quad; sd p hp; sd q hq; congr 2; beta_reduce
    --> p : ℕ;  hp : p ∈ range n;  q : ℕ;  hq : q ∈ range n
    --> ⊢ R p q = ∫ (x : Config 2), (1 / ‖x 0 - x 1‖)⁻¹ * (f p (x 0) * g p (x 1) * (f q (x 0) * g q (x 1)))
    rw [←hR p (mem_range.1 hp) q (mem_range.1 hq),(integral_two_particles (i _ _ (r p) (r q))).1]
    --> ⊢ ∫ (x : Space) (y : Space), f p x * f q x * (g p y * g q y) * ‖x - y‖ = ∫ (y : Space) (z : Space), (1 / ‖![y, z] 0 - ![y, z] 1‖)⁻¹ * (f p (![y, z] 0) * g p (![y, z] 1) * (f q (![y, z] 0) * g q (![y, z] 1)))
    congr 1; ext x; congr 1; ext y; simp; /-> x y : Space  ⊢ f p x * f q x * (g p y * g q y) * ‖x - y‖ = ‖x - y‖ * (f p x * g p y * (f q x * g q y)) -/ ring
  --> ⊢ ∀ᵐ (x : Config 2), 0 < 1 / ‖x 0 - x 1‖
  · filter_upwards [ae_distinct (N:=2)] with y h
    --> y : Config 2;  h : ∀ (i j : Fin 2), i ≠ j → y i ≠ y j  ⊢ 0 < 1 / ‖y 0 - y 1‖
    simpa [sub_eq_zero] using h 0 1 (by simp)
lemma enlow {N up n R W A} {c:ℝ} {v:Fn} {f:ℕ→Fn} {ψ:Config N→ℝ} (hup:up≤N) (hP:Pauli up ψ) (hψ:Test ψ) (h1:∫ x,ψ x^2=1) (hv:Weight v) (hf:∀a,Trial (f a)) (ov:psd n fun a b=>δ a b-ip (f a) (f b)) (one:∀u,Test u→c*(∫ x,u x^2)+quad n A (fun i=>ip (f i) u)≤form₁ v u u) (B:Baz (n*n) R W) (hR:∀p<n*n,∀q<n*n,(∫ x,∫ y,f (p/n) x*f (q/n) x*(f (p%n) y*f (q%n) y)*‖x-y‖)=R p q) : ∃m:SpinOrbitals (·%2) (spinCount N up),N*c+tr2 n A (dg1 m)+S4 n (fun a b c d=>W (a*n+b) (c*n+d)*dg2 m a b c d)/2≤EE v ψ := by
  obtain ⟨m,m1,m2⟩ := exists_spinOrbitals (n:=n*2) (·%2) (f:=fun p=>f (p/2)) hup hP (by fun_prop) h1 (fun _ _=>(hf _).rapid) (by
    --> ⊢ psd (n * 2) fun p q => δ p q - δ (p % 2) (q % 2) * ∫ (y : Space), f (p / 2) y * f (q / 2) y
    intro x; refine (add_nonneg (ov fun a=>x (md 0 a)) (ov fun a=>x (md 1 a))).trans_eq ?_
    --> x : ℕ → ℝ
    --> ⊢ ∑ i ∈ range n, ∑ j ∈ range n, x (md 0 i) * (fun a b => δ a b - ip (f a) (f b)) i j * x (md 0 j) + ∑ i ∈ range n, ∑ j ∈ range n, x (md 1 i) * (fun a b => δ a b - ip (f a) (f b)) i j * x (md 1 j) = ∑ i ∈ range (n * 2), ∑ j ∈ range (n * 2), x i * (fun p q => …) i j * x j
    have e : ∀a s,a*2+s=md s a := by unfold md; /-> ⊢ ∀ (a s : ℕ), a * 2 + s = 2 * a + s -/ omega
    simp only [srm,e,sr2,md2,mdd,mdδ,←sum_add_distrib]; sd a ha; sd b hb; simp [δ,ip])
  --> m : SpinOrbitals (fun x => x % 2) (spinCount N up)
  --> m1 : ∀ p < n * 2, ∀ q < n * 2, p % 2 = q % 2 → m.γ p q = spinRdm₁ up ψ (p % 2) (f (p / 2)) (f (q / 2))
  --> m2 : ∀ p < n * 2, ∀ q < n * 2, ∀ r < n * 2, ∀ s < n * 2, p % 2 = r % 2 → q % 2 = s % 2 → m.Γ p q r s = spinRdm₂ up ψ (p % 2) (q % 2) (f (p / 2)) (f (q / 2)) (f (r / 2)) (f (s / 2))
  use m
  --> ⊢ ↑N * c + tr2 n A (dg1 m) + (S4 n fun a b c d => W (a * n + b) (c * n + d) * dg2 m a b c d) / 2 ≤ EE v ψ
  have e : ∀s∈range 2,∀a,md s a%2=s ∧ md s a/2=a := by simp only [md,mem_range]; /-> ⊢ ∀ s < 2, ∀ (a : ℕ), (2 * a + s) % 2 = s ∧ (2 * a + s) / 2 = a -/ omega
  have l : ∀{s},s∈range 2→∀{a},a<n→ md s a<n*2 := by simp only [md,mem_range]; /-> ⊢ ∀ {s : ℕ}, s < 2 → ∀ {a : ℕ}, a < n → 2 * a + s < n * 2 -/ omega
  have k1 := sum_le_sum (s:=range 2) fun s _=>lift_spin (t:=range n) (M:=fun a b=>-A a b) (f:=f) (e:=c) s hup hψ hv (fun _ _=>(hf _).rapid) fun u hu=>by
    --> s : ℕ;  x✝ : s ∈ range 2;  u : Space → ℝ;  hu : Test u
    --> ⊢ c * ∫ (y : Space), u y ^ 2 ≤ form₁ v u u + ∑ a ∈ range n, ∑ b ∈ range n, -A a b * ((∫ (y : Space), f a y * u y) * ∫ (y : Space), f b y * u y)
    have := one u hu; simp only [quad,ip,mul_comm _ (A _ _),mul_assoc] at this
    --> this : (c * ∫ (x : Space), u x ^ 2) + ∑ x ∈ range n, ∑ j ∈ range n, A x j * ((∫ (x_1 : Space), f x x_1 * u x_1) * ∫ (x : Space), f j x * u x) ≤ form₁ v u u
    simp only [neg_mul,sum_neg_distrib]; /-> ⊢ c * ∫ (y : Space), u y ^ 2 ≤ form₁ v u u + -∑ x ∈ range n, ∑ x_1 ∈ range n, A x x_1 * ((∫ (y : Space), f x y * u y) * ∫ (y : Space), f x_1 y * u y) -/ linarith
  --> k1 : ∑ i ∈ range 2, ((↑(spinCount N up i) * c * ∫ (x : Config N), ψ x ^ 2) - ∑ a ∈ range n, ∑ b ∈ range n, -A a b * spinRdm₁ up ψ i (f a) (f b)) ≤ ∑ i ∈ range 2, ∑ i with spin up i = i, ((∫ (x : Config N), gradSqOf i ψ x) / 2 + ∫ (x : Config N), v (x i) * ψ x ^ 2)
  rw [sum_fiberwise_of_maps_to (by intro i _; unfold spin; split_ifs <;> simp)] at k1
  --> k1 : ∑ i ∈ range 2, ((↑(spinCount N up i) * c * ∫ (x : Config N), ψ x ^ 2) - ∑ a ∈ range n, ∑ b ∈ range n, -A a b * spinRdm₁ up ψ i (f a) (f b)) ≤ ∑ i, ((∫ (x : Config N), gradSqOf i ψ x) / 2 + ∫ (x : Config N), v (x i) * ψ x ^ 2)
  have t1 := tr2_le (n:=n) (A:=A) (B:=dg1 m) (C:=fun s a b=>spinRdm₁ up ψ s (f a) (f b)) fun a ha b hb=>by
    --> a : ℕ;  ha : a < n;  b : ℕ;  hb : b < n  ⊢ dg1 m a b = ∑ s ∈ range 2, spinRdm₁ up ψ s (f a) (f b)
    unfold dg1; sd s hs; /-> s : ℕ;  hs : s ∈ range 2  ⊢ m.γ (md s a) (md s b) = spinRdm₁ up ψ s (f a) (f b) -/ rw [m1 _ (l hs ha) _ (l hs hb)] <;> simp only [e s hs]
  --> t1 : tr2 n A (dg1 m) = ∑ s ∈ range 2, tr2 n A fun a b => spinRdm₁ up ψ s (f a) (f b)
  have k2 := sum_le_sum (s:=range 2) fun s _=>sum_le_sum (s:=range 2) fun t _=>lift_pairs (I:=range (n*n)) (M:=W) (f:=fun p=>f (p/n)) (g:=fun p=>f (p%n)) (w:=fun y=>1/‖y 0-y 1‖) s t hP hψ (by fun_prop) (fun _ _=>⟨(hf _).rapid,(hf _).rapid⟩) fun u hu _=>by
    --> s : ℕ;  x✝² : s ∈ range 2;  t : ℕ;  x✝¹ : t ∈ range 2;  u : (Fin 2 → Space) → ℝ;  hu : Test u
    --> x✝ : s = t → Pauli 2 u
    --> ⊢ ∑ a ∈ range (n * n), ∑ b ∈ range (n * n), W a b * ((∫ (y : Fin 2 → Space), f (a / n) (y 0) * f (a % n) (y 1) * u y) * ∫ (y : Fin 2 → Space), f (b / n) (y 0) * f (b % n) (y 1) * u y) ≤ ∫ (y : Config 2), 1 / ‖y 0 - y 1‖ * u y ^ 2
    have := baz3 (fun p=>hf (p/n)) (fun p=>hf (p%n)) B hR hu
    --> this : (quad (n * n) W fun a => ∫ (y : Config 2), f (a / n) (y 0) * f (a % n) (y 1) * u y) ≤ ∫ (y : Config 2), 1 / ‖y 0 - y 1‖ * u y ^ 2
    simpa only [quad,mul_comm _ (W _ _),mul_assoc] using this
  --> k2 : ∑ i ∈ range 2, ∑ i_1 ∈ range 2, ∑ a ∈ range (n * n), ∑ b ∈ range (n * n), W a b * spinRdm₂ up ψ i i_1 (f (a / n)) (f (a % n)) (f (b / n)) (f (b % n)) ≤ ∑ i ∈ range 2, ∑ i_1 ∈ range 2, ∑ i with spin up i = i, ∑ j with spin up j = i_1 ∧ j ≠ i, ∫ (x : Config N), 1 / ‖![x i, x j] 0 - ![x i, x j] 1‖ * ψ x ^ 2
  rw [←sum_pairs_by_spin] at k2
  --> k2 : … ≤ ∑ i, ∑ j < i, ((∫ (x : Config N), …) + ∫ (x : Config N), 1 / ‖![x j, x i] 0 - ![x j, x i] 1‖ * ψ x ^ 2)
  have t2 : S4 n (fun a b c d=>W (a*n+b) (c*n+d)*dg2 m a b c d)≤2*∑ i,∑ j∈Iio i,∫ x,1/‖x i-x j‖*ψ x^2 := by
    refine le_of_eq_of_le ?_ (k2.trans_eq ?_)
    --> ⊢ … = ∑ i ∈ range 2, ∑ i_1 ∈ range 2, ∑ a ∈ range (n * n), ∑ b ∈ range (n * n), W a b * spinRdm₂ up ψ i i_1 (f (a / n)) (f (a % n)) (f (b / n)) (f (b % n))
    · simp only [sum_comm (s:=range 2) (t:=range (n*n))]; simp only [srm,S4]
      --> ⊢ ∑ x ∈ range n, ∑ x_1 ∈ range n, ∑ x_2 ∈ range n, ∑ x_3 ∈ range n, W (x * n + x_1) (x_2 * n + x_3) * dg2 m x x_1 x_2 x_3 = ∑ a ∈ range n, ∑ b ∈ range n, ∑ a_1 ∈ range n, ∑ b_1 ∈ range n, ∑ x ∈ range 2, ∑ x_1 ∈ range 2, W (a * n + b) (a_1 * n + b_1) * spinRdm₂ up ψ x x_1 (f ((a * n + b) / n)) (f ((a * n + b) % n)) (f ((a_1 * n + b_1) / n)) (f ((a_1 * n + b_1) % n))
      sd a ha; sd b hb; sd c hc; sd d hd; simp only [dg2,mul_sum,dvm hb,dvm hd]; sd s hs; sd t ht
      --> one : ∀ (u : Space → ℝ), Test u → ((c✝ * ∫ (x : Space), u x ^ 2) + quad n A fun i => ip (f i) u) ≤ form₁ v u u
      --> k1 : ∑ i ∈ range 2, ((↑(spinCount N up i) * c✝ * ∫ (x : Config N), ψ x ^ 2) - …) ≤ …;  a : ℕ
      --> ha : a ∈ range n;  b : ℕ;  hb : b ∈ range n;  c : ℕ;  hc : c ∈ range n;  d : ℕ;  hd : d ∈ range n
      --> s : ℕ;  hs : s ∈ range 2;  t : ℕ;  ht : t ∈ range 2
      --> ⊢ W (a * n + b) (c * n + d) * m.Γ (md s a) (md t b) (md s c) (md t d) = W (a * n + b) (c * n + d) * spinRdm₂ up ψ s t (f a) (f b) (f c) (f d)
      rw [mem_range] at ha hb hc hd
      --> ha : a < n;  hb : b < n;  hc : c < n;  hd : d < n
      rw [m2 _ (l hs ha) _ (l ht hb) _ (l hs hc) _ (l ht hd)] <;> simp only [e s hs,e t ht]
    --> ⊢ ∑ i, ∑ j < i, ((∫ (x : Config N), 1 / ‖![x i, x j] 0 - ![x i, x j] 1‖ * ψ x ^ 2) + ∫ (x : Config N), 1 / ‖![x j, x i] 0 - ![x j, x i] 1‖ * ψ x ^ 2) = …
    · simp only [mul_sum]; sd i hi; sd j hj; /-> i : Fin N;  hi : i ∈ univ;  j : Fin N;  hj : j ∈ Iio i  ⊢ (∫ (x : Config N), 1 / ‖![x i, x j] 0 - ![x i, x j] 1‖ * ψ x ^ 2) + ∫ (x : Config N), 1 / ‖![x j, x i] 0 - ![x j, x i] 1‖ * ψ x ^ 2 = 2 * ∫ (x : Config N), 1 / ‖x i - x j‖ * ψ x ^ 2 -/ simp [two_mul,norm_sub_rev]
  simp only [sr2,h1,neg_mul,sum_neg_distrib,spinCount,if_true,one_ne_zero,if_false,Nat.cast_sub hup] at k1
  --> k1 : ↑up * c * 1 - -∑ x ∈ range n, ∑ x_1 ∈ range n, A x x_1 * spinRdm₁ up ψ 0 (f x) (f x_1) + ((↑N - ↑up) * c * 1 - -∑ x ∈ range n, ∑ x_1 ∈ range n, A x x_1 * spinRdm₁ up ψ 1 (f x) (f x_1)) ≤ …
  rw [t1,sr2]; unfold EE tr2; /-> ⊢ ↑N * c + (∑ a ∈ range n, ∑ b ∈ range n, A a b * (fun a b => spinRdm₁ up ψ 0 (f a) (f b)) a b + ∑ a ∈ range n, ∑ b ∈ range n, A a b * (fun a b => spinRdm₁ up ψ 1 (f a) (f b)) a b) + … ≤ ∑ i, ((∫ (x : Config N), gradSqOf i ψ x) / 2 + ∫ (x : Config N), v (x i) * ψ x ^ 2) + ∑ i, ∑ j < i, ∫ (x : Config N), 1 / ‖x i - x j‖ * ψ x ^ 2 -/ linarith
lemma psd_eq {n A B} (h:psd n A) (e:∀i<n,∀j<n,A i j=B i j) : psd n B := fun x=>(h x).trans_eq (by sd i hi; sd j hj; rw [e i (mem_range.1 hi) j (mem_range.1 hj)])
end
end

-- Module Her
def Her.Facts : Prop :=
  (∀ «e» : ℕ, «e» < (17 : ℕ) → (∀ «f» : ℕ, «f» < (17 : ℕ) → (((Numerics.«zqi» «e» «f») < (153 : ℕ)) ∧ ((((Numerics.«zqa» (Numerics.«zqi» «e» «f»)) = «e») ∧ ((Numerics.«zqb» (Numerics.«zqi» «e» «f»)) = «f»)) ∨ (((Numerics.«zqa» (Numerics.«zqi» «e» «f»)) = «f») ∧ … (the rest restates the numerics in Lean)
section
open QM Finset Numerics Real
noncomputable section
lemma zexp (e) : 0<zex e := lt_max_of_lt_left (by norm_num)
lemma zqp (q) : 0<zq q := add_pos (zexp _) (zexp _)
def hg (t q:ℕ) : Fn := fun x=>hermiteGauss (zq q) (fun k=>ztl t k) (cen 0-x)
@[fun_prop] lemma hg_T (t q) : Trial (hg t q) := by have := zqp q; unfold hg; /-> this : 0 < zq q  ⊢ Trial fun x => hermiteGauss (zq q) (fun k => ztl t ↑k) (cen 0 - x) -/ fun_prop
lemma gd0 (p x) : qm_gauss_derivative 0 p x=1 := by rw [qm_gauss_derivative]; simp
lemma gdS (l p x) : qm_gauss_derivative (l+1) p x= -2*p*(x*qm_gauss_derivative l p x+l*qm_gauss_derivative (l-1) p x) := by
  rw [qm_gauss_derivative]; cases l <;> simp [gd0]
lemma zh_eq {l} (h:l<7) {p:ℝ} (hp:0<p) (x:ℝ) : (-x)^l=∑ j∈range (l/2+1),zh l j p*qm_gauss_derivative (l-2*j) p x := by
  interval_cases l <;> norm_num [sum_range_succ,zh,gdS,gd0,Nat.factorial] <;> field_simp <;> ring
lemma zhc_eq (H:Her.Facts) {m n} (hm:m<20) (hn:n<20) (q x) : ∑ t∈range 84,zhc m n t q*hg t q x=prim (zl m n) (zq q) 0 x := by
  have a := fun k:Fin 3=>zh_eq ((H.2.1) m hm n hn k k.2) (zqp q) (cen 0 k-x k)
  --> a : ∀ (k : Fin 3), (-((cen 0).ofLp k - x.ofLp k)) ^ zl m n ↑k = ∑ j ∈ range (zl m n ↑k / 2 + 1), zh (zl m n ↑k) j (zq q) * qm_gauss_derivative (zl m n ↑k - 2 * j) (zq q) ((cen 0).ofLp k - x.ofLp k)
  simp only [neg_sub] at a
  --> a : ∀ (k : Fin 3), (x.ofLp k - (cen 0).ofLp k) ^ zl m n ↑k = ∑ x_1 ∈ range (zl m n ↑k / 2 + 1), zh (zl m n ↑k) x_1 (zq q) * qm_gauss_derivative (zl m n ↑k - 2 * x_1) (zq q) ((cen 0).ofLp k - x.ofLp k)
  simp only [prim,mon,a,Fin.prod_univ_three,zhc]
  rw [mul_assoc,mul_assoc]
  conv_lhs => simp only [sum_mul]
  rw [sum_comm,sum_mul]; sc i hi
  --> i : ℕ;  hh✝ : i ∈ range (zl m n ↑0 / 2 + 1);  hi : i < zl m n ↑0 / 2 + 1  ⊢ (long)
  rw [sum_comm,sum_mul,mul_sum]; sc j hj
  --> j : ℕ;  hh✝ : j ∈ range (zl m n ↑1 / 2 + 1);  hj : j < zl m n ↑1 / 2 + 1  ⊢ (long)
  rw [sum_comm,sum_mul,mul_sum,mul_sum]; sc k hk
  --> k : ℕ;  hh✝ : k ∈ range (zl m n ↑2 / 2 + 1);  hk : k < zl m n ↑2 / 2 + 1  ⊢ (long)
  obtain ⟨a,b,c,d⟩ := (H.2.2.1) m hm n hn i hi j hj k hk
  --> a : zt m n i j k < 84;  b : ztl (zt m n i j k) 0 = zl m n 0 - 2 * i
  --> c : ztl (zt m n i j k) 1 = zl m n 1 - 2 * j;  d : ztl (zt m n i j k) 2 = zl m n 2 - 2 * k  ⊢ (long)
  simp only [ite_mul,zero_mul,sum_ite_eq,mem_range,a,if_true]
  simp [hg,hermiteGauss,Fin.prod_univ_three,b,c,d,gau,norm_sub_rev x]; ring
lemma zhz_eq {m n t} (h:zhz m n t=0) (q) : zhc m n t q=0 := by
  simp only [zhz,sum_eq_zero_iff] at h
  --> h : ∀ i ∈ range (zl m n 0 / 2 + 1), ∀ i_1 ∈ range (zl m n 1 / 2 + 1), ∀ i_2 ∈ range (zl m n 2 / 2 + 1), (if zt m n i i_1 i_2 = t then 1 else 0) = 0
  exact sum_eq_zero fun i hi=>sum_eq_zero fun j hj=>sum_eq_zero fun k hk=>if_neg (by simpa using h i hi j hj k hk)
lemma gdz (p:ℝ) : ∀l,qm_gauss_derivative l p 0=df0 l*(-2*p)^(l/2)
  | 0=>by simp [gd0,df0]
  | 1=>by simp [gdS,df0]
  | l+2=>by rw [gdS,Nat.add_sub_cancel,gdz p l]; simp [df0,pow_succ]; /-> ⊢ 2 * p * ((↑l + 1) * (df0 l * (-(2 * p)) ^ (l / 2))) = (↑l + 1) * df0 l * ((-(2 * p)) ^ (l / 2) * (2 * p)) -/ ring
lemma zC_eq {p:ℝ} (hp:0<p) (l) : ∫ x,1/‖x-cen 0‖*hermiteGauss p l (cen 0-x)=zC p (l 0) (l 1) (l 2) := by
  rw [hermiteGauss_coulomb hp,zC,hermiteCoulomb]; congr 1
  --> ⊢ ∫ (w : ℝ) in 0..1, (-2 * (p * w ^ 2)) ^ 0 * hermiteGauss (p * w ^ 2) l (cen 0 - cen 0) = dfac (l 0) * dfac (l 1) * dfac (l 2) * (-2 * p) ^ (l 0 / 2 + l 1 / 2 + l 2 / 2) / (2 * ↑(l 0 / 2 + l 1 / 2 + l 2 / 2) + 1)
  have : ∀w:ℝ,hermiteGauss (p*w^2) l 0=df0 (l 0)*df0 (l 1)*df0 (l 2)*(-2*p)^(l 0/2+l 1/2+l 2/2)*w^(2*(l 0/2+l 1/2+l 2/2)) := by
    intro w; simp [hermiteGauss,gdz,Fin.prod_univ_three]; /-> w : ℝ  ⊢ df0 (l 0) * (-(2 * (p * w ^ 2))) ^ (l 0 / 2) * (df0 (l 1) * (-(2 * (p * w ^ 2))) ^ (l 1 / 2)) * (df0 (l 2) * (-(2 * (p * w ^ 2))) ^ (l 2 / 2)) = df0 (l 0) * df0 (l 1) * df0 (l 2) * (-(2 * p)) ^ (l 0 / 2 + l 1 / 2 + l 2 / 2) * … -/ ring
  simp [this,dfac_eq,div_eq_mul_inv]
lemma zx_eq {p:ℝ} (hp:0<p) (l x) : ∑ d∈range 3,zx p l d*qm_gauss_derivative (l+2-2*d) p x=x^2*qm_gauss_derivative l p x := by
  rcases l with _|l <;> simp [sum_range_succ,zx,gdS,gd0] <;> field_simp <;> ring
def ker (o:ℕ) : Fn := fun x=>if o=0 then 1/‖x‖ else ‖x‖
lemma ker_w (o) : Weight (ker o) := by unfold ker; split_ifs <;> fun_prop
lemma zK_eq (o) {p:ℝ} (hp:0<p) (l) : ∫ x,ker o (x-cen 0)*hermiteGauss p l (cen 0-x)=zK o p (l 0) (l 1) (l 2) := by
  unfold ker zK; split_ifs
  --> h✝ : o = 0  ⊢ ∫ (x : Space), 1 / ‖x - cen 0‖ * hermiteGauss p l (cen 0 - x) = zC p (l 0) (l 1) (l 2)
  · exact zC_eq hp l
  --> h✝ : ¬o = 0
  --> ⊢ ∫ (x : Space), ‖x - cen 0‖ * hermiteGauss p l (cen 0 - x) = ∑ d ∈ range 3, (zx p (l 0) d * zC p (l 0 + 2 - 2 * d) (l 1) (l 2) + zx p (l 1) d * zC p (l 0) (l 1 + 2 - 2 * d) (l 2) + zx p (l 2) d * zC p (l 0) (l 1) (l 2 + 2 - 2 * d))
  let F := fun (i j k:ℕ) (x:Space)=>1/‖x-cen 0‖*hermiteGauss p ![i,j,k] (cen 0-x)
  have I : ∀i j k,Integrable (F i j k) := by intros; simp only [F]; /-> ⊢ Integrable (fun x => 1 / ‖x - cen 0‖ * hermiteGauss p ![i✝, j✝, k✝] (cen 0 - x)) volume -/ fun_prop
  have E : ∀i j k,∫ x,F i j k x=zC p i j k := fun i j k=>zC_eq hp _
  trans ∫ x,∑ d∈range 3,(zx p (l 0) d*F (l 0+2-2*d) (l 1) (l 2) x+zx p (l 1) d*F (l 0) (l 1+2-2*d) (l 2) x+zx p (l 2) d*F (l 0) (l 1) (l 2+2-2*d) x)
  --> ⊢ … = ∫ (x : Space), ∑ d ∈ range 3, (zx p (l 0) d * F (l 0 + 2 - 2 * d) (l 1) (l 2) x + zx p (l 1) d * F (l 0) (l 1 + 2 - 2 * d) (l 2) x + zx p (l 2) d * F (l 0) (l 1) (l 2 + 2 - 2 * d) x)
  · congr 1; ext x; simp only [F,norm_sub_rev x]; generalize cen 0-x=y
    --> x y : Space
    --> ⊢ ‖y‖ * hermiteGauss p l y = ∑ x ∈ range 3, (zx p (l 0) x * (1 / ‖y‖ * hermiteGauss p ![l 0 + 2 - 2 * x, l 1, l 2] y) + zx p (l 1) x * (1 / ‖y‖ * hermiteGauss p ![l 0, l 1 + 2 - 2 * x, l 2] y) + zx p (l 2) x * (1 / ‖y‖ * hermiteGauss p ![l 0, l 1, l 2 + 2 - 2 * x] y))
    have a := fun k=>zx_eq hp (l k) (y k)
    --> a : ∀ (k : Fin 3), ∑ d ∈ range 3, zx p (l k) d * qm_gauss_derivative (l k + 2 - 2 * d) p (y.ofLp k) = y.ofLp k ^ 2 * qm_gauss_derivative (l k) p (y.ofLp k)
    have b : ‖y‖=(y 0^2+y 1^2+y 2^2)/‖y‖ := by rw [←nsq,sq,mul_self_div_self]
    simp only [hermiteGauss,Fin.prod_univ_three,Matrix.cons_val,sum_range_succ,sum_range_zero] at a ⊢
    --> a : ∀ (k : Fin 3), 0 + zx p (l k) 0 * qm_gauss_derivative (l k + 2 - 2 * 0) p (y.ofLp k) + zx p (l k) 1 * qm_gauss_derivative (l k + 2 - 2 * 1) p (y.ofLp k) + zx p (l k) 2 * qm_gauss_derivative (l k + 2 - 2 * 2) p (y.ofLp k) = …
    --> ⊢ (long)
    let g := fun k=>qm_gauss_derivative (l k) p (y k)
    linear_combination (norm:=(simp only [g]; ring)) exp (-p*‖y‖^2)*(g 0*g 1*g 2*b-(g 1*g 2*a 0+g 0*g 2*a 1+g 0*g 1*a 2)/‖y‖)
  --> ⊢ ∫ (x : Space), ∑ d ∈ range 3, (zx p (l 0) d * F (l 0 + 2 - 2 * d) (l 1) (l 2) x + zx p (l 1) d * F (l 0) (l 1 + 2 - 2 * d) (l 2) x + zx p (l 2) d * F (l 0) (l 1) (l 2 + 2 - 2 * d) x) = …
  have J := fun c i j k=>(I i j k).const_mul c
  --> J : ∀ (c : ℝ) (i j k : ℕ), Integrable (fun x => c * F i j k x) volume
  rw [integral_finset_sum _ fun _ _=>by exact ((J ..).add (J ..)).add (J ..)]; sc d hd
  --> d : ℕ;  hh✝ : d ∈ range 3;  hd : d < 3
  --> ⊢ ∫ (a : Space), zx p (l 0) d * F (l 0 + 2 - 2 * d) (l 1) (l 2) a + zx p (l 1) d * F (l 0) (l 1 + 2 - 2 * d) (l 2) a + zx p (l 2) d * F (l 0) (l 1) (l 2 + 2 - 2 * d) a = … + …
  rw [integral_add (by exact (J ..).add (J ..)) (J ..),integral_add (J ..) (J ..)]; /-> ⊢ ∫ (a : Space), … ∂volume + ∫ (a : Space), … ∂volume + ∫ (a : Space), … ∂volume = … -/ simp only [integral_const_mul,E]
lemma zK_odd (o p i j k) (h:i%2=1∨j%2=1∨k%2=1) : zK o p i j k=0 := by
  have a : ∀l,l%2=1→∀d<3,zx p l d=0∨df0 (l+2-2*d)=0 := by
    intro l h d hd
    --> l : ℕ;  h : l % 2 = 1;  d : ℕ;  hd : d < 3
    by_cases e:l=1∧d=2
    --> e : l = 1 ∧ d = 2
    · simp [zx,e]
    --> e : ¬(l = 1 ∧ d = 2)
    · exact .inr (df_odd _ (by omega))
  unfold zK; split_ifs
  --> h✝ : o = 0  ⊢ zC p i j k = 0
  · rcases h with h|h|h <;> simp [zC,dfac_eq,df_odd _ h]
  --> h✝ : ¬o = 0
  --> ⊢ ∑ d ∈ range 3, (zx p i d * zC p (i + 2 - 2 * d) j k + zx p j d * zC p i (j + 2 - 2 * d) k + zx p k d * zC p i j (k + 2 - 2 * d)) = 0
  refine sum_eq_zero fun d hd=>?_
  --> d : ℕ;  hd : d ∈ range 3  ⊢ … + zx p k d * zC p i j (k + 2 - 2 * d) = 0
  rcases h with h|h|h <;> rcases a _ h d (mem_range.1 hd) with b|b <;> simp [zC,dfac_eq,df_odd _ h,b]
def two (o:ℕ) (f g:Fn) := ∫ x,∫ y,f x*g y*ker o (x-y)
lemma hg_two (H:Her.Facts) (o q r) {t u} (ht:t<84) (hu:u<84) : two o (hg t q) (hg u r)=if zp t u=0 then 0 else zsg u*zJ o (zs t u 0) (zs t u 1) (zs t u 2) q r := by
  have a := zqp q; have b := zqp r
  --> a : 0 < zq q;  b : 0 < zq r
  unfold two hg
  --> ⊢ ∫ (x : Space) (y : Space), hermiteGauss (zq q) (fun k => ztl t ↑k) (cen 0 - x) * hermiteGauss (zq r) (fun k => ztl u ↑k) (cen 0 - y) * ker o (x - y) = …
  rw [hermiteGauss_interaction a b (ker_w o),zK_eq o (by positivity),zJ,if_pos ((H.2.2.2.1) t ht u hu)]
  --> ⊢ (-1) ^ (ztl u ↑0 + ztl u ↑1 + ztl u ↑2) * √(π / (zq q + zq r)) ^ 3 * zK o (zq q * zq r / (zq q + zq r)) (((fun k => ztl t ↑k) + fun k => ztl u ↑k) 0) (((fun k => ztl t ↑k) + fun k => ztl u ↑k) 1) (((fun k => ztl t ↑k) + fun k => ztl u ↑k) 2) = if zp t u = 0 then 0 else zsg u * zJ0 o (2 * zs t u 0) (2 * zs t u 1) (2 * zs t u 2) q r
  split_ifs with h
  --> h : zp t u = 0
  --> ⊢ (-1) ^ (ztl u ↑0 + ztl u ↑1 + ztl u ↑2) * √(π / (zq q + zq r)) ^ 3 * zK o (zq q * zq r / (zq q + zq r)) (((fun k => ztl t ↑k) + fun k => ztl u ↑k) 0) (((fun k => ztl t ↑k) + fun k => ztl u ↑k) 1) (((fun k => ztl t ↑k) + fun k => ztl u ↑k) 2) = 0
  · rw [zK_odd,mul_zero]; simp [zp] at h ⊢; /-> h : (ztl t 0 + ztl u 0) % 2 = 0 → (ztl t 1 + ztl u 1) % 2 = 0 → (ztl t 2 + ztl u 2) % 2 = 1  ⊢ (ztl t 0 + ztl u 0) % 2 = 1 ∨ (ztl t 1 + ztl u 1) % 2 = 1 ∨ (ztl t 2 + ztl u 2) % 2 = 1 -/ omega
  --> h : ¬zp t u = 0
  --> ⊢ (-1) ^ (ztl u ↑0 + ztl u ↑1 + ztl u ↑2) * √(π / (zq q + zq r)) ^ 3 * zK o (zq q * zq r / (zq q + zq r)) (((fun k => ztl t ↑k) + fun k => ztl u ↑k) 0) (((fun k => ztl t ↑k) + fun k => ztl u ↑k) 1) (((fun k => ztl t ↑k) + fun k => ztl u ↑k) 2) = zsg u * zJ0 o (2 * zs t u 0) (2 * zs t u 1) (2 * zs t u 2) q r
  have : 2*zs t u 0=ztl t 0+ztl u 0∧2*zs t u 1=ztl t 1+ztl u 1∧2*zs t u 2=ztl t 2+ztl u 2 := by simp [zp,zs] at h ⊢; /-> h : (ztl t 0 + ztl u 0) % 2 = 0 ∧ (ztl t 1 + ztl u 1) % 2 = 0 ∧ (ztl t 2 + ztl u 2) % 2 = 0  ⊢ 2 * ((ztl t 0 + ztl u 0) / 2) = ztl t 0 + ztl u 0 ∧ 2 * ((ztl t 1 + ztl u 1) / 2) = ztl t 1 + ztl u 1 ∧ 2 * ((ztl t 2 + ztl u 2) / 2) = ztl t 2 + ztl u 2 -/ omega
  simp [this,zJ0,zsg,mul_assoc]
end
end

-- Module Tg
def Tg.Facts : Prop :=
  (∀ «i» : ℕ, «i» < Numerics.«Tno» → ((0 : ℝ) < (Numerics.«TW» «i» «i»))) ∧
  (Numerics.«Tno» = Numerics.«Tno») ∧
  True
section
open QM Finset Numerics Real MeasureTheory
noncomputable section
def tb (p:ℕ) := prim (zml (p/17)) (zex (p%17)) 0
@[fun_prop] lemma tb_T (p) : Trial (tb p) := prim_T _ _ (zexp _)
lemma pov (l m e f) : ∫ x,prim l (zex e) 0 x*prim m (zex f) 0 x=To3 (l 0+m 0) (l 1+m 1) (l 2+m 2) (zex e+zex f) := by
  refine Eq.trans ?_ (gn_int (fun k=>l k+m k) 0 0 (add_pos (zexp e) (zexp f)))
  --> ⊢ … = ∫ (x : Space), mon (fun k => l k + m k) x * gn (zex e + zex f) 0 0 x
  congr 1; ext x
  --> x : Space
  --> ⊢ prim l (zex e) 0 x * prim m (zex f) 0 x = mon (fun k => l k + m k) x * gn (zex e + zex f) 0 0 x
  have : gn (zex e+zex f) 0 0 x=gau (zex e) 0 x*gau (zex f) 0 x := by simp [gau_gn,gn_mul]
  simp only [this,prim,mon,pow_add,prod_mul_distrib]; /-> ⊢ (∏ x_1, (x.ofLp x_1 - (cen 0).ofLp x_1) ^ l ↑x_1) * gau (zex e) 0 x * ((∏ x_1, (x.ofLp x_1 - (cen 0).ofLp x_1) ^ m ↑x_1) * gau (zex f) 0 x) = ((∏ x_1, (x.ofLp x_1 - (cen 0).ofLp x_1) ^ l ↑x_1) * ∏ x_1, (x.ofLp x_1 - (cen 0).ofLp x_1) ^ m ↑x_1) * (gau (zex e) 0 x * gau (zex f) 0 x) -/ ring
lemma tint {f g:Fn} (a:Trial f) (b:Trial g) : Integrable fun x=>f x*g x := by fun_prop
lemma tkin (p q) : form₁ (fun _=>0) (tb p) (tb q)=TK p q := by
  rw [tb,prim_green _ _ (zexp _) (tb_T q)]
  --> ⊢ ∫ (x : Space), kin (zml (p / 17)) (zex (p % 17)) 0 x * tb q x = TK p q
  simp only [kin,sum_mul,mul_assoc]
  --> ⊢ ∫ (x : Space), ∑ x_1 ∈ range 15, kco (zml (p / 17) (x_1 / 5)) (zex (p % 17)) (bz (zex (p % 17) * 0) (x_1 / 5)) (x_1 % 5) * (prim (upd (zml (p / 17)) (x_1 / 5) (zml (p / 17) (x_1 / 5) + x_1 % 5 - 2)) (zex (p % 17)) 0 x * tb q x) = TK p q
  rw [integral_finset_sum _ fun d _=>(tint (prim_T _ _ (zexp _)) (tb_T q)).const_mul _]
  --> ⊢ ∑ i ∈ range 15, ∫ (a : Space), kco (zml (p / 17) (i / 5)) (zex (p % 17)) (bz (zex (p % 17) * 0) (i / 5)) (i % 5) * (prim (upd (zml (p / 17)) (i / 5) (zml (p / 17) (i / 5) + i % 5 - 2)) (zex (p % 17)) 0 a * tb q a) = TK p q
  unfold TK; sc d hd
  --> d : ℕ;  hh✝ : d ∈ range 15;  hd : d < 15
  --> ⊢ ∫ (a : Space), kco (zml (p / 17) (d / 5)) (zex (p % 17)) (bz (zex (p % 17) * 0) (d / 5)) (d % 5) * (prim (upd (zml (p / 17)) (d / 5) (zml (p / 17) (d / 5) + d % 5 - 2)) (zex (p % 17)) 0 a * tb q a) = kco (zml (p / 17) (d / 5)) (zex (p % 17)) 0 (d % 5) * To3 (Tup p d 0 + zml (q / 17) 0) (Tup p d 1 + zml (q / 17) 1) (Tup p d 2 + zml (q / 17) 2) (zex (p % 17) + zex (q % 17))
  rw [integral_const_mul,tb,pov]; /-> ⊢ … * To3 (upd (zml (p / 17)) (d / 5) (zml (p / 17) (d / 5) + d % 5 - 2) 0 + zml (q / 17) 0) (upd (zml (p / 17)) (d / 5) (zml (p / 17) (d / 5) + d % 5 - 2) 1 + zml (q / 17) 1) (upd (zml (p / 17)) (d / 5) (zml (p / 17) (d / 5) + d % 5 - 2) 2 + zml (q / 17) 2) (zex (p % 17) + zex (q % 17)) = … -/ simp [bz,Tup,upd,Function.update_apply]
lemma torth (H:Tg.Facts) : Orbitals Tno (combine 340 tb TU) :=
  orbitals_of_gramSchmidt (fun p _=>tb_T p) TS TC0 TW (fun p _ q _=>pov ..) (fun j _ i _=>by rw [TW]; try rfl) (fun i p=>by rw [TU]; try rfl) (H.1)
end
end

-- Module TEri
def TEri.Facts : Prop :=
  (∀ «a» : ℕ, «a» < Numerics.«Tno» → (∀ «b» : ℕ, «b» < Numerics.«Tno» → (((Numerics.«Tri» «a» «b») < Numerics.«Tn2») ∧ ((((Numerics.«Tra» (Numerics.«Tri» «a» «b»)) = «a») ∧ ((Numerics.«Trr» (Numerics.«Tri» «a» «b»)) = «b»)) ∨ (((Numerics.«Tra» (Numerics.«Tri» «a» «b»)) = «b») ∧ ((Numerics.«Trr» (Numerics.«Tri» «a» «b»)) = «a»)))))) ∧
  True
section
open QM Finset Numerics Real
noncomputable section
def Torb (a:ℕ) : Fn := fun x=>∑ m∈range 20,∑ e∈range 17,TP a m e*prim (zml m) (zex e) 0 x
@[fun_prop] lemma Torb_T (a) : Trial (Torb a) := by
  have := lc_T (n:=20) (c:=fun _=>1) fun m=>lc_T (n:=17) (c:=TP a m) fun e=>prim_T (zml m) 0 (zexp e)
  --> this : Trial (lc 20 (fun x => 1) fun m => lc 17 (TP a m) fun e => prim (zml m) (zex e) 0)
  unfold lc at this; simp only [one_mul] at this; /-> this : Trial fun x => ∑ x_1 ∈ range 20, ∑ x_2 ∈ range 17, TP a x_1 x_2 * prim (zml x_1) (zex x_2) 0 x -/ exact this
lemma TPs_eq (a b m n q w) : TPs a b m n q w=∑ v∈range w,if Tnz a m v*Tqz b n q v=0 then 0 else TP a m v*TqP b n q v := by
  induction w with
  --> ⊢ TPs a b m n q 0 = ∑ v ∈ range 0, if Tnz a m v * Tqz b n q v = 0 then 0 else TP a m v * TqP b n q v
  | zero => rw [TPs]; /-> ⊢ (if 0 = 0 then 0 else if Tnz a m (0 - 1) * Tqz b n q (0 - 1) = 0 then TPs a b m n q (0 - 1) else TPs a b m n q (0 - 1) + TP a m (0 - 1) * TqP b n q (0 - 1)) = … -/ simp
  --> ih : TPs a b m n q w = ∑ v ∈ range w, if Tnz a m v * Tqz b n q v = 0 then 0 else TP a m v * TqP b n q v
  --> ⊢ TPs a b m n q (w + 1) = ∑ v ∈ range (w + 1), if Tnz a m v * Tqz b n q v = 0 then 0 else TP a m v * TqP b n q v
  | succ w ih => rw [TPs,sum_range_succ,←ih]; simp only [Nat.add_sub_cancel,Nat.add_one_ne_zero,if_false,dite_false]; /-> ⊢ (if Tnz a m w * Tqz b n q w = 0 then TPs a b m n q w else TPs a b m n q w + TP a m w * TqP b n q w) = TPs a b m n q w + if Tnz a m w * Tqz b n q w = 0 then 0 else TP a m w * TqP b n q w -/ split_ifs <;> simp
lemma TJs_eq (s u i j k q w) : TJs s u i j k q w=∑ v∈range w,if TDq s u v=0 then 0 else TD s u v*zJ 0 i j k q v := by
  induction w with
  --> ⊢ TJs s u i j k q 0 = ∑ v ∈ range 0, if TDq s u v = 0 then 0 else TD s u v * zJ 0 i j k q v
  | zero => rw [TJs]; /-> ⊢ (if 0 = 0 then 0 else if TDq s u (0 - 1) = 0 then TJs s u i j k q (0 - 1) else TJs s u i j k q (0 - 1) + TD s u (0 - 1) * zJ 0 i j k q (0 - 1)) = … -/ simp
  --> ih : TJs s u i j k q w = ∑ v ∈ range w, if TDq s u v = 0 then 0 else TD s u v * zJ 0 i j k q v
  --> ⊢ TJs s u i j k q (w + 1) = ∑ v ∈ range (w + 1), if TDq s u v = 0 then 0 else TD s u v * zJ 0 i j k q v
  | succ w ih => rw [TJs,sum_range_succ,←ih]; simp only [Nat.add_sub_cancel,Nat.add_one_ne_zero,if_false,dite_false]; /-> ⊢ (if TDq s u w = 0 then TJs s u i j k q w else TJs s u i j k q w + TD s u w * zJ 0 i j k q w) = TJs s u i j k q w + if TDq s u w = 0 then 0 else TD s u w * zJ 0 i j k q w -/ split_ifs <;> simp
lemma TEs_eq (r s t w) : TEs r s t w=∑ v∈range w,if TDq r t v=0 then 0 else TD r t v*TJU s t v := by
  induction w with
  --> ⊢ TEs r s t 0 = ∑ v ∈ range 0, if TDq r t v = 0 then 0 else TD r t v * TJU s t v
  | zero => rw [TEs]; /-> ⊢ (if 0 = 0 then 0 else if TDq r t (0 - 1) = 0 then TEs r s t (0 - 1) else TEs r s t (0 - 1) + TD r t (0 - 1) * TJU s t (0 - 1)) = … -/ simp
  --> ih : TEs r s t w = ∑ v ∈ range w, if TDq r t v = 0 then 0 else TD r t v * TJU s t v
  --> ⊢ TEs r s t (w + 1) = ∑ v ∈ range (w + 1), if TDq r t v = 0 then 0 else TD r t v * TJU s t v
  | succ w ih => rw [TEs,sum_range_succ,←ih]; simp only [Nat.add_sub_cancel,Nat.add_one_ne_zero,if_false,dite_false]; /-> ⊢ (if TDq r t w = 0 then TEs r s t w else TEs r s t w + TD r t w * TJU s t w) = TEs r s t w + if TDq r t w = 0 then 0 else TD r t w * TJU s t w -/ split_ifs <;> simp
lemma TDg (r t q) (x:ℝ) : (if TDq r t q=0 then 0 else TD r t q*x)=TD r t q*x := ite_eq_right_iff.2 fun h=>by simp [TD,h]
lemma TJU_eq (s t q) : TJU s t q=TJD s t q := by unfold TJU TJT; /-> ⊢ (if Tneed t q * TJz s t = 0 then TJD s t q else if Tneed t q * TJz s t = 0 then 0 else TJD s t q) = TJD s t q -/ split_ifs <;> rfl
lemma TPs2 (a b m n q) : TPs a b m n q 17=TPP a b m n q := by
  rw [TPs_eq,TPP]; sc e he
  --> e : ℕ;  hh✝ : e ∈ range 17;  he : e < 17
  --> ⊢ (if Tnz a m e * Tqz b n q e = 0 then 0 else TP a m e * TqP b n q e) = ∑ f ∈ range 17, if zqi e f = q then TP a m e * TP b n f else 0
  refine (ite_eq_right_iff.2 fun h=>?_).trans (by simp only [TqP,mul_sum,mul_ite,mul_zero])
  --> h : Tnz a m e * Tqz b n q e = 0  ⊢ 0 = TP a m e * TqP b n q e
  refine (mul_eq_zero.2 ((mul_eq_zero.1 h).imp (by simp [Tnz]) fun h=>sum_eq_zero fun f hf=>?_)).symm
  --> h : Tqz b n q e = 0;  f : ℕ;  hf : f ∈ range 17  ⊢ (if zqi e f = q then TP b n f else 0) = 0
  simpa [Tnz] using sum_eq_zero_iff.1 h f hf
lemma TD_old (r t q) : TD r t q=if TDz r t=0 then 0 else ∑ m∈range 20,∑ n∈range 20,if TDy r t m n=0 then 0 else TPP (Tra r) (Trr r) m n q*zhc m n t q := by
  by_cases z:TDz r t=0
  --> z : TDz r t = 0
  · simp [TD,TDq,z]
  --> z : ¬TDz r t = 0
  simp only [TD,TDq,z,if_false,←TPs2]
  --> ⊢ (if (∑ m ∈ range 20, ∑ n ∈ range 20, if TDy r t m n = 0 then 0 else ∑ e ∈ range 17, Tnz (Tra r) m e * Tqz (Trr r) n q e) = 0 then 0 else ∑ m ∈ range 20, ∑ n ∈ range 20, if TDy r t m n = 0 then 0 else TPs (Tra r) (Trr r) m n q 17 * zhc m n t q) = ∑ m ∈ range 20, ∑ n ∈ range 20, if TDy r t m n = 0 then 0 else TPs (Tra r) (Trr r) m n q 17 * zhc m n t q
  refine ite_eq_right_iff.2 fun h=>(sum_eq_zero fun m hm=>sum_eq_zero fun n hn=>ite_eq_left_iff.2 fun k=>mul_eq_zero_of_left ?_ _).symm
  --> h : (∑ m ∈ range 20, ∑ n ∈ range 20, if TDy r t m n = 0 then 0 else ∑ e ∈ range 17, Tnz (Tra r) m e * Tqz (Trr r) n q e) = 0
  --> m : ℕ;  hm : m ∈ range 20;  n : ℕ;  hn : n ∈ range 20;  k : ¬TDy r t m n = 0
  --> ⊢ TPs (Tra r) (Trr r) m n q 17 = 0
  have := sum_eq_zero_iff.1 (sum_eq_zero_iff.1 h m hm) n hn
  --> this : (if TDy r t m n = 0 then 0 else ∑ e ∈ range 17, Tnz (Tra r) m e * Tqz (Trr r) n q e) = 0
  rw [if_neg k] at this; rw [TPs_eq]
  --> this : ∑ e ∈ range 17, Tnz (Tra r) m e * Tqz (Trr r) n q e = 0
  --> ⊢ (∑ v ∈ range 17, if Tnz (Tra r) m v * Tqz (Trr r) n q v = 0 then 0 else TP (Tra r) m v * TqP (Trr r) n q v) = 0
  exact sum_eq_zero fun e he=>if_pos (sum_eq_zero_iff.1 this e he)
lemma TD_eq (r t q) : TD r t q=∑ m∈range 20,∑ n∈range 20,TPP (Tra r) (Trr r) m n q*zhc m n t q := by
  have p : ∀a m,TPz a m=0→∀e∈range 17,TP a m e=0 := fun a m h e he=>by simpa using sum_eq_zero_iff.1 h e he
  have a : ∀m n,TDy r t m n=0→TPP (Tra r) (Trr r) m n q*zhc m n t q=0 := by
    intro m n h; simp only [TDy,mul_eq_zero] at h ⊢
    --> m n : ℕ;  h : (TPz (Tra r) m = 0 ∨ TPz (Trr r) n = 0) ∨ zhz m n t = 0
    --> ⊢ TPP (Tra r) (Trr r) m n q = 0 ∨ zhc m n t q = 0
    refine h.imp (fun h=>sum_eq_zero fun e he=>sum_eq_zero fun f hf=>?_) (zhz_eq · q)
    --> h : TPz (Tra r) m = 0 ∨ TPz (Trr r) n = 0;  e : ℕ;  he : e ∈ range 17;  f : ℕ;  hf : f ∈ range 17
    --> ⊢ (if zqi e f = q then TP (Tra r) m e * TP (Trr r) n f else 0) = 0
    rcases h with h|h <;> simp [p _ _ h e he,p _ _ h f hf]
  rw [TD_old]; split_ifs with h
  --> h : TDz r t = 0  ⊢ 0 = ∑ m ∈ range 20, ∑ n ∈ range 20, TPP (Tra r) (Trr r) m n q * zhc m n t q
  · exact (sum_eq_zero fun m hm=>sum_eq_zero fun n hn=>a m n (sum_eq_zero_iff.1 (sum_eq_zero_iff.1 h m hm) n hn)).symm
  --> h : ¬TDz r t = 0
  --> ⊢ (∑ m ∈ range 20, ∑ n ∈ range 20, if TDy r t m n = 0 then 0 else …) = ∑ m ∈ range 20, ∑ n ∈ range 20, TPP (Tra r) (Trr r) m n q * zhc m n t q
  sc m hm; sc n hn; /-> m : ℕ;  hh✝¹ : m ∈ range 20;  hm : m < 20;  n : ℕ;  hh✝ : n ∈ range 20;  hn : n < 20  ⊢ (if TDy r t m n = 0 then 0 else …) = … -/ exact ite_eq_right_iff.2 fun h=>(a m n h).symm
lemma Tdens (G:Her.Facts) (H:TEri.Facts) {a b} (ha:a<Tno) (hb:b<Tno) (x) : Torb a x*Torb b x=∑ i∈range 84×ˢrange 153,TD (Tri a b) i.1 i.2*hg i.1 i.2 x := by
  trans Torb (Tra (Tri a b)) x*Torb (Trr (Tri a b)) x
  --> ⊢ Torb a x * Torb b x = Torb (Tra (Tri a b)) x * Torb (Trr (Tri a b)) x
  · rcases ((H.1) a ha b hb).2 with h|h <;> rw [h.1,h.2]; /-> h : Tra (Tri a b) = b ∧ Trr (Tri a b) = a  ⊢ Torb a x * Torb b x = Torb b x * Torb a x -/ ring
  --> ⊢ Torb (Tra (Tri a b)) x * Torb (Trr (Tri a b)) x = …
  generalize Tri a b=r
  --> r : ℕ  ⊢ Torb (Tra r) x * Torb (Trr r) x = ∑ i ∈ range 84 ×ˢ range 153, TD r i.1 i.2 * hg i.1 i.2 x
  unfold Torb; rw [sum_mul_sum]; symm
  --> ⊢ … = ∑ i ∈ range 20, ∑ j ∈ range 20, (∑ e ∈ range 17, TP (Tra r) i e * prim (zml i) (zex e) 0 x) * ∑ e ∈ range 17, TP (Trr r) j e * prim (zml j) (zex e) 0 x
  conv_lhs => simp only [TD_eq,sum_mul]
  --> ⊢ ∑ x_1 ∈ range 84 ×ˢ range 153, ∑ x_2 ∈ range 20, ∑ i ∈ range 20, TPP (Tra r) (Trr r) x_2 i x_1.2 * zhc x_2 i x_1.1 x_1.2 * hg x_1.1 x_1.2 x = …
  rw [sum_comm]; sc m hm; rw [sum_comm]; sc n hn
  --> m : ℕ;  hh✝¹ : m ∈ range 20;  hm : m < 20;  n : ℕ;  hh✝ : n ∈ range 20;  hn : n < 20
  --> ⊢ ∑ x_1 ∈ range 84 ×ˢ range 153, TPP (Tra r) (Trr r) m n x_1.2 * zhc m n x_1.1 x_1.2 * hg x_1.1 x_1.2 x = (∑ e ∈ range 17, TP (Tra r) m e * prim (zml m) (zex e) 0 x) * ∑ e ∈ range 17, TP (Trr r) n e * prim (zml n) (zex e) 0 x
  rw [sum_product_right,sum_mul_sum]
  --> ⊢ ∑ y ∈ range 153, ∑ x_1 ∈ range 84, TPP (Tra r) (Trr r) m n (x_1, y).2 * zhc m n (x_1, y).1 (x_1, y).2 * hg (x_1, y).1 (x_1, y).2 x = ∑ i ∈ range 17, ∑ j ∈ range 17, TP (Tra r) m i * prim (zml m) (zex i) 0 x * (TP (Trr r) n j * prim (zml n) (zex j) 0 x)
  conv_lhs => simp only [mul_assoc,←mul_sum,zhc_eq G hm hn]; simp only [TPP,sum_mul]
  --> ⊢ ∑ x_1 ∈ range 153, ∑ x_2 ∈ range 17, ∑ i ∈ range 17, (if zqi x_2 i = x_1 then TP (Tra r) m x_2 * TP (Trr r) n i else 0) * prim (zl m n) (zq x_1) 0 x = …
  rw [sum_comm]; sc e he; rw [sum_comm]; sc f hf
  --> e : ℕ;  hh✝¹ : e ∈ range 17;  he : e < 17;  f : ℕ;  hh✝ : f ∈ range 17;  hf : f < 17
  --> ⊢ ∑ x_1 ∈ range 153, (if zqi e f = x_1 then TP (Tra r) m e * TP (Trr r) n f else 0) * prim (zl m n) (zq x_1) 0 x = TP (Tra r) m e * prim (zml m) (zex e) 0 x * (TP (Trr r) n f * prim (zml n) (zex f) 0 x)
  obtain ⟨u,v⟩ := G.1 e he f hf
  --> u : zqi e f < 153;  v : zqa (zqi e f) = e ∧ zqb (zqi e f) = f ∨ zqa (zqi e f) = f ∧ zqb (zqi e f) = e
  have : zq (zqi e f)=zex e+zex f := by rcases v with h|h <;> rw [zq,h.1,h.2]; /-> h : zqa (zqi e f) = f ∧ zqb (zqi e f) = e  ⊢ zex f + zex e = zex e + zex f -/ ring
  have k : mon (zl m n) x=mon (zml m) x*mon (zml n) x := (mon_mul _ _ _).symm
  simp only [ite_mul,zero_mul,sum_ite_eq,mem_range,u,if_true,this,prim,k,gau,neg_add,add_mul,exp_add]; /-> ⊢ TP (Tra r) m e * TP (Trr r) n f * (mon (zml m) x * mon (zml n) x * (rexp (-zex e * ‖x - cen 0‖ ^ 2) * rexp (-zex f * ‖x - cen 0‖ ^ 2))) = TP (Tra r) m e * (mon (zml m) x * rexp (-zex e * ‖x - cen 0‖ ^ 2)) * (TP (Trr r) n f * (mon (zml n) x * rexp (-zex f * ‖x - cen 0‖ ^ 2))) -/ ring
lemma Teri (G:Her.Facts) (H:TEri.Facts) {a b c d} (ha:a<Tno) (hb:b<Tno) (hc:c<Tno) (hd:d<Tno) : two 0 (fun x=>Torb a x*Torb b x) (fun x=>Torb c x*Torb d x)=TER (Tri a b) (Tri c d) := by
  simp only [two,Tdens G H ha hb,Tdens G H hc hd]
  --> ⊢ ∫ (x : Space) (y : Space), ((∑ i ∈ range 84 ×ˢ range 153, TD (Tri a b) i.1 i.2 * hg i.1 i.2 x) * ∑ i ∈ range 84 ×ˢ range 153, TD (Tri c d) i.1 i.2 * hg i.1 i.2 y) * ker 0 (x - y) = TER (Tri a b) (Tri c d)
  generalize Tri a b=r; generalize Tri c d=s
  --> r s : ℕ
  --> ⊢ ∫ (x : Space) (y : Space), ((∑ i ∈ range 84 ×ˢ range 153, TD r i.1 i.2 * hg i.1 i.2 x) * ∑ i ∈ range 84 ×ˢ range 153, TD s i.1 i.2 * hg i.1 i.2 y) * ker 0 (x - y) = TER r s
  rw [interaction_sum_sum (ρ:=fun i:ℕ×ℕ=>hg i.1 i.2) (σ:=fun i:ℕ×ℕ=>hg i.1 i.2) (ker_w _) _ _ _ _ (by intros; fun_prop) (by intros; fun_prop),sum_product,TER]
  --> ⊢ ∑ x ∈ range 84, ∑ y ∈ range 153, TD r (x, y).1 (x, y).2 * ∑ j ∈ range 84 ×ˢ range 153, TD s j.1 j.2 * ∫ (x_1 : Space) (y_1 : Space), hg (x, y).1 (x, y).2 x_1 * hg j.1 j.2 y_1 * ker 0 (x_1 - y_1) = ∑ t ∈ range 84, if TDz r t * TJz s t = 0 then 0 else TEs r s t 153
  sc t ht
  --> t : ℕ;  hh✝ : t ∈ range 84;  ht : t < 84
  --> ⊢ ∑ y ∈ range 153, TD r (t, y).1 (t, y).2 * ∑ j ∈ range 84 ×ˢ range 153, TD s j.1 j.2 * ∫ (x : Space) (y_1 : Space), hg (t, y).1 (t, y).2 x * hg j.1 j.2 y_1 * ker 0 (x - y_1) = …
  simp only [TEs_eq,TDg,TJU_eq]
  --> ⊢ ∑ x ∈ range 153, TD r t x * ∑ x_1 ∈ range 84 ×ˢ range 153, TD s x_1.1 x_1.2 * ∫ (x_2 : Space) (y : Space), hg t x x_2 * hg x_1.1 x_1.2 y * ker 0 (x_2 - y) = if TDz r t * TJz s t = 0 then 0 else ∑ x ∈ range 153, TD r t x * TJD s t x
  trans ∑ q∈range 153,TD r t q*TJD s t q
  --> ⊢ … = ∑ q ∈ range 153, TD r t q * TJD s t q
  · sc q hq; rw [sum_product,TJD]; refine congrArg _ ?_; sc u hu
    --> q : ℕ;  hh✝¹ : q ∈ range 153;  hq : q < 153;  u : ℕ;  hh✝ : u ∈ range 84;  hu : u < 84
    --> ⊢ ∑ y ∈ range 153, TD s (u, y).1 (u, y).2 * ∫ (x : Space) (y_1 : Space), hg t q x * hg (u, y).1 (u, y).2 y_1 * ker 0 (x - y_1) = if TDz s u * zp t u = 0 then 0 else zsg u * TJ1 s u (zs t u 0) (zs t u 1) (zs t u 2) q
    have := fun r=>hg_two G 0 q r ht hu
    --> this : ∀ (r : ℕ), two 0 (hg t q) (hg u r) = if zp t u = 0 then 0 else zsg u * zJ 0 (zs t u 0) (zs t u 1) (zs t u 2) q r
    unfold two at this; simp only [this,mul_eq_zero]
    --> this : ∀ (r : ℕ), ∫ (x : Space) (y : Space), hg t q x * hg u r y * ker 0 (x - y) = …
    --> ⊢ (∑ x ∈ range 153, TD s u x * if zp t u = 0 then 0 else zsg u * zJ 0 (zs t u 0) (zs t u 1) (zs t u 2) q x) = if TDz s u = 0 ∨ zp t u = 0 then 0 else …
    by_cases h:zp t u=0
    --> h : zp t u = 0
    · simp [h]
    --> h : ¬zp t u = 0
    by_cases k:TDz s u=0
    --> k : TDz s u = 0
    · simp [TD_old,k]
    --> k : ¬TDz s u = 0
    simp only [h,k,or_self,if_false,TJ1,TJs_eq,TDg,mul_sum]; sc i hi; /-> i : ℕ;  hh✝ : i ∈ range 153;  hi : i < 153  ⊢ TD s u i * (zsg u * zJ 0 (zs t u 0) (zs t u 1) (zs t u 2) q i) = zsg u * (TD s u i * zJ 0 (zs t u 0) (zs t u 1) (zs t u 2) q i) -/ ring
  --> ⊢ ∑ q ∈ range 153, TD r t q * TJD s t q = …
  refine (ite_eq_right_iff.2 fun h=>?_).symm
  --> h : TDz r t * TJz s t = 0  ⊢ 0 = ∑ q ∈ range 153, TD r t q * TJD s t q
  rcases mul_eq_zero.1 h with h|h
  --> h : TDz r t = 0
  · simp [TD_old,h]
  --> h : TJz s t = 0
  have : ∀q,TJD s t q=0 := fun q=>sum_eq_zero fun u hu=>if_pos (sum_eq_zero_iff.1 h u hu)
  simp [this]
end
end

-- Module Ci
def Ci.Facts : Prop :=
  (((0 : ℕ) < Numerics.«Tno») ∧ (∀ «i» : ℕ, «i» < Numerics.«Tnd» → (∀ «k» : ℕ, «k» < (5 : ℕ) → (((Numerics.«Ta» «i» «k») % (2 : ℕ)) = («k» / (3 : ℕ)))))) ∧
  ((0 : ℝ) < Numerics.«TNN») ∧
  (Numerics.«Tnd» = Numerics.«Tnd») ∧
  True
section
open QM QM.CI Finset Numerics Real MeasureTheory
noncomputable section
def st : ℕ→(ℕ→ℕ)→Vec
 | 0,_=>CI.basis ∅
 | n+1,a=>cre (a 0) (st n fun i=>a (i+1))
lemma of_it {p:Prop} [Decidable p] (h:(if p then 1 else 0)=1) : p := by by_contra k; simp [k] at h
lemma ast (p n) (a:ℕ→ℕ) : ann p (st (n+1) a)=∑ k∈range (n+1),(if p=a k then (-1:ℝ)^k else 0)•st n fun i=>a (Tsk k i) := …  -- left out, as it's proved elsewhere
lemma dst {M} (n) (a b:ℕ→ℕ) (h:a 0<M) : dot M (st (n+1) a) (st (n+1) b)=∑ k∈range (n+1),(if a 0=b k then (-1:ℝ)^k else 0)*dot M (st n fun i=>a (i+1)) (st n fun i=>b (Tsk k i)) := by
  rw [st,dot_cre h,ast]; /-> ⊢ ((dot M) (st n fun i => a (i + 1))) (∑ k ∈ range (n + 1), (if a 0 = b k then (-1) ^ k else 0) • st n fun i => b (Tsk k i)) = … -/ simp only [map_sum,map_smul,smul_eq_mul]
lemma dd0 {M} (a b:ℕ→ℕ) (h:∀i,a i<M) : dot M (st 0 a) (st 0 b)=Td0 0 := by
  rw [st,dot_basis (by simp)]; /-> ⊢ st 0 b ∅ = Td0 0 -/ simp [st,CI.basis,Td0]
lemma dd1 {M} (a b:ℕ→ℕ) (h:∀i,a i<M) : dot M (st 1 a) (st 1 b)=Td1 (a 0) (b 0) := by
  rw [dst _ a b (h 0)]; simp only [dd0 (fun i=>a (i+1)) _ fun _=>h _,sum_range_succ,sum_range_zero]; /-> ⊢ 0 + (if a 0 = b 0 then (-1) ^ 0 else 0) * Td0 0 = Td1 (a 0) (b 0) -/ norm_num [Tsk,Td1]
lemma dd2 {M} (a b:ℕ→ℕ) (h:∀i,a i<M) : dot M (st 2 a) (st 2 b)=Td2 (a 0) (a 1) (b 0) (b 1) := …  -- left out, as it's much like another proof
lemma dd3 {M} (a b:ℕ→ℕ) (h:∀i,a i<M) : dot M (st 3 a) (st 3 b)=Td3 (a 0) (a 1) (a 2) (b 0) (b 1) (b 2) := …  -- left out, as it's much like another proof
lemma zz3 (a0 a1 a2 b0 b1 b2) (x:ℝ) : (if Tz3 a0 a1 a2 b0 b1 b2=1 then 0 else x*Td3 a0 a1 a2 b0 b1 b2)=x*Td3 a0 a1 a2 b0 b1 b2 := by
  refine ite_eq_right_iff.2 fun h=>?_
  --> h : Tz3 a0 a1 a2 b0 b1 b2 = 1  ⊢ 0 = x * Td3 a0 a1 a2 b0 b1 b2
  have h := of_it h
  --> h : a2 ≠ b0 ∧ a2 ≠ b1 ∧ a2 ≠ b2 ∨ a1 ≠ b0 ∧ a1 ≠ b1 ∧ a1 ≠ b2 ∨ a0 ≠ b0 ∧ a0 ≠ b1 ∧ a0 ≠ b2
  casesm* _∨_ <;> casesm* _∧_ <;> simp [Td1,Td2,Td3, *]
lemma dd4 {M} (a b:ℕ→ℕ) (h:∀i,a i<M) : dot M (st 4 a) (st 4 b)=Td4 (a 0) (a 1) (a 2) (a 3) (b 0) (b 1) (b 2) (b 3) := …  -- left out, as it's much like another proof
lemma zz4 (a0 a1 a2 a3 b0 b1 b2 b3) (x:ℝ) : (if Tz4 a0 a1 a2 a3 b0 b1 b2 b3=1 then 0 else x*Td4 a0 a1 a2 a3 b0 b1 b2 b3)=x*Td4 a0 a1 a2 a3 b0 b1 b2 b3 := by
  refine ite_eq_right_iff.2 fun h=>?_
  --> h : Tz4 a0 a1 a2 a3 b0 b1 b2 b3 = 1  ⊢ 0 = x * Td4 a0 a1 a2 a3 b0 b1 b2 b3
  have h := of_it h
  --> h : a3 ≠ b0 ∧ a3 ≠ b1 ∧ a3 ≠ b2 ∧ a3 ≠ b3 ∨ a2 ≠ b0 ∧ a2 ≠ b1 ∧ a2 ≠ b2 ∧ a2 ≠ b3 ∨ a1 ≠ b0 ∧ a1 ≠ b1 ∧ a1 ≠ b2 ∧ a1 ≠ b3 ∨ a0 ≠ b0 ∧ a0 ≠ b1 ∧ a0 ≠ b2 ∧ a0 ≠ b3
  casesm* _∨_ <;> casesm* _∧_ <;> simp [Td1,Td2,Td3,Td4, *]
lemma dd5 {M} (a b:ℕ→ℕ) (h:∀i,a i<M) : dot M (st 5 a) (st 5 b)=Td5 (a 0) (a 1) (a 2) (a 3) (a 4) (b 0) (b 1) (b 2) (b 3) (b 4) := …  -- left out, as it's much like another proof
lemma zz5 (a0 a1 a2 a3 a4 b0 b1 b2 b3 b4) (x:ℝ) : (if Tz5 a0 a1 a2 a3 a4 b0 b1 b2 b3 b4=1 then 0 else x*Td5 a0 a1 a2 a3 a4 b0 b1 b2 b3 b4)=x*Td5 a0 a1 a2 a3 a4 b0 b1 b2 b3 b4 := by
  refine ite_eq_right_iff.2 fun h=>?_
  --> h : Tz5 a0 a1 a2 a3 a4 b0 b1 b2 b3 b4 = 1  ⊢ 0 = x * Td5 a0 a1 a2 a3 a4 b0 b1 b2 b3 b4
  have h := of_it h
  --> h : a4 ≠ b0 ∧ a4 ≠ b1 ∧ a4 ≠ b2 ∧ a4 ≠ b3 ∧ a4 ≠ b4 ∨ a3 ≠ b0 ∧ a3 ≠ b1 ∧ a3 ≠ b2 ∧ a3 ≠ b3 ∧ a3 ≠ b4 ∨ a2 ≠ b0 ∧ a2 ≠ b1 ∧ a2 ≠ b2 ∧ a2 ≠ b3 ∧ a2 ≠ b4 ∨ a1 ≠ b0 ∧ a1 ≠ b1 ∧ a1 ≠ b2 ∧ a1 ≠ b3 ∧ a1 ≠ b4 ∨ a0 ≠ b0 ∧ a0 ≠ b1 ∧ a0 ≠ b2 ∧ a0 ≠ b3 ∧ a0 ≠ b4
  casesm* _∨_ <;> casesm* _∧_ <;> simp [Td1,Td2,Td3,Td4,Td5, *]
lemma asum {M} (n) (a:ℕ→ℕ) (h:∀i,a i<M) (F:ℕ→Vec→ₗ[ℝ] ℝ) : ∑ p∈range M,F p (ann p (st (n+1) a))=∑ k∈range (n+1),(-1)^k*F (a k) (st n fun i=>a (Tsk k i)) := by
  simp only [ast,map_sum,map_smul]; rw [sum_comm]; /-> ⊢ ∑ y ∈ range (n + 1), ∑ x ∈ range M, (if x = a y then (-1) ^ y else 0) • (F x) (st n fun i => a (Tsk y i)) = … -/ simp [h]
lemma bsum {M} (n) (a b:ℕ→ℕ) (h:∀i,a i<M) (g:∀i,b i<M) (F:ℕ→ℕ→Vec→ₗ[ℝ] Vec→ₗ[ℝ] ℝ) : ∑ p∈range M,∑ q∈range M,F p q (ann p (st (n+1) a)) (ann q (st (n+1) b))=∑ k∈range (n+1),∑ l∈range (n+1),(-1)^k*(-1)^l*F (a k) (b l) (st n fun i=>a (Tsk k i)) (st n fun i=>b (Tsk l i)) := by
  simp only [asum n b g]; rw [sum_comm]; conv_rhs => rw [sum_comm]
  --> ⊢ ∑ y ∈ range (n + 1), ∑ x ∈ range M, (-1) ^ y * ((F x (b y)) ((ann x) (st (n + 1) a))) (st n fun i => b (Tsk y i)) = ∑ y ∈ range (n + 1), ∑ x ∈ range (n + 1), (-1) ^ x * (-1) ^ y * ((F (a x) (b y)) (st n fun i => a (Tsk x i))) (st n fun i => b (Tsk y i))
  sc l hl
  --> l : ℕ;  hh✝ : l ∈ range (n + 1);  hl : l < n + 1
  --> ⊢ ∑ x ∈ range M, (-1) ^ l * ((F x (b l)) ((ann x) (st (n + 1) a))) (st n fun i => b (Tsk l i)) = ∑ x ∈ range (n + 1), (-1) ^ x * (-1) ^ l * ((F (a x) (b l)) (st n fun i => a (Tsk x i))) (st n fun i => b (Tsk l i))
  have := asum n a h fun p=>(F p (b l)).flip (st n fun i=>b (Tsk l i))
  --> this : ∑ p ∈ range M, ((F p (b l)).flip (st n fun i => b (Tsk l i))) ((ann p) (st (n + 1) a)) = ∑ k ∈ range (n + 1), (-1) ^ k * ((F (a k) (b l)).flip (st n fun i => b (Tsk l i))) (st n fun i => a (Tsk k i))
  simp only [LinearMap.flip_apply] at this
  --> this : ∑ p ∈ range M, ((F p (b l)) ((ann p) (st (n + 1) a))) (st n fun i => b (Tsk l i)) = ∑ k ∈ range (n + 1), (-1) ^ k * ((F (a k) (b l)) (st n fun i => a (Tsk k i))) (st n fun i => b (Tsk l i))
  rw [←mul_sum,this,mul_sum]; sc k hk; /-> k : ℕ;  hh✝ : k ∈ range (n + 1);  hk : k < n + 1  ⊢ (-1) ^ l * ((-1) ^ k * ((F (a k) (b l)) (st n fun i => a (Tsk k i))) (st n fun i => b (Tsk l i))) = (-1) ^ k * (-1) ^ l * ((F (a k) (b l)) (st n fun i => a (Tsk k i))) (st n fun i => b (Tsk l i)) -/ ring
lemma cmem {M u d p} {v:Vec} (s) (hp:p<M) (hs:p%2=s) (h:v∈sector M (·%2) u d) : cre p v∈sector M (·%2) (u+(1-s)) (d+s) := by
  rw [mem_sector] at *; intro A hA
  --> h : ∀ (A : Finset ℕ), v A ≠ 0 → A ⊆ range M ∧ #A = u + d ∧ #({p ∈ A | p % 2 = 0}) = u ∧ #({p ∈ A | p % 2 = 1}) = d
  --> A : Finset ℕ;  hA : (cre p) v A ≠ 0
  --> ⊢ A ⊆ range M ∧ #A = u + (1 - s) + (d + s) ∧ #({p ∈ A | p % 2 = 0}) = u + (1 - s) ∧ #({p ∈ A | p % 2 = 1}) = d + s
  rw [cre_apply] at hA; split_ifs at hA with m
  swap; /-> m : p ∉ A;  hA : 0 ≠ 0 -/ simp at hA
  --> m : p ∈ A;  hA : phase p A * v (A.erase p) ≠ 0
  obtain ⟨a,b,c,e⟩ := h _ (right_ne_zero_of_mul hA)
  --> a : A.erase p ⊆ range M;  b : #(A.erase p) = u + d;  c : #({p ∈ A.erase p | p % 2 = 0}) = u
  --> e : #({p ∈ A.erase p | p % 2 = 1}) = d
  have n := notMem_erase p A
  --> n : p ∉ A.erase p
  rw [←insert_erase m]; generalize A.erase p=B at *
  --> B : Finset ℕ;  hA : phase p A * v B ≠ 0;  a : B ⊆ range M;  b : #B = u + d
  --> c : #({p ∈ B | p % 2 = 0}) = u;  e : #({p ∈ B | p % 2 = 1}) = d;  n : p ∉ B
  --> ⊢ insert p B ⊆ range M ∧ #(insert p B) = u + (1 - s) + (d + s) ∧ #({p ∈ insert p B | p % 2 = 0}) = u + (1 - s) ∧ #({p ∈ insert p B | p % 2 = 1}) = d + s
  refine ⟨insert_subset (mem_range.2 hp) a,?_⟩
  --> ⊢ #(insert p B) = u + (1 - s) + (d + s) ∧ #({p ∈ insert p B | p % 2 = 0}) = u + (1 - s) ∧ #({p ∈ insert p B | p % 2 = 1}) = d + s
  obtain rfl|rfl : s=0∨s=1 := by omega
  --> ⊢ #(insert p B) = u + (1 - 0) + (d + 0) ∧ #({p ∈ insert p B | p % 2 = 0}) = u + (1 - 0) ∧ #({p ∈ insert p B | p % 2 = 1}) = d + 0
  all_goals simp [filter_insert,hs,n,b,c,e]; omega
def tob := combine 340 tb TU
lemma tob_eq (a) : tob a=Torb a := by
  ext x; unfold tob combine Torb
  --> x : Space
  --> ⊢ ∑ p ∈ range 340, TU a p * tb p x = ∑ m ∈ range 20, ∑ e ∈ range 17, TP a m e * prim (zml m) (zex e) 0 x
  rw [←sum_product']
  --> ⊢ ∑ p ∈ range 340, TU a p * tb p x = ∑ x_1 ∈ range 20 ×ˢ range 17, TP a x_1.1 x_1.2 * prim (zml x_1.1) (zex x_1.2) 0 x
  refine sum_nbij' (fun p=>(p/17,p%17)) (fun p=>p.1*17+p.2) ?_ ?_ ?_ ?_ ?_
  --> ⊢ ∀ a ∈ range 340, (a / 17, a % 17) ∈ range 20 ×ˢ range 17
  iterate 4 (simp only [mem_range,mem_product,Prod.ext_iff]; intros; omega)
  --> ⊢ ∀ a_1 ∈ range 340, TU a a_1 * tb a_1 x = TP a (a_1 / 17, a_1 % 17).1 (a_1 / 17, a_1 % 17).2 * prim (zml (a_1 / 17, a_1 % 17).1) (zex (a_1 / 17, a_1 % 17).2) 0 x
  intro p _; /-> p : ℕ;  a✝ : p ∈ range 340  ⊢ TU a p * tb p x = TP a (p / 17, p % 17).1 (p / 17, p % 17).2 * prim (zml (p / 17, p % 17).1) (zex (p / 17, p % 17).2) 0 x -/ simp [TP,tb,Nat.div_add_mod']
lemma thc (t q z) : ∫ x,1/‖x-cen z‖*hg t q x=Thc t q z := by
  unfold hg; rw [hermiteGauss_coulomb (zqp q),hermiteCoulomb_eq]; unfold Thc; congr 2 <;> simp [cen]; /-> ⊢ -0.127 - (z - 0.127) = -z -/ ring
lemma vnw : Weight vnuc := by unfold vnuc; fun_prop
lemma th (G:Her.Facts) (E:TEri.Facts) {a b} (ha:a<Tno) (hb:b<Tno) : form₁ vnuc (Torb a) (Torb b)=Th a b := by
  have w := vnw
  --> w : Weight vnuc
  have : form₁ vnuc (Torb a) (Torb b)=form₁ (fun _=>0) (Torb a) (Torb b)+∫ x,vnuc x*(Torb a x*Torb b x) := by
    rw [form₁_eq w (Torb_T a) (Torb_T b),form₁_eq (by fun_prop) (Torb_T a) (Torb_T b)]; /-> ⊢ ∑ k, (∫ (x : Space), pd (unit k) (Torb a) x * pd (unit k) (Torb b) x) / 2 + … = (∑ k, (∫ (x : Space), pd (unit k) (Torb a) x * pd (unit k) (Torb b) x) / 2 + ∫ (x : Space), 0 * (Torb a x * Torb b x)) + ∫ (x : Space), vnuc x * (Torb a x * Torb b x) -/ simp
  --> this : form₁ vnuc (Torb a) (Torb b) = form₁ (fun x => 0) (Torb a) (Torb b) + ∫ (x : Space), vnuc x * (Torb a x * Torb b x)
  rw [this,Th]; refine congrArg₂ _ ?_ ?_
  --> ⊢ form₁ (fun x => 0) (Torb a) (Torb b) = ∑ p ∈ range 340, TU a p * ∑ q ∈ range 340, TK p q * TU b q
  · rw [←tob_eq,←tob_eq]; unfold tob combine
    --> ⊢ (form₁ (fun x => 0) (fun y => ∑ p ∈ range 340, TU a p * tb p y) fun y => ∑ p ∈ range 340, TU b p * tb p y) = …
    rw [form₁_sum_sum (by fun_prop) _ _ _ _ (fun p _=>tb_T p) fun p _=>tb_T p]
    --> ⊢ ∑ i ∈ range 340, ∑ j ∈ range 340, TU a i * form₁ (fun x => 0) (tb i) (tb j) * TU b j = …
    simp only [tkin,mul_sum]; sc p hp; sc q hq; /-> p : ℕ;  hh✝¹ : p ∈ range 340;  hp : p < 340;  q : ℕ;  hh✝ : q ∈ range 340;  hq : q < 340  ⊢ TU a p * TK p q * TU b q = TU a p * (TK p q * TU b q) -/ ring
  --> ⊢ ∫ (x : Space), vnuc x * (Torb a x * Torb b x) = ∑ t ∈ range 84, ∑ q ∈ range 153, TD (Tri a b) t q * TV t q
  simp only [Tdens G E ha hb,mul_sum,mul_left_comm (vnuc _)]
  --> ⊢ ∫ (x : Space), ∑ x_1 ∈ range 84 ×ˢ range 153, TD (Tri a b) x_1.1 x_1.2 * (vnuc x * hg x_1.1 x_1.2 x) = …
  rw [integral_finset_sum _ fun _ _=>by fun_prop,sum_product]; sc t ht; sc q hq
  --> t : ℕ;  hh✝¹ : t ∈ range 84;  ht : t < 84;  q : ℕ;  hh✝ : q ∈ range 153;  hq : q < 153
  --> ⊢ ∫ (a_1 : Space), TD (Tri a b) (t, q).1 (t, q).2 * (vnuc a_1 * hg (t, q).1 (t, q).2 a_1) = TD (Tri a b) t q * TV t q
  rw [integral_const_mul]; congr 1
  --> ⊢ ∫ (a : Space), vnuc a * hg (t, q).1 (t, q).2 a = TV t q
  simp only [vnuc,add_mul,mul_assoc]
  --> ⊢ ∫ (a : Space), -10 * (1 / ‖a - cen 0‖ * hg t q a) + -1 * (1 / ‖a - cen 1.4‖ * hg t q a) = TV t q
  rw [integral_add (by fun_prop) (by fun_prop),integral_const_mul,integral_const_mul,thc,thc,TV]; /-> ⊢ -10 * Thc t q 0 + -1 * Thc t q 1.4 = -10 * Thc t q 0 - Thc t q 1.4 -/ ring
lemma vn_eq (y) : -(nuclei.map fun n=>n.1/‖y-n.2‖).sum=vnuc y := by
  norm_num [nuclei,vnuc,cen]; /-> ⊢ -‖y - !₂[0, 0, 1273 / 1000]‖⁻¹ + -(10 / ‖y - !₂[0, 0, -(127 / 1000)]‖) = -(10 * ‖y - !₂[0, 0, -(127 / 1000)]‖⁻¹) + -‖y - !₂[0, 0, 1273 / 1000]‖⁻¹ -/ ring
lemma trialE (G:Her.Facts) (T:Tg.Facts) (E:TEri.Facts) (H:Ci.Facts) : (molecule 5 3 nuclei).groundEnergy≤TEE+nuclearRepulsion nuclei := by
  have lt (i k) : Ta i k<2*Tno := Nat.mod_lt _ (by have := (H.1).1; /-> i k : ℕ;  this : 0 < Tno  ⊢ 0 < 2 * Tno -/ omega)
  have B := SpinOrbitals.interleave (φ:=fun _=>tob) fun _ _=>torth T
  --> B : CI.SpinOrbitals (2 * Tno) (fun x => x % 2) fun p => tob (p / 2)
  let v := ∑ i∈range Tnd,Tci i•st 5 (Ta i)
  have m : v∈sector (2*Tno) (·%2) 3 2 := Submodule.sum_mem _ fun i hi=>Submodule.smul_mem _ _ (by
    --> i : ℕ;  hi : i ∈ range Tnd  ⊢ st 5 (Ta i) ∈ sector (2 * Tno) (fun x => x % 2) 3 2
    have s := (H.1).2 i (mem_range.1 hi)
    --> s : ∀ k < 5, Ta i k % 2 = k / 3
    exact cmem 0 (lt i 0) (s 0 (by omega)) (cmem 0 (lt i 1) (s 1 (by omega)) (cmem 0 (lt i 2) (s 2 (by omega)) (cmem 1 (lt i 3) (s 3 (by omega)) (cmem (u:=0) (d:=0) 1 (lt i 4) (s 4 (by omega)) (basis_mem (A:=∅) (by simp)))))))
  have n : dot (2*Tno) v v=TNN := by
    simp only [v,map_sum,map_smul,LinearMap.sum_apply,LinearMap.smul_apply,smul_eq_mul,mul_sum,TNN]; rw [sum_comm]; sc i hi; sc j hj
    --> i : ℕ;  hh✝¹ : i ∈ range Tnd;  hi : i < Tnd;  j : ℕ;  hh✝ : j ∈ range Tnd;  hj : j < Tnd
    --> ⊢ Tci j * (Tci i * ((dot (2 * Tno)) (st 5 (Ta i))) (st 5 (Ta j))) = Tci i * Te0 i j * Tci j
    rw [dd5 _ _ (lt i),Te0,zz5]; /-> ⊢ Tci j * (Tci i * Td5 (Ta i 0) (Ta i 1) (Ta i 2) (Ta i 3) (Ta i 4) (Ta j 0) (Ta j 1) (Ta j 2) (Ta j 3) (Ta j 4)) = Tci i * (1 * Td5 (Ta i 0) (Ta i 1) (Ta i 2) (Ta i 3) (Ta i 4) (Ta j 0) (Ta j 1) (Ta j 2) (Ta j 3) (Ta j 4)) * Tci j -/ ring
  have o := (overlap_wave (N:=5) B rfl m m).trans n
  --> o : ∫ (x : Config 5), wave 5 3 (2 * Tno) (fun x => x % 2) (fun p => tob (p / 2)) v x * wave 5 3 (2 * Tno) (fun x => x % 2) (fun p => tob (p / 2)) v x = TNN
  simp only [←sq] at o
  --> o : ∫ (x : Config 5), wave 5 3 (2 * Tno) (fun x => x % 2) (fun p => tob (p / 2)) v x ^ 2 = TNN
  refine (regular_molecule ..).groundEnergy_le ((smoothable_pauli 3).admits (trial_wave (v:=v) B) pauli_wave) (o ▸ (H.2.1)) (le_of_eq ?_)
  --> ⊢ (molecule 5 3 nuclei).energy (wave 5 3 (2 * Tno) (fun x => x % 2) (fun p => tob (p / 2)) v) = (TEE + nuclearRepulsion nuclei) * ∫ (x : Config 5), wave 5 3 (2 * Tno) (fun x => x % 2) (fun p => tob (p / 2)) v x ^ 2
  rw [o,←form_self,element_wave (elements_molecule 5 3 nuclei) B rfl m m]
  --> ⊢ element (2 * Tno) (fun x => x % 2) (nuclearRepulsion nuclei) (fun p q => form₁ (fun y => -(List.map (fun n => n.1 / ‖y - n.2‖) nuclei).sum) (tob (p / 2)) (tob (q / 2))) (fun p q r s => ∫ (y : Space) (z : Space), (tob (p / 2) * tob (q / 2)) y * (tob (r / 2) * tob (s / 2)) z / ‖y - z‖) v v = (TEE + nuclearRepulsion nuclei) * TNN
  have e (c h g) : element (2*Tno) (·%2) c h g v v=element (2*Tno) (·%2) 0 h g v v+c*TNN := by simp only [element,n]; ring
  rw [e,add_mul,TEE,div_mul_cancel₀ _ (H.2.1).ne',element_sum,add_left_inj]; sc i hi; sc j hj
  --> i : ℕ;  hh✝¹ : i ∈ range Tnd;  hi : i < Tnd;  j : ℕ;  hh✝ : j ∈ range Tnd;  hj : j < Tnd
  --> ⊢ Tci i * element (2 * Tno) (fun x => x % 2) 0 … … (st 5 (Ta i)) (st 5 (Ta j)) * Tci j = Tci i * (Te1 i j + Te2 i j / 2) * Tci j
  congr 2
  --> ⊢ … = Te1 i j + Te2 i j / 2
  have d {p} (h:p<2*Tno) : p/2<Tno := by omega
  simp only [element,zero_mul,zero_add,vn_eq,tob_eq]
  refine congrArg₂ _ ?_ (congrArg (·/(2:ℝ)) ?_)
  --> ⊢ ∑ x ∈ range (2 * Tno), ∑ x_1 ∈ range (2 * Tno), (if x % 2 = x_1 % 2 then form₁ (fun y => vnuc y) (Torb (x / 2)) (Torb (x_1 / 2)) else 0) * ((dot (2 * Tno)) ((ann x) (st 5 (Ta i)))) ((ann x_1) (st 5 (Ta j))) = Te1 i j
  · have := bsum 4 _ _ (lt i) (lt j) fun p q=>Th1 p q•dot (2*Tno)
    --> this : ∑ p ∈ range (2 * Tno), ∑ q ∈ range (2 * Tno), ((Th1 p q • dot (2 * Tno)) ((ann p) (st (4 + 1) (Ta i)))) ((ann q) (st (4 + 1) (Ta j))) = ∑ k ∈ range (4 + 1), ∑ l ∈ range (4 + 1), (-1) ^ k * (-1) ^ l * ((Th1 (Ta i k) (Ta j l) • dot (2 * Tno)) (st 4 fun i_1 => Ta i (Tsk k i_1))) (st 4 fun i => Ta j (Tsk l i))
    simp only [LinearMap.smul_apply,smul_eq_mul] at this
    --> this : ∑ x ∈ range (2 * Tno), ∑ x_1 ∈ range (2 * Tno), Th1 x x_1 * ((dot (2 * Tno)) ((ann x) (st (4 + 1) (Ta i)))) ((ann x_1) (st (4 + 1) (Ta j))) = ∑ x ∈ range (4 + 1), ∑ x_1 ∈ range (4 + 1), (-1) ^ x * (-1) ^ x_1 * (Th1 (Ta i x) (Ta j x_1) * ((dot (2 * Tno)) (st 4 fun i_1 => Ta i (Tsk x i_1))) (st 4 fun i => Ta j (Tsk x_1 i)))
    refine Eq.trans ?_ (this.trans ?_)
    --> ⊢ … = ∑ x ∈ range (2 * Tno), ∑ x_1 ∈ range (2 * Tno), Th1 x x_1 * ((dot (2 * Tno)) ((ann x) (st (4 + 1) (Ta i)))) ((ann x_1) (st (4 + 1) (Ta j)))
    · sc p hp; sc q hq; rw [th G E (d hp) (d hq)]; /-> p : ℕ;  hh✝¹ : p ∈ range (2 * Tno);  hp : p < 2 * Tno;  q : ℕ;  hh✝ : q ∈ range (2 * Tno);  hq : q < 2 * Tno  ⊢ (if p % 2 = q % 2 then Th (p / 2) (q / 2) else 0) * ((dot (2 * Tno)) ((ann p) (st 5 (Ta i)))) ((ann q) (st 5 (Ta j))) = Th1 p q * ((dot (2 * Tno)) ((ann p) (st (4 + 1) (Ta i)))) ((ann q) (st (4 + 1) (Ta j))) -/ rfl
    --> ⊢ ∑ x ∈ range (4 + 1), ∑ x_1 ∈ range (4 + 1), (-1) ^ x * (-1) ^ x_1 * (Th1 (Ta i x) (Ta j x_1) * ((dot (2 * Tno)) (st 4 fun i_1 => Ta i (Tsk x i_1))) (st 4 fun i => Ta j (Tsk x_1 i))) = Te1 i j
    unfold Te1; sc k hk; sc l hl; rw [zz4,dd4 _ _ fun _=>lt _ _]; ring
  --> ⊢ ∑ x ∈ range (2 * Tno), ∑ x_1 ∈ range (2 * Tno), ∑ x_2 ∈ range (2 * Tno), ∑ x_3 ∈ range (2 * Tno), (if x % 2 = x_1 % 2 ∧ x_2 % 2 = x_3 % 2 then ∫ (y : Space) (z : Space), (Torb (x / 2) * Torb (x_1 / 2)) y * (Torb (x_2 / 2) * Torb (x_3 / 2)) z / ‖y - z‖ else 0) * ((dot (2 * Tno)) ((ann x_2) ((ann x) (st 5 (Ta i))))) ((ann x_3) ((ann x_1) (st 5 (Ta j)))) = Te2 i j
  have := bsum 4 _ _ (lt i) (lt j) fun p q=>∑ r∈range (2*Tno),∑ s∈range (2*Tno),Tg2 p q r s•LinearMap.compl₁₂ (dot (2*Tno)) (ann r) (ann s)
  simp only [LinearMap.smul_apply,LinearMap.sum_apply,LinearMap.compl₁₂_apply,smul_eq_mul] at this
  refine Eq.trans ?_ (this.trans ?_)
  --> ⊢ … = ∑ x ∈ range (2 * Tno), ∑ x_1 ∈ range (2 * Tno), ∑ d ∈ range (2 * Tno), ∑ d_1 ∈ range (2 * Tno), Tg2 x x_1 d d_1 * ((dot (2 * Tno)) ((ann d) ((ann x) (st (4 + 1) (Ta i))))) ((ann d_1) ((ann x_1) (st (4 + 1) (Ta j))))
  · sc p hp; sc q hq; sc r hr; sc s hs
    --> p : ℕ;  hh✝³ : p ∈ range (2 * Tno);  hp : p < 2 * Tno;  q : ℕ;  hh✝² : q ∈ range (2 * Tno)
    --> hq : q < 2 * Tno;  r : ℕ;  hh✝¹ : r ∈ range (2 * Tno);  hr : r < 2 * Tno;  s : ℕ
    --> hh✝ : s ∈ range (2 * Tno);  hs : s < 2 * Tno
    --> ⊢ (if p % 2 = q % 2 ∧ r % 2 = s % 2 then ∫ (y : Space) (z : Space), (Torb (p / 2) * Torb (q / 2)) y * (Torb (r / 2) * Torb (s / 2)) z / ‖y - z‖ else 0) * ((dot (2 * Tno)) ((ann r) ((ann p) (st 5 (Ta i))))) ((ann s) ((ann q) (st 5 (Ta j)))) = Tg2 p q r s * ((dot (2 * Tno)) ((ann r) ((ann p) (st (4 + 1) (Ta i))))) ((ann s) ((ann q) (st (4 + 1) (Ta j))))
    rw [Tg2,←Teri G E (d hp) (d hq) (d hr) (d hs)]; /-> ⊢ … = (if p % 2 = q % 2 ∧ r % 2 = s % 2 then two 0 (fun x => Torb (p / 2) x * Torb (q / 2) x) fun x => Torb (r / 2) x * Torb (s / 2) x else 0) * … -/ simp [two,ker,div_eq_mul_inv]
  --> ⊢ ∑ x ∈ range (4 + 1), ∑ x_1 ∈ range (4 + 1), (-1) ^ x * (-1) ^ x_1 * ∑ d ∈ range (2 * Tno), ∑ d_1 ∈ range (2 * Tno), Tg2 (Ta i x) (Ta j x_1) d d_1 * ((dot (2 * Tno)) ((ann d) (st 4 fun i_1 => Ta i (Tsk x i_1)))) ((ann d_1) (st 4 fun i => Ta j (Tsk x_1 i))) = Te2 i j
  unfold Te2; sc k hk; sc l hl
  --> k : ℕ;  hh✝¹ : k ∈ range 5;  hk : k < 5;  l : ℕ;  hh✝ : l ∈ range 5;  hl : l < 5  ⊢ (long)
  have := bsum 3 _ _ (fun m=>lt i (Tsk k m)) (fun m=>lt j (Tsk l m)) fun r s=>Tg2 (Ta i k) (Ta j l) r s•dot (2*Tno)
  simp only [LinearMap.smul_apply,smul_eq_mul] at this
  rw [this]; simp only [mul_sum]; sc m hm; sc n hn
  --> m : ℕ;  hh✝¹ : m ∈ range 4;  hm : m < 4;  n : ℕ;  hh✝ : n ∈ range 4;  hn : n < 4  ⊢ (long)
  rw [zz3,dd3 _ _ fun _=>lt _ _]; simp only [Ta2]; ring
end
end

-- Module Ion
section
open QM Finset Real MeasureTheory
@[fun_prop] lemma vnW {N} (i:Fin N) : Weight fun x:Config N=>vnuc (x i) := by unfold vnuc; /-> ⊢ Weight fun x => -10 * (1 / ‖x i - cen 0‖) + -1 * (1 / ‖x i - cen 1.4‖) -/ fun_prop
lemma iW {N} {ψ w:Config N→ℝ} (h:Test ψ) (hw:Weight w) : Integrable fun x=>w x*ψ x^2 := by have := h.rapid; /-> this : Rapid ψ -/ fun_prop
lemma iC {N} {ψ w:Config N→ℝ} (h:Test ψ) (hw:Continuous w) : Integrable fun x=>w x*ψ x^2 := by
  simpa [sq,mul_assoc] using h.integrable_mul (hw.mul h.continuous)
lemma pW {N} {i j:Fin N} (h:i≠j) : Weight fun x:Config N=>1/‖x i-x j‖ := by fun_prop (disch:=assumption)
lemma enEE {N up} {ψ:Config N→ℝ} (h:Test ψ) : (molecule N up nuclei).energy ψ=EE vnuc ψ+nuclearRepulsion nuclei*∫ x,ψ x^2 := by
  rw [energy_eq (regular_molecule ..).weight (by fun_prop)]
  --> ⊢ ∑ i, (∫ (x : Config N), gradSqOf i ψ x) / (2 * (molecule N up nuclei).mass i) + ∫ (x : Fin N → Space), (molecule N up nuclei).potential x * ψ x ^ 2 = …
  have p (i:Fin N) (j) (hj:j∈Iio i) := iW h (pW (mem_Iio.1 hj).ne')
  --> p : ∀ (i j : Fin N), j ∈ Iio i → Integrable (fun x => 1 / ‖x i - x j‖ * ψ x ^ 2) volume
  have q (i) := integrable_finset_sum _ (p i)
  --> q : ∀ (i : Fin N), Integrable (fun a => ∑ i_1 < i, 1 / ‖a i - a i_1‖ * ψ a ^ 2) volume
  have r (i:Fin N) := (iW h (vnW i)).fun_add (q i)
  --> r : ∀ (i : Fin N), Integrable (fun i_1 => vnuc (i_1 i) * ψ i_1 ^ 2 + ∑ i_2 < i, 1 / ‖i_1 i - i_1 i_2‖ * ψ i_1 ^ 2) volume
  have e (x) : (molecule N up nuclei).potential x*ψ x^2=∑i,(vnuc (x i)*ψ x^2+∑j∈Iio i,1/‖x i-x j‖*ψ x^2)+nuclearRepulsion nuclei*ψ x^2 := by
    simp only [←sum_mul,←add_mul,←vn_eq,neg_add_eq_sub]; /-> ⊢ … = (∑ i, (∑ i_1 < i, 1 / ‖x i - x i_1‖ - (List.map (fun n => n.1 / ‖x i - n.2‖) nuclei).sum) + nuclearRepulsion nuclei) * ψ x ^ 2 -/ rfl
  simp only [e]
  --> ⊢ … + ∫ (x : Fin N → Space), ∑ i, (vnuc (x i) * ψ x ^ 2 + ∑ j < i, 1 / ‖x i - x j‖ * ψ x ^ 2) + nuclearRepulsion nuclei * ψ x ^ 2 = …
  rw [integral_add (integrable_finset_sum _ fun i _=>r i) (iC h continuous_const),integral_finset_sum _ fun i _=>r i,integral_const_mul]
  --> ⊢ … + ((∑ i, ∫ (a : Config N), vnuc (a i) * ψ a ^ 2 + ∑ i_1 < i, 1 / ‖a i - a i_1‖ * ψ a ^ 2) + nuclearRepulsion nuclei * ∫ (a : Config N), ψ a ^ 2) = …
  simp only [fun i=>integral_add (iW h (vnW i)) (q i),fun i=>integral_finset_sum _ (p i),EE,sum_add_distrib,molecule,mul_one,add_assoc]
lemma EEa {N} {ψ:Config N→ℝ} (h:Test ψ) {v:Fn} (hv:Continuous v) : EE (fun x=>vnuc x+v x) ψ=EE vnuc ψ+∑i,∫ x,v (x i)*ψ x^2 := by
  simp only [EE,add_mul,fun i=>integral_add (iW h (vnW i)) (iC h (w:=fun x=>v (x i)) (by fun_prop)),sum_add_distrib]; /-> ⊢ ∑ x, (∫ (x_1 : Config N), gradSqOf x ψ x_1) / 2 + ((∑ x, ∫ (a : Config N), vnuc (a x) * ψ a ^ 2) + ∑ x, ∫ (a : Config N), v (a x) * ψ a ^ 2) + ∑ i, ∑ j < i, ∫ (x : Config N), 1 / ‖x i - x j‖ * ψ x ^ 2 = ((∑ x, (∫ (x_1 : Config N), gradSqOf x ψ x_1) / 2 + ∑ x, ∫ (x_1 : Config N), vnuc (x_1 x) * ψ x_1 ^ 2) + ∑ i, ∑ j < i, ∫ (x : Config N), 1 / ‖x i - x j‖ * ψ x ^ 2) + ∑ x, ∫ (a : Config N), v (a x) * ψ a ^ 2 -/ ring
lemma unn {N up E} (h:∀ψ,(molecule N up nuclei).IsState ψ→E≤(molecule N up nuclei).energy ψ) {ψ} (t:Test ψ) (p:Pauli up ψ) : E*∫ x,ψ x^2≤(molecule N up nuclei).energy ψ :=
  have R := regular_molecule N up nuclei
  (R.le_groundEnergy_iff.1 (R.le_groundEnergy_iff_states.2 h)).admits R.weight (t.admits p)
lemma ion {E:ℝ} (h:∀up≤4,∀u:Config 4→ℝ,Test u→Pauli up u→E*∫ x,u x^2≤EE vnuc u) {ψ:Config 5→ℝ} (t:Test ψ) {φ} (p:Pauli 3 φ) (i:Fin 5) (v:Fn) (hv:∀x,ψ x=v (x i)*φ x) : E*(∫ x,ψ x^2)+((∫ x,gradSqOf i ψ x)/2+∫ x,vnuc (x i)*ψ x^2)≤EE vnuc ψ := by
  have he := Fin.succAbove_right_injective (p:=i)
  --> he : Function.Injective i.succAbove
  let s := Slice.several _ he
  have a (a) := lifts_gradSqOf t he a (w:=fun _=>1) (by fun_prop)
  --> a : ∀ (a : Fin 4), (Slice.several i.succAbove he).Lifts ψ (fun u => ∫ (y : Config 4), 1 * gradSqOf a u y) (∫ (x : Config 5), 1 * gradSqOf (i.succAbove a) ψ x)
  simp only [one_mul] at a
  --> a : ∀ (a : Fin 4), … ψ (fun u => ∫ (y : Config 4), gradSqOf a u y) (∫ (x : Config 5), gradSqOf (i.succAbove a) ψ x)
  have b := Slice.Lifts.sum univ fun j _=>((a j).div_const 2).add (s.lifts_mean t.rapid (vnW j))
  --> b : (Slice.several i.succAbove he).Lifts ψ (fun u => ∑ a, ((∫ (y : Config 4), gradSqOf a u y) / 2 + ∫ (y : Config 4), vnuc (y a) * u y ^ 2)) (∑ a, ((∫ (x : Config 5), gradSqOf (i.succAbove a) ψ x) / 2 + ∫ (x : Config (4 + 1)), vnuc (s.get x a) * ψ x ^ 2))
  have c := Slice.Lifts.sum univ fun (j:Fin 4) _=>Slice.Lifts.sum (Iio j) fun k hk=>s.lifts_mean t.rapid (pW (mem_Iio.1 hk).ne')
  --> c : s.Lifts ψ (fun u => ∑ a, ∑ a_1 < a, ∫ (y : Config 4), 1 / ‖y a - y a_1‖ * u y ^ 2) (∑ a, ∑ a_1 < a, ∫ (x : Config (4 + 1)), 1 / ‖s.get x a - s.get x a_1‖ * ψ x ^ 2)
  have d := ((s.lifts_sq t.rapid).const_mul E).le (b.add c) fun x=>h (if i.val<3 then 2 else 3) (by split_ifs <;> omega) _ (s.test t x) (by
    --> x : Config (4 + 1)  ⊢ Pauli (if ↑i < 3 then 2 else 3) fun y => ψ (s.put x y)
    have q := Slice.several_pauli (up':=if i.val<3 then 2 else 3) (he:=he) (hψ:=p) (x:=x) (h:=by clear * -; revert i; /-> ⊢ ∀ (i : Fin 5) (a b : Fin 4), ((↑a < if ↑i < 3 then 2 else 3) ↔ ↑b < if ↑i < 3 then 2 else 3) → (↑(i.succAbove a) < 3 ↔ ↑(i.succAbove b) < 3) -/ decide)
    --> q : Pauli (if ↑i < 3 then 2 else 3) fun y => φ ((Slice.several i.succAbove he).put x y)
    have o (y) : s.put x y i=x i := Slice.several_put_other (he:=he) (x:=x) (y:=y) (h:=fun a=>Fin.ne_succAbove i a)
    intro a b n u y
    --> a b : Fin 4;  n : a ≠ b;  u : (↑a < if ↑i < 3 then 2 else 3) ↔ ↑b < if ↑i < 3 then 2 else 3
    --> y : Fin 4 → Space  ⊢ (fun y => ψ (s.put x y)) (y ∘ ⇑(Equiv.swap a b)) = -(fun y => ψ (s.put x y)) y
    have := q a b n u y
    --> this : (fun y => φ ((Slice.several i.succAbove he).put x y)) (y ∘ ⇑(Equiv.swap a b)) = -(fun y => φ ((Slice.several i.succAbove he).put x y)) y
    simp only [hv,o,←mul_neg]; /-> ⊢ v (x i) * φ (s.put x (y ∘ ⇑(Equiv.swap a b))) = v (x i) * -φ (s.put x y) -/ exact congrArg _ this)
  --> d : E * ∫ (x : Config (4 + 1)), ψ x ^ 2 ≤ ∑ a, ((∫ (x : Config 5), gradSqOf (i.succAbove a) ψ x) / 2 + ∫ (x : Config (4 + 1)), vnuc (s.get x a) * ψ x ^ 2) + ∑ a, ∑ a_1 < a, ∫ (x : Config (4 + 1)), 1 / ‖s.get x a - s.get x a_1‖ * ψ x ^ 2
  have g (x j) : s.get x j=x (i.succAbove j) := rfl
  simp only [g] at d
  --> d : E * ∫ (x : Config (4 + 1)), ψ x ^ 2 ≤ ∑ x, ((∫ (x_1 : Config 5), gradSqOf (i.succAbove x) ψ x_1) / 2 + ∫ (x_1 : Config (4 + 1)), vnuc (x_1 (i.succAbove x)) * ψ x_1 ^ 2) + ∑ x, ∑ x_1 < x, ∫ (x_2 : Config (4 + 1)), 1 / ‖x_2 (i.succAbove x) - x_2 (i.succAbove x_1)‖ * ψ x_2 ^ 2
  have k (F:Fin 5→Fin 5→ℝ) (h:∀a b,0≤F a b) : ∑a:Fin 4,∑b∈Iio a,F (i.succAbove a) (i.succAbove b)≤∑a,∑b∈Iio a,F a b := by
    rw [Fin.sum_univ_succAbove _ i]
    --> ⊢ … ≤ ∑ b < i, F i b + ∑ i_1, ∑ b < i.succAbove i_1, F (i.succAbove i_1) b
    refine le_add_of_nonneg_of_le (sum_nonneg fun _ _=>h ..) (sum_le_sum fun a _=>?_)
    --> a : Fin 4;  x✝ : a ∈ univ
    --> ⊢ ∑ b < a, F (i.succAbove a) (i.succAbove b) ≤ ∑ b < i.succAbove a, F (i.succAbove a) b
    rw [←sum_image he.injOn]
    --> ⊢ ∑ x ∈ image i.succAbove (Iio a), F (i.succAbove a) x ≤ ∑ b < i.succAbove a, F (i.succAbove a) b
    exact sum_le_sum_of_subset_of_nonneg (by simp [image_subset_iff]) fun _ _ _=>h ..
  have := k (fun a b=>∫ x,1/‖x a-x b‖*ψ x^2) fun a b=>by positivity
  --> this : ∑ a, ∑ b < a, ∫ (x : Config 5), 1 / ‖x (i.succAbove a) - x (i.succAbove b)‖ * ψ x ^ 2 ≤ ∑ a, ∑ b < a, ∫ (x : Config 5), 1 / ‖x a - x b‖ * ψ x ^ 2
  rw [EE,Fin.sum_univ_succAbove _ i]; /-> ⊢ … ≤ ((∫ (x : Config 5), gradSqOf i ψ x) / 2 + ∫ (x : Config 5), vnuc (x i) * ψ x ^ 2) + ∑ i_1, ((∫ (x : Config 5), gradSqOf (i.succAbove i_1) ψ x) / 2 + ∫ (x : Config 5), vnuc (x (i.succAbove i_1)) * ψ x ^ 2) + ∑ i, ∑ j < i, ∫ (x : Config 5), 1 / ‖x i - x j‖ * ψ x ^ 2 -/ linarith
lemma outer {ψ:Config 5→ℝ} (t:Test ψ) (i:Fin 5) (I:ℝ) : ∫ x,(I-0.505-10/max (‖x i‖-0.127) 0.0004)*ψ x^2≤I*(∫ x,ψ x^2)+((∫ x,gradSqOf i ψ x)/2+∫ x,vnuc (x i)*ψ x^2) := by
  have a := hardy_nucleus t i (cen 0)
  --> a : ∫ (x : Config 5), 1 / ‖x i - cen 0‖ ^ 2 * ψ x ^ 2 ≤ 4 * ∫ (x : Config 5), gradSqOf i ψ x
  have b := coulomb_nucleus_le t i (cen 1.4) 1.009
  --> b : 2 * 1.009 * ∫ (x : Config 5), 1 / ‖x i - cen 1.4‖ * ψ x ^ 2 ≤ (∫ (x : Config 5), gradSqOf i ψ x) + 1.009 ^ 2 * ∫ (x : Config 5), ψ x ^ 2
  have i0 := iC t (continuous_const (y:=I-0.505))
  --> i0 : Integrable (fun x => (I - 0.505) * ψ x ^ 2) volume
  have i1 := iW t (vnW i)
  --> i1 : Integrable (fun x => vnuc (x i) * ψ x ^ 2) volume
  have i2 := iW t (w:=fun x=>1/‖x i-cen 1.4‖) (by fun_prop)
  --> i2 : Integrable (fun x => 1 / ‖x i - cen 1.4‖ * ψ x ^ 2) volume
  have i3 := (iW t (w:=fun x=>1/‖x i-cen 0‖^2) (by fun_prop)).const_mul 0.001
  --> i3 : Integrable (fun x => 1e-3 * (1 / ‖x i - cen 0‖ ^ 2 * ψ x ^ 2)) volume
  have c := integral_mono (iC t (w:=fun x=>I-0.505-10/max (‖x i‖-0.127) 0.0004) (by fun_prop (disch:=intros;positivity))) (((i0.fun_add i1).fun_add i2).fun_add i3) fun x=>by
    --> x : Config 5
    --> ⊢ … ≤ (I - 0.505) * ψ x ^ 2 + vnuc (x i) * ψ x ^ 2 + 1 / ‖x i - cen 1.4‖ * ψ x ^ 2 + 1e-3 * (1 / ‖x i - cen 0‖ ^ 2 * ψ x ^ 2)
    have n : ‖cen 0‖=0.127 := by simp [cen,EuclideanSpace.norm_eq,Fin.sum_univ_three]; rw [sqrt_sq]; /-> ⊢ 0 ≤ 0.127 -/ norm_num
    have : 10*(1/‖x i-cen 0‖)≤10/max (‖x i‖-0.127) 0.0004+0.001*(1/‖x i-cen 0‖^2) := by
      rcases le_total (‖x i‖-0.127) 0.0004 with h|h
      --> h : ‖x i‖ - 0.127 ≤ 4e-4
      · rw [max_eq_right h,←one_div_pow]; /-> ⊢ 10 * (1 / ‖x i - cen 0‖) ≤ 10 / 4e-4 + 1e-3 * (1 / ‖x i - cen 0‖) ^ 2 -/ nlinarith [sq_nonneg (1/‖x i-cen 0‖-5000)]
      --> h : 4e-4 ≤ ‖x i‖ - 0.127
      rw [max_eq_left h,mul_one_div]
      --> ⊢ 10 / ‖x i - cen 0‖ ≤ 10 / (‖x i‖ - 0.127) + 1e-3 * (1 / ‖x i - cen 0‖ ^ 2)
      exact le_add_of_le_of_nonneg (div_le_div_of_nonneg_left (by norm_num) (by linarith) (n ▸ norm_sub_norm_le _ _)) (by positivity)
    simp only [vnuc]; /-> ⊢ … ≤ (I - 0.505) * ψ x ^ 2 + (-10 * (1 / ‖x i - cen 0‖) + -1 * (1 / ‖x i - cen 1.4‖)) * ψ x ^ 2 + 1 / ‖x i - cen 1.4‖ * ψ x ^ 2 + … -/ linarith [mul_le_mul_of_nonneg_right this (sq_nonneg (ψ x))]
  --> c : ∫ (x : Config 5), (I - 0.505 - 10 / max (‖x i‖ - 0.127) 4e-4) * ψ x ^ 2 ≤ ∫ (x : Config 5), (I - 0.505) * ψ x ^ 2 + vnuc (x i) * ψ x ^ 2 + 1 / ‖x i - cen 1.4‖ * ψ x ^ 2 + 1e-3 * (1 / ‖x i - cen 0‖ ^ 2 * ψ x ^ 2)
  rw [integral_add ((i0.fun_add i1).fun_add i2) i3,integral_add (i0.fun_add i1) i2,integral_add i0 i1,integral_const_mul,integral_const_mul] at c
  --> c : … ≤ ((((I - 0.505) * ∫ (a : Config 5), ψ a ^ 2) + ∫ (a : Config 5), vnuc (a i) * ψ a ^ 2) + ∫ (a : Config 5), 1 / ‖a i - cen 1.4‖ * ψ a ^ 2) + 1e-3 * ∫ (a : Config 5), 1 / ‖a i - cen 0‖ ^ 2 * ψ a ^ 2
  have : 0≤∫ x,ψ x^2 := by positivity
  have : 0≤∫ x,gradSqOf i ψ x := by unfold gradSqOf; /-> ⊢ 0 ≤ ∫ (x : Config 5), ∑ k, pd (unitOf i k) ψ x ^ 2 -/ positivity
  linarith
lemma tmul {ψ c:Config 5→ℝ} (t:Test ψ) (h:ContDiff ℝ (⊤:ℕ∞) c) : Test fun x=>c x*ψ x := ⟨h.mul t.smooth,t.compact.mul_left⟩
noncomputable def cc (g:Fin 5→ Config 5→ℝ) (x:Config 5) := (√(1+∑i,g i x^2))⁻¹
lemma ccn (g x) : cc g x^2*(1+∑i,g i x^2)=1 := by rw [cc,inv_pow,sq_sqrt (by positivity),inv_mul_cancel₀ (by positivity)]
lemma ccs {g:Fin 5→ Config 5→ℝ} (h:∀i,ContDiff ℝ (⊤:ℕ∞) (g i)) : ContDiff ℝ (⊤:ℕ∞) (cc g) := by unfold cc; /-> ⊢ ContDiff ℝ ↑⊤ fun x => (√(1 + ∑ i, g i x ^ 2))⁻¹ -/ fun_prop (disch:=intros;positivity)
lemma imsp {g:Fin 5→ Config 5→ℝ} (h:∀i,ContDiff ℝ (⊤:ℕ∞) (g i)) {ψ:Config 5→ℝ} (t:Test ψ) (v x) : pd v (fun x=>cc g x*ψ x) x^2+∑i,pd v (fun x=>g i x*(cc g x*ψ x)) x^2≤pd v ψ x^2+(∑i,pd v (g i) x^2)*ψ x^2 := by
  have d (i) := (h i).differentiable (by simp) x
  --> d : ∀ (i : Fin 5), DifferentiableAt ℝ (g i) x
  have e := t.smooth.differentiable (by simp) x
  --> e : DifferentiableAt ℝ ψ x
  have c := (ccs h).differentiable (by simp) x
  --> c : DifferentiableAt ℝ (cc g) x
  have a := (HasFDerivAt.fun_sum (u:=univ) fun i _=>(d i).hasFDerivAt.pow 2).const_add 1
  --> a : HasFDerivAt (fun x => 1 + ∑ i, g i x ^ 2) (∑ i, (2 • g i x ^ (2 - 1)) • fderiv ℝ (g i) x) x
  have n : 0<1+∑i,g i x^2 := by positivity
  have k : pd v (cc g) x= -cc g x^3*∑i,g i x*pd v (g i) x := by
    refine (pd_comp (f:=fun x=>1+∑i,g i x^2) ((hasDerivAt_sqrt n.ne').fun_inv (by positivity)) a.differentiableAt).trans ?_
    --> ⊢ -(1 / (2 * √(1 + ∑ i, g i x ^ 2))) / √(1 + ∑ i, g i x ^ 2) ^ 2 * pd v (fun x => 1 + ∑ i, g i x ^ 2) x = …
    rw [pd,a.fderiv]; simp [cc,pd,mul_assoc,←mul_sum,-sq_sqrt]; /-> ⊢ -((√(1 + ∑ i, g i x ^ 2))⁻¹ * 2⁻¹) / √(1 + ∑ i, g i x ^ 2) ^ 2 * (2 * ∑ i, g i x * (fderiv ℝ (g i) x) v) = -((√(1 + ∑ i, g i x ^ 2) ^ 3)⁻¹ * ∑ i, g i x * (fderiv ℝ (g i) x) v) -/ ring
  simp only [fun i=>pd_mul (v:=v) (d i) (c.fun_mul e),pd_mul c e,k]
  --> ⊢ ((-cc g x ^ 3 * ∑ i, g i x * pd v (g i) x) * ψ x + cc g x * pd v ψ x) ^ 2 + ∑ x_1, (pd v (g x_1) x * (cc g x * ψ x) + g x_1 x * ((-cc g x ^ 3 * ∑ i, g i x * pd v (g i) x) * ψ x + cc g x * pd v ψ x)) ^ 2 ≤ …
  have m := ccn g x
  --> m : cc g x ^ 2 * (1 + ∑ i, g i x ^ 2) = 1
  have l : cc g x^2≤1 := by linarith [show 0≤cc g x^2*∑i,g i x^2 by positivity]
  have l := mul_le_mul_of_nonneg_right l (show 0≤(∑i,pd v (g i) x^2)*ψ x^2 by positivity)
  --> l : cc g x ^ 2 * ((∑ i, pd v (g i) x ^ 2) * ψ x ^ 2) ≤ 1 * ((∑ i, pd v (g i) x ^ 2) * ψ x ^ 2)
  have z (a b:ℝ) : ∑i,(pd v (g i) x*a+g i x*b)^2=a^2*(∑i,pd v (g i) x^2)+2*a*b*(∑i,g i x*pd v (g i) x)+b^2*∑i,g i x^2 := by simp only [Fin.sum_univ_five]; ring
  rw [z]
  --> ⊢ … + ((cc g x * ψ x) ^ 2 * ∑ i, pd v (g i) x ^ 2 + 2 * (cc g x * ψ x) * … * ∑ i, g i x * pd v (g i) x + ((-cc g x ^ 3 * ∑ i, g i x * pd v (g i) x) * ψ x + cc g x * pd v ψ x) ^ 2 * ∑ i, g i x ^ 2) ≤ …
  generalize (∑i,g i x*pd v (g i) x)=P
  --> P : ℝ
  --> ⊢ (-cc g x ^ 3 * P * ψ x + cc g x * pd v ψ x) ^ 2 + (… + 2 * (cc g x * ψ x) * (-cc g x ^ 3 * P * ψ x + cc g x * pd v ψ x) * P + (-cc g x ^ 3 * P * ψ x + cc g x * pd v ψ x) ^ 2 * ∑ i, g i x ^ 2) ≤ …
  linear_combination l+(pd v ψ x-cc g x^2*P*ψ x)^2*m+sq_nonneg (cc g x^2*P*ψ x)
lemma ims2 {g:Fin 5→ Config 5→ℝ} {ψ w:Config 5→ℝ} (t:Test ψ) (h:∀i,ContDiff ℝ (⊤:ℕ∞) (g i)) (hw:Continuous w) (b:∀x,(∑j,∑i,gradSqOf i (g j) x)/2≤w x) : (molecule 5 3 nuclei).energy (fun x=>cc g x*ψ x)+∑i,(molecule 5 3 nuclei).energy (fun x=>g i x*(cc g x*ψ x))≤(molecule 5 3 nuclei).energy ψ+∫ x,w x*ψ x^2 := by
  have I {u:Config 5→ℝ} (t:Test u) : Integrable fun x=>kinetic (molecule 5 3 nuclei).mass u x+(molecule 5 3 nuclei).potential x*u x^2 := by
    refine Integrable.fun_add (integrable_finset_sum _ fun i _=>integrable_finset_sum _ fun k _=>Integrable.div_const ?_ _) (iW t (regular_molecule ..).weight)
    --> i : Fin 5;  x✝¹ : i ∈ univ;  k : Fin 3;  x✝ : k ∈ univ
    --> ⊢ Integrable (fun a => (fderiv ℝ u a) (Pi.single i (EuclideanSpace.single k 1)) ^ 2) volume
    have := iC (show Test (pd (unitOf i k) u) by fun_prop) (continuous_const (y:=1))
    --> this : Integrable (fun x => 1 * pd (unitOf i k) u x ^ 2) volume
    simp only [one_mul] at this; /-> this : Integrable (fun x => pd (unitOf i k) u x ^ 2) volume -/ exact this
  have c := I (tmul t (ccs h)); have s (i) (_:i∈univ) := I (tmul (tmul t (ccs h)) (h i))
  --> c : Integrable (fun x => kinetic (molecule 5 3 nuclei).mass (fun x => cc g x * ψ x) x + (molecule 5 3 nuclei).potential x * (cc g x * ψ x) ^ 2) volume
  --> s : ∀ i ∈ univ, Integrable (fun x => kinetic (molecule 5 3 nuclei).mass (fun x => g i x * (cc g x * ψ x)) x + (molecule 5 3 nuclei).potential x * (g i x * (cc g x * ψ x)) ^ 2) volume
  have S := integrable_finset_sum _ s
  --> S : Integrable (fun a => ∑ i, (kinetic (molecule 5 3 nuclei).mass (fun x => g i x * (cc g x * ψ x)) a + (molecule 5 3 nuclei).potential a * (g i a * (cc g a * ψ a)) ^ 2)) volume
  unfold Particles.energy
  rw [←integral_finset_sum _ s,←integral_add c S,←integral_add (I t) (iC t hw)]
  --> ⊢ ∫ (a : Fin 5 → Space), kinetic (molecule 5 3 nuclei).mass (fun x => cc g x * ψ x) a + (molecule 5 3 nuclei).potential a * (cc g a * ψ a) ^ 2 + ∑ i, (kinetic (molecule 5 3 nuclei).mass (fun x => g i x * (cc g x * ψ x)) a + (molecule 5 3 nuclei).potential a * (g i a * (cc g a * ψ a)) ^ 2) ≤ ∫ (a : Fin 5 → Space), kinetic (molecule 5 3 nuclei).mass ψ a + (molecule 5 3 nuclei).potential a * ψ a ^ 2 + w a * ψ a ^ 2
  refine integral_mono (c.add S) ((I t).add (iC t hw)) fun x=>?_
  --> x : Fin 5 → Space
  --> ⊢ kinetic (molecule 5 3 nuclei).mass (fun x => cc g x * ψ x) x + (molecule 5 3 nuclei).potential x * (cc g x * ψ x) ^ 2 + ∑ i, (kinetic (molecule 5 3 nuclei).mass (fun x => g i x * (cc g x * ψ x)) x + (molecule 5 3 nuclei).potential x * (g i x * (cc g x * ψ x)) ^ 2) ≤ kinetic (molecule 5 3 nuclei).mass ψ x + (molecule 5 3 nuclei).potential x * ψ x ^ 2 + w x * ψ x ^ 2
  have K (u) : kinetic (molecule 5 3 nuclei).mass u x=∑i,∑k,pd (unitOf i k) u x^2/(2*1) := rfl
  have a := sum_le_sum (s:=univ) fun i _=>sum_le_sum (s:=univ) fun k _=>imsp h t (unitOf i k) x
  --> a : ∑ i, ∑ i_1, (pd (unitOf i i_1) (fun x => cc g x * ψ x) x ^ 2 + ∑ i_2, pd (unitOf i i_1) (fun x => g i_2 x * (cc g x * ψ x)) x ^ 2) ≤ ∑ i, ∑ i_1, (pd (unitOf i i_1) ψ x ^ 2 + (∑ i_2, pd (unitOf i i_1) (g i_2) x ^ 2) * ψ x ^ 2)
  have b := mul_le_mul_of_nonneg_right (b x) (sq_nonneg (ψ x))
  --> b : (∑ j, ∑ i, gradSqOf i (g j) x) / 2 * ψ x ^ 2 ≤ w x * ψ x ^ 2
  have m := ccn g x
  --> m : cc g x ^ 2 * (1 + ∑ i, g i x ^ 2) = 1
  simp only [K,gradSqOf,Fin.sum_univ_five,Fin.sum_univ_three] at a b m ⊢
  --> m : cc g x ^ 2 * (1 + (g 0 x ^ 2 + g 1 x ^ 2 + g 2 x ^ 2 + g 3 x ^ 2 + g 4 x ^ 2)) = 1  ⊢ (long)
  linear_combination a/2+b+(molecule 5 3 nuclei).potential x*ψ x^2*m
lemma grd {p:ℝ→ℝ} {d} {x:Config 5} {i} (h:HasDerivAt p d (‖x i‖^2)) : ∑j,gradSqOf j (fun x=>p (‖x i‖^2)) x=d^2*(4*‖x i‖^2) := by
  have a := (hasFDerivAt_apply (𝕜:=ℝ) i x).norm_sq
  --> a : HasFDerivAt (fun x => ‖x i‖ ^ 2) (2 • (innerSL ℝ) (x i) ∘SL ContinuousLinearMap.proj i) x
  have b (j k) : pd (unitOf j k) (fun x:Config 5=>p (‖x i‖^2)) x=if j=i then d*(2*x i k) else 0 := by
    rw [pd_comp (f:=fun x:Config 5=>‖x i‖^2) h a.differentiableAt,pd,a.fderiv]
    --> ⊢ d * (2 • (innerSL ℝ) (x i) ∘SL ContinuousLinearMap.proj i) (unitOf j k) = …
    by_cases e:j=i <;> simp [unitOf,QM.unit,e,EuclideanSpace.inner_single_right]
  simp only [gradSqOf,b]; rw [sum_comm]
  --> ⊢ ∑ y, ∑ x_1, (if x_1 = i then d * (2 * (x i).ofLp y) else 0) ^ 2 = d ^ 2 * (4 * ‖x i‖ ^ 2)
  simp [EuclideanSpace.norm_sq_eq,Fin.sum_univ_three]; /-> ⊢ (d * (2 * (x i).ofLp 0)) ^ 2 + (d * (2 * (x i).ofLp 1)) ^ 2 + (d * (2 * (x i).ofLp 2)) ^ 2 = d ^ 2 * (4 * ((x i).ofLp 0 ^ 2 + (x i).ofLp 1 ^ 2 + (x i).ofLp 2 ^ 2)) -/ ring
end

-- Module UOne
def UOne.Facts : Prop :=
  ((∀ «j» : ℕ, «j» < Numerics.«UnJ» → (((Numerics.«Ucf» (4 : ℕ) «j») = (0 : ℝ)) ∨ ((Numerics.«Uja» «j») = (0 : ℝ)))) ∧ ((∑ «j» ∈ Finset.range Numerics.«UnJ», (Numerics.«Ucf» (4 : ℕ) «j»)) = (1 : ℝ))) ∧
  (((0 : ℝ) < Numerics.«Ut») ∧ ((Numerics.«Ut» < (1 : ℝ)) ∧ (((0 : ℝ) ≤ … (the rest restates the numerics in Lean)
section
open QM Finset Numerics Real
noncomputable section
lemma Uexp (e) : 0<Uexx e := lt_max_of_lt_left (by norm_num)
lemma Ujap (e) : 0≤Uja e := abs_nonneg _
def Upot (s:ℕ) : Fn := fun x=>∑ j∈range UnJ,Upw s j*gau (Uja j) (zseg (Useg j)) x
@[fun_prop] lemma Upot_t (s) : Tempered (Upot s) := by
  have := fun j=>gau_t (zseg (Useg j)) (Ujap j)
  --> this : ∀ (j : ℕ), Tempered (gau (Uja j) (zseg (Useg j)))
  have k : ∀u:ℕ→Fn,(∀j,Tempered (u j))→Tempered fun x=>∑ j∈range UnJ,Upw s j*u j x := fun u h=>by fun_prop
  exact k _ this
def Upr (l:ℕ→ℕ) (e:ℕ) : Fn := prim l (Uexx e) (zseg (Uet e))
@[fun_prop] lemma Upr_T (l e) : Trial (Upr l e) := prim_T _ _ (Uexp e)
lemma UYr_eq (e f s t n k) : UYr e f s t n k=∑ i∈range UnJ,∑ j∈range (i+1),if Uwt s t i j=0 then 0 else Uwt s t i j*gy n k (Uep e f 0+Ujp i j 0) (Uep e f 1+Ujp i j 1) (Uep e f 2+Ujp i j 2) := by
  unfold UYr; sc i hi; sc j hj
  --> i : ℕ;  hh✝¹ : i ∈ range UnJ;  hi : i < UnJ;  j : ℕ;  hh✝ : j ∈ range (i + 1);  hj : j < i + 1
  --> ⊢ (if Uwz s t i j = 0 then 0 else Uwt s t i j * UK5 e f i j n k) = …
  have a : ∀p q,UK3 e f i j p q=UK1 e f i j := by
    intro p q; unfold UK3; split_ifs with h
    --> p q : ℕ;  h : Utb p = e ∧ Uta p = f ∧ Uta q = i ∧ Utb q = j  ⊢ UK2 p q = UK1 e f i j
    · simp only [UK2,h]
    --> p q : ℕ;  h : ¬(Utb p = e ∧ Uta p = f ∧ Uta q = i ∧ Utb q = j)  ⊢ UK1 e f i j = UK1 e f i j
    · rfl
  have b : ∀a b:ℝ,UK4 n k (0.5/a) b=(1/(2*a))^n*mom k (1/(2*a)) (b/a) := by
    intro a b; rw [UK4,show 2*b*(0.5/a)=b/a by ring,show 0.5/a=1/(2*a) by ring]
    --> a b : ℝ
    --> ⊢ (if k = 0 then (1 / (2 * a)) ^ n else (1 / (2 * a)) ^ n * mtl (k - 1) 1 (1 / (2 * a)) (b / a) 1 (b / a)) = …
    cases k <;> simp only [mom] <;> (conv_rhs => rw [mtl]) <;> simp
  refine if_congr (by simp [Uwz]) rfl ?_
  --> ⊢ Uwt s t i j * UK5 e f i j n k = …
  simp only [UK5,a,b,UK1,UK0,gy,mul_assoc]
lemma UZs_eq (e f s t n k b i w) : UZs e f s t n k b i w=∑ v∈range w,if Uzm s t b i v=0 then 0 else Uwt s t i v*UK7 e f i v n k := by
  induction w with
  --> ⊢ UZs e f s t n k b i 0 = ∑ v ∈ range 0, if Uzm s t b i v = 0 then 0 else Uwt s t i v * UK7 e f i v n k
  | zero => rw [UZs]; /-> ⊢ (if 0 = 0 then 0 else if Uzm s t b i (0 - 1) = 0 then UZs e f s t n k b i (0 - 1) else UZs e f s t n k b i (0 - 1) + Uwt s t i (0 - 1) * UK7 e f i (0 - 1) n k) = … -/ simp
  --> ih : UZs e f s t n k b i w = ∑ v ∈ range w, if Uzm s t b i v = 0 then 0 else Uwt s t i v * UK7 e f i v n k
  --> ⊢ UZs e f s t n k b i (w + 1) = ∑ v ∈ range (w + 1), …
  | succ w ih => rw [UZs,sum_range_succ,←ih]; simp only [Nat.add_sub_cancel,Nat.add_one_ne_zero,if_false,dite_false]; /-> ⊢ (if Uzm s t b i w = 0 then UZs e f s t n k b i w else UZs e f s t n k b i w + Uwt s t i w * UK7 e f i w n k) = UZs e f s t n k b i w + if Uzm s t b i w = 0 then 0 else Uwt s t i w * UK7 e f i w n k -/ split_ifs <;> simp
lemma UYq_eq (e f s t n k) (h:2*n+k<Ulim e f s t) : UYq e f s t n k=UYr e f s t n k := by
  have a (i j p q) : UK3 e f i j p q=UK1 e f i j := by
    unfold UK3; split_ifs with h
    --> h : Utb p = e ∧ Uta p = f ∧ Uta q = i ∧ Utb q = j  ⊢ UK2 p q = UK1 e f i j
    · simp only [UK2,h]
    --> h : ¬(Utb p = e ∧ Uta p = f ∧ Uta q = i ∧ Utb q = j)  ⊢ UK1 e f i j = UK1 e f i j
    · rfl
  have z (n k) : UZr e f s t n k=∑ i∈range UnJ,∑ j∈range (i+1),Uwt s t i j*(UK6 e f i j n k*(Uep e f 1+Ujp i j 1)^k) := by
    unfold UZr; sc i hi; rw [UZs_eq]; sc j hj
    --> i : ℕ;  hh✝¹ : i ∈ range UnJ;  hi : i < UnJ;  j : ℕ;  hh✝ : j ∈ range (i + 1);  hj : j < i + 1
    --> ⊢ (if Uzm s t (Uzb e f k) i j = 0 then 0 else Uwt s t i j * UK7 e f i j n k) = …
    by_cases a:Uwt s t i j=0
    --> a : Uwt s t i j = 0
    · simp [a]
    --> a : ¬Uwt s t i j = 0
    by_cases b:k=0
    --> b : k = 0
    · simp [Uzm,Uwz,Uzb,UK7,a,b]
    --> b : ¬k = 0
    simp [Uzm,Uwz,Uzb,UK7,Uez,Ujz,a,b]
    --> ⊢ Uep e f 1 = 0 → Ujp i j 1 = 0 → UK6 e f i j n k = 0 ∨ Uep e f 1 + Ujp i j 1 = 0
    intro c d; /-> c : Uep e f 1 = 0;  d : Ujp i j 1 = 0 -/ simp [c,d]
  unfold UYq; split_ifs with hk; swap; /-> hk : ¬k < 17  ⊢ UYr e f s t n k = UYr e f s t n k -/ rfl
  --> hk : k < 17
  --> ⊢ ∑ j ∈ range (k / 2 + 1), ↑k.factorial / (↑j.factorial * ↑(k - 2 * j).factorial * ↑(4 ^ j) * ↑(2 ^ n)) * UZt e f s t (n + j) (k - 2 * j) = UYr e f s t n k
  rw [sum_congr rfl fun j hj=>by rw [UZt,if_pos (by have := mem_range.1 hj; omega),z],UYr_eq]
  --> ⊢ ∑ j ∈ range (k / 2 + 1), … * ∑ i ∈ range UnJ, ∑ j_1 ∈ range (i + 1), Uwt s t i j_1 * (UK6 e f i j_1 (n + j) (k - 2 * j) * (Uep e f 1 + Ujp i j_1 1) ^ (k - 2 * j)) = ∑ i ∈ range UnJ, ∑ j ∈ range (i + 1), if Uwt s t i j = 0 then 0 else Uwt s t i j * gy n k (Uep e f 0 + Ujp i j 0) (Uep e f 1 + Ujp i j 1) (Uep e f 2 + Ujp i j 2)
  simp only [mul_sum]; rw [sum_comm]; sc i hi; rw [sum_comm]; sc j hj
  --> i : ℕ;  hh✝¹ : i ∈ range UnJ;  hi : i < UnJ;  j : ℕ;  hh✝ : j ∈ range (i + 1);  hj : j < i + 1
  --> ⊢ ∑ x ∈ range (k / 2 + 1), ↑k.factorial / (↑x.factorial * ↑(k - 2 * x).factorial * ↑(4 ^ x) * ↑(2 ^ n)) * (Uwt s t i j * (UK6 e f i j (n + x) (k - 2 * x) * (Uep e f 1 + Ujp i j 1) ^ (k - 2 * x))) = …
  simp only [zg,gy,UK6,a,UK1,UK0]
  rw [mul_assoc _ (_^n),momx _ _ _ hk,mul_sum,mul_sum]; sc l hl; push_cast; /-> l : ℕ;  hh✝ : l ∈ range (k / 2 + 1);  hl : l < k / 2 + 1  ⊢ (long) -/ ring
lemma UI_eq (e f s t l m) : ip (fun x=>Upot s x*Upr l e x) (fun x=>Upot t x*Upr m f x)=UI e f s t (l 0+m 0) (l 1+m 1) (l 2+m 2) := by
  have y : UY=UYr := by ext; unfold UY UYt; split_ifs with h; /-> h : 2 * x✝¹ + x✝ < Ulim x✝⁵ x✝⁴ x✝³ x✝²  ⊢ UYq x✝⁵ x✝⁴ x✝³ x✝² x✝¹ x✝ = UYr x✝⁵ x✝⁴ x✝³ x✝² x✝¹ x✝ -/ exacts [UYq_eq _ _ _ _ _ _ h,rfl]
  have s1 : ∀e f,UYr e f=UYr f e := fun e f=>by
    --> ⊢ UYr e f = UYr f e
    have : Uep e f=Uep f e := by ext; /-> ⊢ Uep e f x✝ = Uep f e x✝ -/ exact add_comm _ _
    ext; /-> ⊢ UYr e f x✝³ x✝² x✝¹ x✝ = UYr f e x✝³ x✝² x✝¹ x✝ -/ simp only [UYr_eq,this]
  have s2 : UYr e f t s=UYr e f s t := by
    have : Uwt t s=Uwt s t := by
      ext i j; unfold Uwt; /-> i j : ℕ  ⊢ (if j < i then Upw t i * Upw s j + Upw t j * Upw s i else Upw t i * Upw s i) = if j < i then Upw s i * Upw t j + Upw s j * Upw t i else Upw s i * Upw t i -/ split_ifs <;> ring
    ext; /-> ⊢ UYr e f t s x✝¹ x✝ = UYr e f s t x✝¹ x✝ -/ simp only [UYr_eq,this]
  have E : ∀x y z,UI e f s t x y z=dfac x*dfac y*UYr e f s t (x/2+y/2) z := fun a b z=>by
    --> a b z : ℕ  ⊢ UI e f s t a b z = dfac a * dfac b * UYr e f s t (a / 2 + b / 2) z
    unfold UI; split_ifs with h
    --> h : a % 2 = 1 ∨ b % 2 = 1  ⊢ 0 = dfac a * dfac b * UYr e f s t (a / 2 + b / 2) z
    · rcases h with h|h <;> simp [dfac_eq,df_odd _ h]
    --> h : ¬(a % 2 = 1 ∨ b % 2 = 1)
    --> ⊢ dfac a * dfac b * UY (min e f) (max e f) (min s t) (max s t) (a / 2 + b / 2) z = …
    · rw [y]; /-> ⊢ dfac a * dfac b * UYr (min e f) (max e f) (min s t) (max s t) (a / 2 + b / 2) z = … -/ rcases le_total e f with h|h <;> rcases le_total s t with k|k <;> simp only [min_eq_left,min_eq_right,max_eq_left,max_eq_right,h,k,s1 f e,s2]
  let u := fun l e j x=>gau (Uja j) (zseg (Useg j)) x*Upr l e x
  have T : ∀l e j,Trial (u l e j) := fun l e j=>by have := gau_t (zseg (Useg j)) (Ujap j); simp only [u]; /-> s2 : UYr e✝ f t s = UYr e✝ f s t;  E : ∀ (x y z : ℕ), UI e✝ f s t x y z = dfac x * dfac y * UYr e✝ f s t (x / 2 + y / 2) z;  j : ℕ;  this : Tempered (gau (Uja j) (zseg (Useg j)))  ⊢ Trial fun x => gau (Uja j) (zseg (Useg j)) x * Upr l e x -/ fun_prop
  have L : ∀s l e,(fun x=>Upot s x*Upr l e x)=lc UnJ (Upw s) (u l e) := fun s l e=>by ext; /-> s2 : UYr e✝ f t s✝ = UYr e✝ f s✝ t;  E : ∀ (x y z : ℕ), UI e✝ f s✝ t x y z = dfac x * dfac y * UYr e✝ f s✝ t (x / 2 + y / 2) z;  x✝ : Space  ⊢ Upot s x✝ * Upr l e x✝ = lc UnJ (Upw s) (u l e) x✝ -/ simp [lc,Upot,u,sum_mul,mul_assoc]
  have K : ∀i j,ip (u l e i) (u m f j)=_ := fun i j=>Eq.trans (by
    --> i j : ℕ
    --> ⊢ ip (u l e i) (u m f j) = ∫ (x : Space), mon (fun k => l k + m k) x * gn (Uep e f 0 + Ujp i j 0) (Uep e f 1 + Ujp i j 1) (Uep e f 2 + Ujp i j 2) x
    unfold ip; congr 1; ext x
    --> x : Space  ⊢ u l e i x * u m f j x = …
    simp only [u,Upr,prim,gau_gn,Uep,Ujp,←gn_mul,←mon_mul,pow_zero,pow_one,mul_one,sq,mul_assoc]; ring)
    (gn_int (fun k=>l k+m k) (a:=Uep e f 0+Ujp i j 0) (Uep e f 1+Ujp i j 1) (Uep e f 2+Ujp i j 2) (by simp [Uep,Ujp]; /-> i j : ℕ  ⊢ 0 < Uexx e + Uexx f + (Uja i + Uja j) -/ linarith [Uexp e,Uexp f,Ujap i,Ujap j]))
  --> K : ∀ (i j : ℕ), ip (u l e i) (u m f j) = dfac (l 0 + m 0) * dfac (l 1 + m 1) * gy ((l 0 + m 0) / 2 + (l 1 + m 1) / 2) (l 2 + m 2) (Uep e f 0 + Ujp i j 0) (Uep e f 1 + Ujp i j 1) (Uep e f 2 + Ujp i j 2)
  rw [L,L,ip_lc (T _ _) (lc_T (T _ _)),E,UYr_eq]
  --> ⊢ ∑ i ∈ range UnJ, Upw s i * ip (u l e i) (lc UnJ (Upw t) (u m f)) = dfac (l 0 + m 0) * dfac (l 1 + m 1) * ∑ i ∈ range UnJ, ∑ j ∈ range (i + 1), if Uwt s t i j = 0 then 0 else Uwt s t i j * gy ((l 0 + m 0) / 2 + (l 1 + m 1) / 2) (l 2 + m 2) (Uep e f 0 + Ujp i j 0) (Uep e f 1 + Ujp i j 1) (Uep e f 2 + Ujp i j 2)
  simp only [ip_cl (T _ _) (T _ _ _),zg,mul_sum]
  --> ⊢ ∑ x ∈ range UnJ, ∑ i ∈ range UnJ, Upw s x * (Upw t i * ip (u l e x) (u m f i)) = ∑ x ∈ range UnJ, ∑ i ∈ range (x + 1), dfac (l 0 + m 0) * dfac (l 1 + m 1) * (Uwt s t x i * gy ((l 0 + m 0) / 2 + (l 1 + m 1) / 2) (l 2 + m 2) (Uep e f 0 + Ujp x i 0) (Uep e f 1 + Ujp x i 1) (Uep e f 2 + Ujp x i 2))
  rw [tri]; sc i hi; sc j hj
  --> i : ℕ;  hh✝¹ : i ∈ range UnJ;  hi : i < UnJ;  j : ℕ;  hh✝ : j ∈ range (i + 1);  hj : j < i + 1
  --> ⊢ (if j < i then Upw s i * (Upw t j * ip (u l e i) (u m f j)) + Upw s j * (Upw t i * ip (u l e j) (u m f i)) else Upw s i * (Upw t j * ip (u l e i) (u m f j))) = dfac (l 0 + m 0) * dfac (l 1 + m 1) * (Uwt s t i j * gy ((l 0 + m 0) / 2 + (l 1 + m 1) / 2) (l 2 + m 2) (Uep e f 0 + Ujp i j 0) (Uep e f 1 + Ujp i j 1) (Uep e f 2 + Ujp i j 2))
  have : Ujp j i=Ujp i j := by ext; /-> ⊢ Ujp j i x✝ = Ujp i j x✝ -/ exact add_comm _ _
  simp only [K,this,Uwt]; split_ifs
  --> h✝ : j < i  ⊢ (long)
  · ring
  --> h✝ : ¬j < i
  --> ⊢ Upw s i * (Upw t j * (dfac (l 0 + m 0) * dfac (l 1 + m 1) * …)) = dfac (l 0 + m 0) * dfac (l 1 + m 1) * (Upw s i * Upw t i * gy ((l 0 + m 0) / 2 + (l 1 + m 1) / 2) (l 2 + m 2) (Uep e f 0 + Ujp i j 0) (Uep e f 1 + Ujp i j 1) (Uep e f 2 + Ujp i j 2))
  · obtain rfl : j=i := by omega
    --> ⊢ Upw s j * (Upw t j * (dfac (l 0 + m 0) * dfac (l 1 + m 1) * gy ((l 0 + m 0) / 2 + (l 1 + m 1) / 2) (l 2 + m 2) (Uep e f 0 + Ujp j j 0) (Uep e f 1 + Ujp j j 1) (Uep e f 2 + Ujp j j 2))) = dfac (l 0 + m 0) * dfac (l 1 + m 1) * (Upw s j * Upw t j * gy ((l 0 + m 0) / 2 + (l 1 + m 1) / 2) (l 2 + m 2) (Uep e f 0 + Ujp j j 0) (Uep e f 1 + Ujp j j 1) (Uep e f 2 + Ujp j j 2))
    ring
def Uph (s i:ℕ) : Fn := lc (Una s) (Uco s i) fun d x=>Upot s x*Upr (Ull s i d) (Upe i) x
lemma Uph_T (s i) : Trial (Uph s i) := lc_T fun _=>by fun_prop
def Uuu (o r s:ℕ) := lc Unp (Uu o r) (Uph s)
lemma Uuu_T (o r s) : Trial (Uuu o r s) := lc_T (Uph_T s)
def Uww (o r:ℕ) := lc 4 (Uop o) (Uuu o r)
lemma Uww_T (o r) : Trial (Uww o r) := lc_T (Uuu_T o r)
lemma UTs_eq (j t o r s w) : UTs j t o r s w=∑ v∈range w,if Uuz o r v*Upm j v=0 then 0 else Uu o r v*UGT j t s v := by
  induction w with
  --> ⊢ UTs j t o r s 0 = ∑ v ∈ range 0, if Uuz o r v * Upm j v = 0 then 0 else Uu o r v * UGT j t s v
  | zero => rw [UTs]; /-> ⊢ (if 0 = 0 then 0 else if Uuz o r (0 - 1) * Upm j (0 - 1) = 0 then UTs j t o r s (0 - 1) else UTs j t o r s (0 - 1) + Uu o r (0 - 1) * UGT j t s (0 - 1)) = … -/ simp
  --> ih : UTs j t o r s w = ∑ v ∈ range w, if Uuz o r v * Upm j v = 0 then 0 else Uu o r v * UGT j t s v
  --> ⊢ UTs j t o r s (w + 1) = ∑ v ∈ range (w + 1), if Uuz o r v * Upm j v = 0 then 0 else Uu o r v * UGT j t s v
  | succ w ih => rw [UTs,sum_range_succ,←ih]; simp only [Nat.add_sub_cancel,Nat.add_one_ne_zero,if_false,dite_false]; /-> ⊢ (if Uuz o r w * Upm j w = 0 then UTs j t o r s w else UTs j t o r s w + Uu o r w * UGT j t s w) = UTs j t o r s w + if Uuz o r w * Upm j w = 0 then 0 else Uu o r w * UGT j t s w -/ split_ifs <;> simp
lemma UWs_eq (o r p q t w) : UWs o r p q t w=∑ v∈range w,if Uuz p q v=0 then 0 else Uu p q v*UTT v t o r := by
  induction w with
  --> ⊢ UWs o r p q t 0 = ∑ v ∈ range 0, if Uuz p q v = 0 then 0 else Uu p q v * UTT v t o r
  | zero => rw [UWs]; /-> ⊢ (if 0 = 0 then 0 else if Uuz p q (0 - 1) = 0 then UWs o r p q t (0 - 1) else UWs o r p q t (0 - 1) + Uu p q (0 - 1) * UTT (0 - 1) t o r) = … -/ simp
  --> ih : UWs o r p q t w = ∑ v ∈ range w, if Uuz p q v = 0 then 0 else Uu p q v * UTT v t o r
  --> ⊢ UWs o r p q t (w + 1) = ∑ v ∈ range (w + 1), if Uuz p q v = 0 then 0 else Uu p q v * UTT v t o r
  | succ w ih => rw [UWs,sum_range_succ,←ih]; simp only [Nat.add_sub_cancel,Nat.add_one_ne_zero,if_false,dite_false]; /-> ⊢ (if Uuz p q w = 0 then UWs o r p q t w else UWs o r p q t w + Uu p q w * UTT w t o r) = UWs o r p q t w + if Uuz p q w = 0 then 0 else Uu p q w * UTT w t o r -/ split_ifs <;> simp
lemma Ullp {s i d} (h:¬Uco s i d=0) (k) (hk:k<2) : Ull s i d k%2=Upl i k%2 := by
  unfold Ull; split_ifs with c; swap; /-> c : ¬(s = 1 ∧ k = d / 5)  ⊢ Upl i k % 2 = Upl i k % 2 -/ rfl
  --> c : s = 1 ∧ k = d / 5  ⊢ (Upl i (d / 5) + d % 5 - 2) % 2 = Upl i k % 2
  obtain ⟨rfl,c⟩ := c
  --> c : k = d / 5;  h : ¬Uco 1 i d = 0
  simp only [Uco,←c,if_true,if_neg hk.ne] at h ⊢
  --> h : ¬kco (Upl i k) (Uexx (Upe i)) 0 (d % 5) = 0  ⊢ (Upl i k + d % 5 - 2) % 2 = Upl i k % 2
  have := Nat.mod_lt d (show 0<5 by norm_num)
  --> this : d % 5 < 5
  generalize d%5=z at *
  --> z : ℕ;  h : ¬kco (Upl i k) (Uexx (Upe i)) 0 z = 0;  this : z < 5
  --> ⊢ (Upl i k + z - 2) % 2 = Upl i k % 2
  interval_cases z <;> simp [kco] at h <;> omega
lemma UGT_eq (j t s i) : UGT j t s i=UGm i j s t := by
  refine ite_eq_right_iff.2 fun h=>(sum_eq_zero fun a _=>ite_eq_left_iff.2 fun ha=>mul_eq_zero_of_right _ (sum_eq_zero fun b _=>ite_eq_left_iff.2 fun hb=>mul_eq_zero_of_right _ (if_pos ?_))).symm
  --> h : Upm j i = 0;  a : ℕ;  x✝¹ : a ∈ range (Una s);  ha : ¬Uco s i a = 0;  b : ℕ
  --> x✝ : b ∈ range (Una t);  hb : ¬Uco t j b = 0
  --> ⊢ (Ull s i a 0 + Ull t j b 0) % 2 = 1 ∨ (Ull s i a 1 + Ull t j b 1) % 2 = 1
  have := Ullp ha 0; have := Ullp ha 1; have := Ullp hb 0; have := Ullp hb 1
  --> this✝² : 0 < 2 → Ull s i a 0 % 2 = Upl i 0 % 2;  this✝¹ : 1 < 2 → Ull s i a 1 % 2 = Upl i 1 % 2
  --> this✝ : 0 < 2 → Ull t j b 0 % 2 = Upl j 0 % 2;  this : 1 < 2 → Ull t j b 1 % 2 = Upl j 1 % 2
  unfold Upm at h; /-> h : (if (Upl i 0 + Upl j 0) % 2 = 1 ∨ (Upl i 1 + Upl j 1) % 2 = 1 then 0 else 1) = 0 -/ split_ifs at h <;> omega
lemma UTs2 (j t o r s) : (if UTz j o r=0 then 0 else UTs j t o r s Unp)=∑ i∈range Unp,Uu o r i*UGT j t s i := by
  rw [UTs_eq,ite_eq_right_iff.2 fun h:UTz j o r=0=>(sum_eq_zero fun i hi=>if_pos (sum_eq_zero_iff.1 h i hi)).symm]
  --> ⊢ (∑ x ∈ range Unp, if Uuz o r x * Upm j x = 0 then 0 else Uu o r x * UGT j t s x) = …
  sc i hi; refine ite_eq_right_iff.2 fun h=>?_
  --> i : ℕ;  hh✝ : i ∈ range Unp;  hi : i < Unp;  h : Uuz o r i * Upm j i = 0
  --> ⊢ 0 = Uu o r i * UGT j t s i
  rcases mul_eq_zero.1 h with h|h
  --> h : Uuz o r i = 0
  · simp [Uuz] at h; /-> h : Uu o r i = 0 -/ simp [h]
  --> h : Upm j i = 0
  · simp [UGT,h]
lemma Uuz0 (o r i) : Uuz o r i=0↔Uu o r i=0 := by simp [Uuz]
lemma UW_eq (o r p q t) : UW o r p q t=ip (Uww o r) (Uuu p q t) := by
  simp only [UW,UWs_eq,Uuz0,UTT,UTs2,UGT_eq,UGm,zg]
  --> ⊢ ∑ x ∈ range Unp, Uu p q x * ∑ x_1 ∈ range 4, Uop o x_1 * ∑ x_2 ∈ range Unp, Uu o r x_2 * ∑ x_3 ∈ range (Una x_1), Uco x_1 x_2 x_3 * ∑ x_4 ∈ range (Una t), Uco t x x_4 * UI (Upe x_2) (Upe x) x_1 t (Ull x_1 x_2 x_3 0 + Ull t x x_4 0) (Ull x_1 x_2 x_3 1 + Ull t x x_4 1) (Ull x_1 x_2 x_3 2 + Ull t x x_4 2) = ip (Uww o r) (Uuu p q t)
  rw [Uuu,ip_cl (Uph_T _) (Uww_T _ _)]; sc j hj; congr 1
  --> j : ℕ;  hh✝ : j ∈ range Unp;  hj : j < Unp
  --> ⊢ ∑ x ∈ range 4, Uop o x * ∑ x_1 ∈ range Unp, Uu o r x_1 * ∑ x_2 ∈ range (Una x), Uco x x_1 x_2 * ∑ x_3 ∈ range (Una t), Uco t j x_3 * UI (Upe x_1) (Upe j) x t (Ull x x_1 x_2 0 + Ull t j x_3 0) (Ull x x_1 x_2 1 + Ull t j x_3 1) (Ull x x_1 x_2 2 + Ull t j x_3 2) = ip (Uww o r) (Uph t j)
  rw [Uww,ip_lc (Uuu_T _ _) (Uph_T _ _)]; sc s hs; congr 1
  --> s : ℕ;  hh✝ : s ∈ range 4;  hs : s < 4
  --> ⊢ ∑ x ∈ range Unp, Uu o r x * ∑ x_1 ∈ range (Una s), Uco s x x_1 * ∑ x_2 ∈ range (Una t), Uco t j x_2 * UI (Upe x) (Upe j) s t (Ull s x x_1 0 + Ull t j x_2 0) (Ull s x x_1 1 + Ull t j x_2 1) (Ull s x x_1 2 + Ull t j x_2 2) = ip (Uuu o r s) (Uph t j)
  rw [Uuu,ip_lc (Uph_T _) (Uph_T _ _)]; sc i hi; congr 1
  --> i : ℕ;  hh✝ : i ∈ range Unp;  hi : i < Unp
  --> ⊢ ∑ x ∈ range (Una s), Uco s i x * ∑ x_1 ∈ range (Una t), Uco t j x_1 * UI (Upe i) (Upe j) s t (Ull s i x 0 + Ull t j x_1 0) (Ull s i x 1 + Ull t j x_1 1) (Ull s i x 2 + Ull t j x_1 2) = ip (Uph s i) (Uph t j)
  rw [Uph,ip_lc (fun _=>by fun_prop) (Uph_T _ _)]; sc a ha; congr 1
  --> a : ℕ;  hh✝ : a ∈ range (Una s);  ha : a < Una s
  --> ⊢ ∑ x ∈ range (Una t), Uco t j x * UI (Upe i) (Upe j) s t (Ull s i a 0 + Ull t j x 0) (Ull s i a 1 + Ull t j x 1) (Ull s i a 2 + Ull t j x 2) = ip (fun x => Upot s x * Upr (Ull s i a) (Upe i) x) (Uph t j)
  rw [Uph,ip_cl (fun _=>by fun_prop) (by fun_prop)]; /-> ⊢ … = ∑ i_1 ∈ range (Una t), Uco t j i_1 * ip … fun x => Upot t x * Upr (Ull t j i_1) (Upe j) x -/ simp only [UI_eq]
lemma UG_eq (o r p q) : UG o r p q=ip (Uww o r) (Uww p q) := by
  simp only [UG,UW_eq]; /-> ⊢ ∑ x ∈ range 4, Uop p x * ip (Uww o r) (Uuu p q x) = ip (Uww o r) (Uww p q) -/ exact (ip_cl (Uuu_T _ _) (Uww_T _ _)).symm
def UV (g:ℕ) (r:ℝ) := ∑ j∈range UnJ,Ucf g j*exp (-Uja j*r^2)
@[fun_prop] lemma UV_t (g z) : Tempered fun x:Space=>UV g ‖x-cen z‖ := by
  have k : ∀u:ℕ→Fn,(∀j,Tempered (u j))→Tempered fun x=>∑ j∈range UnJ,Ucf g j*u j x := fun u h=>by fun_prop
  exact k _ fun j=>gau_t z (Ujap j)
lemma Upot_eq (s x) : Upot s x=∑ g∈range 5,Umix s g*UV g ‖x-cen (zseg g)‖ := by
  simp only [Upot,Upw,UV,sum_mul,mul_sum]; rw [sum_comm]; sc g hg; sc j hj
  --> g : ℕ;  hh✝¹ : g ∈ range 5;  hg : g < 5;  j : ℕ;  hh✝ : j ∈ range UnJ;  hj : j < UnJ
  --> ⊢ Umix s g * Ucf g j * gau (Uja j) (zseg (Useg j)) x = Umix s g * (Ucf g j * rexp (-Uja j * ‖x - cen (zseg g)‖ ^ 2))
  unfold Ucf; /-> ⊢ (Umix s g * if Useg j = g then Ujc j else 0) * gau (Uja j) (zseg (Useg j)) x = Umix s g * ((if Useg j = g then Ujc j else 0) * …) -/ split_ifs with h <;> simp [h,gau,mul_assoc]
def Uvo (o:ℕ) : Fn := fun x=>Uop o 0+Uop o 2*Upot 2 x+Uop o 3*Upot 3 x
lemma Uvo_w (o) : Weight (Uvo o) := Tempered.weight (by unfold Uvo; /-> ⊢ Tempered fun x => Uop o 0 + Uop o 2 * Upot 2 x + Uop o 3 * Upot 3 x -/ fun_prop)
def Uvf (x:Space) := 0.999968*UV 2 ‖x-cen 0.127‖
@[fun_prop] lemma Uvf_t : Tempered Uvf := by unfold Uvf; have := UV_t 2 0.127; /-> this : Tempered fun x => UV 2 ‖x - cen 0.127‖  ⊢ Tempered fun x => 0.999968 * UV 2 ‖x - cen 0.127‖ -/ fun_prop
variable (H:UOne.Facts)
include H
lemma UV4 (r) : UV 4 r=1 := by
  refine Eq.trans ?_ (H.1).2; unfold UV; sc j hj
  --> j : ℕ;  hh✝ : j ∈ range UnJ;  hj : j < UnJ  ⊢ Ucf 4 j * rexp (-Uja j * r ^ 2) = Ucf 4 j
  rcases (H.1).1 j hj with h|h <;> simp [h]
lemma Uph_eq (s i) : Uph s i=if s=1 then kin (Upl i) (Uexx (Upe i)) (zseg (Uet (Upe i))) else fun x=>Upot s x*Upr (Upl i) (Upe i) x := by
  ext x; unfold Uph lc Ull; split_ifs with h
  --> x : Space;  h : s = 1
  --> ⊢ ∑ i_1 ∈ range (Una s), Uco s i i_1 * (fun d x => Upot s x * Upr (fun k => if s = 1 ∧ k = d / 5 then Upl i (d / 5) + d % 5 - 2 else Upl i k) (Upe i) x) i_1 x = kin (Upl i) (Uexx (Upe i)) (zseg (Uet (Upe i))) x
  · have : Upot 1 x=1 := by simp [Upot_eq,Umix,UV4 H]
    unfold kin upd; /-> ⊢ … = ∑ d ∈ range 15, kco (Upl i (d / 5)) (Uexx (Upe i)) (bz (Uexx (Upe i) * zseg (Uet (Upe i))) (d / 5)) (d % 5) * prim (fun j => if j = d / 5 then Upl i (d / 5) + d % 5 - 2 else Upl i j) (Uexx (Upe i)) (zseg (Uet (Upe i))) x -/ simp [h,this,Una,Uco,bz,Upr]
  --> x : Space;  h : ¬s = 1
  --> ⊢ ∑ i_1 ∈ range (Una s), Uco s i i_1 * (fun d x => Upot s x * Upr (fun k => if s = 1 ∧ k = d / 5 then Upl i (d / 5) + d % 5 - 2 else Upl i k) (Upe i) x) i_1 x = (fun x => Upot s x * Upr (Upl i) (Upe i) x) x
  · simp [h,Una,Uco]
lemma Uuu0 (o r) : Uuu o r 0=lc Unp (Uu o r) fun i=>Upr (Upl i) (Upe i) := by
  unfold Uuu; congr 1; ext i x; /-> i : ℕ;  x : Space  ⊢ Uph 0 i x = Upr (Upl i) (Upe i) x -/ simp [Uph_eq H,Upot_eq,Umix,UV4 H]
lemma Usend (o r) {f} (hf:Trial f) : qf (Uop o 1) (Uvo o) (Uuu o r 0) f=ip (Uww o r) f := by
  have k : form₁ (fun _=>0) (Uuu o r 0) f=ip (Uuu o r 1) f := by
    rw [Uuu0 H,lc_eq,(isL2Form_form₁ (v:=fun _=>0) (by fun_prop)).1.sum_left (s:=range Unp) (c:=Uu o r) (fun i _=>Upr_T _ _) hf,Uuu,ip_lc (Uph_T _) hf]
    --> ⊢ ∑ a ∈ range Unp, Uu o r a * form₁ (fun x => 0) (Upr (Upl a) (Upe a)) f = ∑ i ∈ range Unp, Uu o r i * ip (Uph 1 i) f
    sc i hi; /-> i : ℕ;  hh✝ : i ∈ range Unp;  hi : i < Unp  ⊢ Uu o r i * form₁ (fun x => 0) (Upr (Upl i) (Upe i)) f = Uu o r i * ip (Uph 1 i) f -/ rw [Uph_eq H,if_pos rfl,Upr,prim_green _ _ (Uexp _) hf,ip]
  --> k : form₁ (fun x => 0) (Uuu o r 0) f = ip (Uuu o r 1) f
  have e : ∀s,s≠1→∀x,Uuu o r s x=Upot s x*Uuu o r 0 x := fun s h x=>by
    --> s : ℕ;  h : s ≠ 1;  x : Space  ⊢ Uuu o r s x = Upot s x * Uuu o r 0 x
    rw [Uuu0 H]; /-> ⊢ Uuu o r s x = Upot s x * lc Unp (Uu o r) (fun i => Upr (Upl i) (Upe i)) x -/ simp [Uuu,lc,Uph_eq H,h,mul_sum,mul_left_comm]
  have := Uuu_T o r 0; have := Uuu_T o r 1; have := Uvo_w o
  --> this✝¹ : Trial (Uuu o r 0);  this✝ : Trial (Uuu o r 1);  this : Weight (Uvo o)
  rw [qf,k,ip,←integral_const_mul,←integral_add (by fun_prop) (by fun_prop),ip]; congr 1; ext x
  --> x : Space  ⊢ Uop o 1 * (Uuu o r 1 x * f x) + Uvo o x * (Uuu o r 0 x * f x) = Uww o r x * f x
  simp [Uww,lc,sum_range_succ,e 2,e 3,Uvo]; /-> ⊢ Uop o 1 * (Uuu o r 1 x * f x) + (Uop o 0 + Uop o 2 * Upot 2 x + Uop o 3 * Upot 3 x) * (Uuu o r 0 x * f x) = (Uop o 0 * Uuu o r 0 x + Uop o 1 * Uuu o r 1 x + Uop o 2 * (Upot 2 x * Uuu o r 0 x) + Uop o 3 * (Upot 3 x * Uuu o r 0 x)) * f x -/ ring
lemma Ucell (r) (hr:r<6) {x:ℝ} (hx:0<x) : ∃i<Unm+1,(Ug i<Ug (i+1)→x≤Ug (i+1))∧Ulo i r≤(∑ g∈range 5,Numerics.Urm r g*UV g x)+(Ury r/x^2+Urz r/x) := by
  obtain ⟨i,a,_,b,c⟩ := cells UnJ Unm (Urc r) Uja Ug _ _ Ujap ((H.2.2.1).2.2.2 r hr) (H.2.2.1).1 (H.2.2.1).2.1 (fun _=>abs_nonneg _) hx
  --> i : ℕ;  a : i < Unm + 1;  left✝ : Ug i ≤ x;  b : Ug i < Ug (i + 1) → x ≤ Ug (i + 1)
  --> c : (have P := fun k => ∑ j ∈ range UnJ, qm_below_gaussian (if Uja j = 0 then 0 else Urc r j) (Uja j) 5 (Ug i) (Ug (i + 1)) k + qm_below_poles (Ury r) (Urz r) 5 (Ug i) (Ug (i + 1)) k; P 0 + ∑ k ∈ range 5, min 0 (P (k + 1)) + ∑ j ∈ range UnJ, if Uja j = 0 then Urc r j else 0) ≤ ∑ j ∈ range UnJ, Urc r j * rexp (-Uja j * x ^ 2) + (Ury r / x ^ 2 + Urz r / x)
  refine ⟨i,a,b,le_trans c (le_of_eq ?_)⟩
  --> ⊢ ∑ j ∈ range UnJ, Urc r j * rexp (-Uja j * x ^ 2) + (Ury r / x ^ 2 + Urz r / x) = …
  simp only [Urc,UV,sum_mul,mul_sum,mul_assoc]; /-> ⊢ ∑ j ∈ range UnJ, ∑ x_1 ∈ range 5, Urm r x_1 * (Ucf x_1 j * rexp (-Uja j * x ^ 2)) + (Ury r / x ^ 2 + Urz r / x) = ∑ g ∈ range 5, ∑ i ∈ range UnJ, Urm r g * (Ucf g i * rexp (-Uja i * x ^ 2)) + (Ury r / x ^ 2 + Urz r / x) -/ rw [sum_comm]
lemma Urad (r) (hr:r<5) {x:ℝ} (hx:0<x) : Urb r≤(∑ g∈range 5,Numerics.Urm r g*UV g x)+(Ury r/x^2+Urz r/x) := by
  obtain ⟨i,a,_,c⟩ := Ucell H r (by omega) hx
  --> i : ℕ;  a : i < Unm + 1;  left✝ : Ug i < Ug (i + 1) → x ≤ Ug (i + 1)
  --> c : Ulo i r ≤ ∑ g ∈ range 5, Urm r g * UV g x + (Ury r / x ^ 2 + Urz r / x)
  exact ((H.2.2.2.1) r hr i a).trans c
lemma Uix0 : IndexLE Trial (fun f=>qf (Uop 0 1) (Uvo 0) f f) Un0 := by
  obtain ⟨t0,-,-,-,Z,-,-,n⟩ := (H.2.1)
  --> t0 : 0 < Ut;  Z : 0 < UZ;  n : ∑ l ∈ range Uns, (2 * l + 1) * (Uns - l) = Un0
  refine qf_index (by simpa [Uop]) (Uvo_w 0) ?_
  --> ⊢ IndexLE Test (fun f => qf (Uop 0 1) (Uvo 0) f f) Un0
  rw [←n]; refine (hyd_index Z Uns).mono fun f hf=>⟨hf,fun h=>?_⟩
  --> f : Space → ℝ;  hf : Test f
  --> h : 0 ≤ form₁ (fun x => -UZ / ‖x - cen 0‖) f f - bohrLevel UZ Uns * ∫ (x : Space), f x ^ 2
  --> ⊢ 0 ≤ qf (Uop 0 1) (Uvo 0) f f
  have T : Trial f := by fun_prop
  have := ev_le (v:=fun x=>Ut*(-UZ/‖x-cen 0‖+ -bohrLevel UZ Uns)) (by fun_prop) (Uvo_w 0) T fun x a _ _=>by
    --> x : Space;  a : 0 < ‖x - cen 0‖;  x✝¹ : 0 < ‖x - cen 1.4‖;  x✝ : 0 < ‖x - cen 0.127‖
    --> ⊢ Ut * (-UZ / ‖x - cen 0‖ + -bohrLevel UZ Uns) ≤ Uvo 0 x
    have := Urad H 2 (by omega) a
    --> this : Urb 2 ≤ ∑ g ∈ range 5, Urm 2 g * UV g ‖x - cen 0‖ + (Ury 2 / ‖x - cen 0‖ ^ 2 + Urz 2 / ‖x - cen 0‖)
    simp [Numerics.Urm,Ury,Urz] at this
    --> this : Urb 2 ≤ UV 3 ‖x - cen 0‖ + UZ / ‖x - cen 0‖
    simp [Uvo,Uop,Upot_eq,Umix,zseg,t0,bohrLevel,neg_div]; /-> ⊢ (UZ / (↑Uns + 1)) ^ 2 / 2 ≤ UZ / ‖x - cen 0‖ + UV 3 ‖x - cen 0‖ -/ linarith [(H.2.2.2.2.2.1).2.2.1]
  --> this : ev (fun x => Ut * (-UZ / ‖x - cen 0‖ + -bohrLevel UZ Uns)) f ≤ ev (Uvo 0) f
  rw [ev_mul,ev_add T (by fun_prop) (by fun_prop),ev_c,ev] at this
  --> this : Ut * ((∫ (x : Space), -UZ / ‖x - cen 0‖ * f x ^ 2) + -bohrLevel UZ Uns * ∫ (x : Space), f x ^ 2) ≤ ev (Uvo 0) f
  rw [form₁_self (by fun_prop) T] at h
  --> h : 0 ≤ ((∫ (x : Space), gradSq f x) / 2 + ∫ (x : Space), -UZ / ‖x - cen 0‖ * f x ^ 2) - …
  rw [qf_self _ _ T,show Uop 0 1=Ut by simp [Uop]]; /-> ⊢ 0 ≤ Ut * ((∫ (x : Space), gradSq f x) / 2) + ev (Uvo 0) f -/ linarith [mul_nonneg t0.le h]
lemma Uix1 : IndexLE Trial (fun f=>qf (Uop 1 1) (Uvo 1) f f) 0 := by
  obtain ⟨t0,t1,-,-,-,-,th,-⟩ := (H.2.1)
  --> t0 : 0 < Ut;  t1 : Ut < 1;  th : 0 < 1 - 1.008 * Ut
  refine qf_index (by simpa [Uop]) (Uvo_w 1) ⟨0,fun f hf _=>?_⟩
  --> f : Space → ℝ;  hf : Test f;  x✝ : 0 f = 0  ⊢ 0 ≤ (fun f => qf (Uop 1 1) (Uvo 1) f f) f
  have T : Trial f := by fun_prop
  have B := (H.2.2.2.2.2.1).2.2.2
  --> B : (1 - 1.008 * Ut) * (1.003 / (1 - 1.008 * Ut)) ^ 2 / 2 + Uedge + Um0 ≤ Urb 3 + Urb 4 + Urb 5
  have Zp : 0<1.003/(1-1.008*Ut) := by positivity
  have Ze : (1-1.008*Ut)*(1.003/(1-1.008*Ut))=1.003 := mul_div_cancel₀ _ th.ne'
  generalize 1.003/(1-1.008*Ut)=Z at B Zp Ze
  --> Z : ℝ;  B : (1 - 1.008 * Ut) * Z ^ 2 / 2 + Uedge + Um0 ≤ Urb 3 + Urb 4 + Urb 5;  Zp : 0 < Z
  --> Ze : (1 - 1.008 * Ut) * Z = 1.003
  have := ev_le (v:=fun x=>(1-1.008*Ut)*(-Z/‖x-cen 1.4‖+Z^2/2)+(-0.001*Ut)*(1/‖x-cen 0‖^2)) (by fun_prop) (Uvo_w 1) T fun x a b c=>by
    --> x : Space;  a : 0 < ‖x - cen 0‖;  b : 0 < ‖x - cen 1.4‖;  c : 0 < ‖x - cen 0.127‖
    --> ⊢ (1 - 1.008 * Ut) * (-Z / ‖x - cen 1.4‖ + Z ^ 2 / 2) + -1e-3 * Ut * (1 / ‖x - cen 0‖ ^ 2) ≤ Uvo 1 x
    have h3 := Urad H 3 (by omega) b
    --> h3 : Urb 3 ≤ ∑ g ∈ range 5, Urm 3 g * UV g ‖x - cen 1.4‖ + (Ury 3 / ‖x - cen 1.4‖ ^ 2 + Urz 3 / ‖x - cen 1.4‖)
    have h4 := Urad H 4 (by omega) a
    --> h4 : Urb 4 ≤ ∑ g ∈ range 5, Urm 4 g * UV g ‖x - cen 0‖ + (Ury 4 / ‖x - cen 0‖ ^ 2 + Urz 4 / ‖x - cen 0‖)
    obtain ⟨i,hi,u,h5⟩ := Ucell H 5 (by omega) c
    --> i : ℕ;  hi : i < Unm + 1;  u : Ug i < Ug (i + 1) → ‖x - cen 0.127‖ ≤ Ug (i + 1)
    --> h5 : Ulo i 5 ≤ ∑ g ∈ range 5, Urm 5 g * UV g ‖x - cen 0.127‖ + (Ury 5 / ‖x - cen 0.127‖ ^ 2 + Urz 5 / ‖x - cen 0.127‖)
    have h6 := (H.2.2.2.2.1) i hi
    --> h6 : Urb 5 ≤ Ulo i 5 + if Ug i < Ug (i + 1) then Uzz / (Ug (i + 1) + 0.127) else 0
    have z := (H.2.2.1).2.2.1
    --> z : 0 ≤ Uzz
    have d : ‖cen 0.127-cen 0‖=0.127 := by rw [←sq_eq_sq₀ (norm_nonneg _) (by norm_num),nsq]; /-> ⊢ (cen 0.127 - cen 0).ofLp 0 ^ 2 + (cen 0.127 - cen 0).ofLp 1 ^ 2 + (cen 0.127 - cen 0).ofLp 2 ^ 2 = 0.127 ^ 2 -/ simp [cen]
    have h7 : Urb 5≤Ulo i 5+Uzz/‖x-cen 0‖ := by
      refine h6.trans (add_le_add le_rfl ?_); split_ifs with k
      --> k : Ug i < Ug (i + 1)  ⊢ Uzz / (Ug (i + 1) + 0.127) ≤ Uzz / ‖x - cen 0‖
      · gcongr; /-> ⊢ ‖x - cen 0‖ ≤ Ug (i + 1) + 0.127 -/ linarith [u k,norm_sub_le_norm_sub_add_norm_sub x (cen 0.127) (cen 0)]
      --> k : ¬Ug i < Ug (i + 1)  ⊢ 0 ≤ Uzz / ‖x - cen 0‖
      · positivity
    simp [Numerics.Urm,Ury,Urz,sum_range_succ] at h3 h4 h5
    --> h3 : Urb 3 ≤ UV 1 ‖x - cen 1.4‖ + 1.003 / ‖x - cen 1.4‖
    --> h4 : Urb 4 ≤ UV 0 ‖x - cen 0‖ + -(Ut * UV 3 ‖x - cen 0‖) + (1e-3 * Ut / ‖x - cen 0‖ ^ 2 + -Uzz / ‖x - cen 0‖)
    --> h5 : Ulo i 5 ≤ UV 2 ‖x - cen 0.127‖
    have e := congrArg (·/‖x-cen 1.4‖) Ze
    --> e : (1 - 1.008 * Ut) * Z / ‖x - cen 1.4‖ = 1.003 / ‖x - cen 1.4‖
    simp [Uvo,Uop,Upot_eq,Umix,zseg,UV4 H,sum_range_succ]
    --> ⊢ … ≤ -Um0 + -(Ut * UV 3 ‖x - cen 0‖) + (UV 0 ‖x - cen 0‖ + UV 1 ‖x - cen 1.4‖ + UV 2 ‖x - cen 0.127‖ + -Uedge) + 1e-3 * Ut * (‖x - cen 0‖ ^ 2)⁻¹
    simp only [div_eq_mul_inv] at h3 h4 h7 e ⊢; /-> h3 : Urb 3 ≤ UV 1 ‖x - cen 1.4‖ + 1.003 * ‖x - cen 1.4‖⁻¹;  h4 : Urb 4 ≤ UV 0 ‖x - cen 0‖ + -(Ut * UV 3 ‖x - cen 0‖) + (1e-3 * Ut * (‖x - cen 0‖ ^ 2)⁻¹ + -Uzz * ‖x - cen 0‖⁻¹);  h7 : Urb 5 ≤ Ulo i 5 + Uzz * ‖x - cen 0‖⁻¹;  e : (1 - 1.008 * Ut) * Z * ‖x - cen 1.4‖⁻¹ = 1.003 * ‖x - cen 1.4‖⁻¹  ⊢ (1 - 1.008 * Ut) * (-Z * ‖x - cen 1.4‖⁻¹ + Z ^ 2 * 2⁻¹) ≤ … -/ linarith
  --> this : ev (fun x => (1 - 1.008 * Ut) * (-Z / ‖x - cen 1.4‖ + Z ^ 2 / 2) + -1e-3 * Ut * (1 / ‖x - cen 0‖ ^ 2)) f ≤ ev (Uvo 1) f
  rw [ev_add T (by fun_prop) (by fun_prop),ev_mul,ev_mul,ev_add T (by fun_prop) (by fun_prop),ev_c,ev,ev] at this
  --> this : (1 - 1.008 * Ut) * ((∫ (x : Space), -Z / ‖x - cen 1.4‖ * f x ^ 2) + Z ^ 2 / 2 * ∫ (x : Space), f x ^ 2) + -1e-3 * Ut * ∫ (x : Space), 1 / ‖x - cen 0‖ ^ 2 * f x ^ 2 ≤ ev (Uvo 1) f
  have h := hydrogen_shells Zp (cen 1.4) 0 hf
  --> h : (bohrLevel Z 0 * ∫ (x : Space), f x ^ 2) - ∑ q ∈ hydrogenShells 0, (bohrLevel Z 0 - bohrLevel Z (q.2.2 + q.1)) * (∫ (x : Space), hydrogenState Z q (x - cen 1.4) * f x) ^ 2 ≤ form₁ (fun x => -Z / ‖x - cen 1.4‖) f f
  rw [form₁_self (by fun_prop) T,sum_hydrogenShells] at h
  --> h : … - ∑ l ∈ range 0, ∑ k ∈ range (2 * l + 1), ∑ j ∈ range (0 - l), (bohrLevel Z 0 - bohrLevel Z ((l, ↑k - ↑l, j).2.2 + (l, ↑k - ↑l, j).1)) * (∫ (x : Space), hydrogenState Z (l, ↑k - ↑l, j) (x - cen 1.4) * f x) ^ 2 ≤ (∫ (x : Space), gradSq f x) / 2 + ∫ (x : Space), -Z / ‖x - cen 1.4‖ * f x ^ 2
  simp only [bohrLevel,sum_range_zero,Nat.cast_zero,zero_add,div_one] at h
  --> h : (-Z ^ 2 / 2 * ∫ (x : Space), f x ^ 2) - 0 ≤ …
  beta_reduce
  --> ⊢ 0 ≤ qf (Uop 1 1) (Uvo 1) f f
  rw [qf_self _ _ T,show Uop 1 1=1-Ut by simp [Uop]]
  --> ⊢ 0 ≤ (1 - Ut) * ((∫ (x : Space), gradSq f x) / 2) + ev (Uvo 1) f
  linarith [mul_le_mul_of_nonneg_left h th.le,mul_le_mul_of_nonneg_left (hardy hf (cen 0)) t0.le]
lemma Uleh {o k n} (hk:k≤n) (hi:IndexLE Trial (fun f=>qf (Uop o 1) (Uvo o) f f) k)
    (hp:psd n fun i j=>(if i=j then (if i<k then -1 else 1) else 0)-UW o i o j 0) {f} (hf:Trial f) :
    ∑ i∈range n,(if i<k then -1 else 1)*ip (Uww o i) f^2≤Uop o 1*((∫ x,gradSq f x)/2)+ev (Uvo o) f := by
  have := lehm (qf_form _ (Uvo_w o)) hk hi (fun i=>Uuu_T o i 0) (by simpa only [Usend H _ _ (Uuu_T _ _ _),UW_eq] using hp) hf
  --> this : ∑ i ∈ range n, (if i < k then -1 else 1) * qf (Uop o 1) (Uvo o) (Uuu o i 0) f ^ 2 ≤ qf (Uop o 1) (Uvo o) f f
  simpa only [Usend H _ _ hf,qf_self _ _ hf] using this
lemma Uix2 : IndexLE Trial (fun f=>qf (Uop 2 1) (Uvo 2) f f) Uk := by
  refine IndexLE.of_conditions isSubspace_trial (range Uk) (fun i f=>ip (Uww 0 i) f) (fun i _=>linearOn_overlap fun f hf=>by have := Uww_T 0 i; fun_prop) (by simp) fun f T h=>?_
  --> f : Space → ℝ;  T : Trial f;  h : ∀ a ∈ range Uk, ip (Uww 0 a) f = 0  ⊢ 0 ≤ qf (Uop 2 1) (Uvo 2) f f
  have a := Uleh H le_rfl (Uix0 H) (H.2.2.2.2.2.2.1) T
  --> a : ∑ i ∈ range Un0, (if i < Un0 then -1 else 1) * ip (Uww 0 i) f ^ 2 ≤ Uop 0 1 * ((∫ (x : Space), gradSq f x) / 2) + ev (Uvo 0) f
  have b := Uleh H (Nat.zero_le _) (Uix1 H) (H.2.2.2.2.2.2.2.1) T
  --> b : ∑ i ∈ range Un0, (if i < 0 then -1 else 1) * ip (Uww 1 i) f ^ 2 ≤ Uop 1 1 * ((∫ (x : Space), gradSq f x) / 2) + ev (Uvo 1) f
  have c := (H.2.2.2.2.2.2.2.2.2.1)
  --> c : psd (2 * Un0) fun a b => Um0 * (2 * UX1 a b - ∑ i ∈ range (2 * Un0), UX1 a i * UGX1 i b) - if a = b then if a < Un0 then ↑(if a < Uk then 0 else 1) else -1 else 0
  simp only [UGX1,UG1,UG_eq] at c
  --> c : psd (2 * Un0) fun a b => Um0 * (2 * UX1 a b - ∑ x ∈ range (2 * Un0), UX1 a x * ∑ x_1 ∈ range (2 * Un0), ip (Uww (x / Un0) (x % Un0)) (Uww (x_1 / Un0) (x_1 % Un0)) * UX1 b x_1) - …
  replace c := gramc (fun i=>Uww_T (i/Un0) (i%Un0)) (H.2.1).2.2.1 c T
  --> c : (quad (2 * Un0) (fun a b => …) fun i => ip (Uww (i / Un0) (i % Un0)) f) ≤ Um0 * ∫ (x : Space), f x ^ 2
  rw [quad_diagonal,two_mul,sum_range_add] at c
  --> c : ∑ x ∈ range Un0, (if x < Un0 then ↑(if x < Uk then 0 else 1) else -1) * ip (Uww (x / Un0) (x % Un0)) f ^ 2 + ∑ x ∈ range Un0, (if Un0 + x < Un0 then ↑(if Un0 + x < Uk then 0 else 1) else -1) * ip (Uww ((Un0 + x) / Un0) ((Un0 + x) % Un0)) f ^ 2 ≤ Um0 * ∫ (x : Space), f x ^ 2
  have e : ev (Uvo 2) f=ev (fun x=>Uvo 0 x+Uvo 1 x+Um0) f := by congr 1; ext x; simp [Uvo,Uop]; /-> x : Space  ⊢ Upot 3 x = Ut * Upot 2 x + (-Um0 + -(Ut * Upot 2 x) + Upot 3 x) + Um0 -/ ring
  have w0 := Uvo_w 0; have w1 := Uvo_w 1
  --> w0 : Weight (Uvo 0);  w1 : Weight (Uvo 1)
  rw [ev_add T (by fun_prop) (by fun_prop),ev_add T w0 w1,ev_c] at e
  --> e : ev (Uvo 2) f = ev (Uvo 0) f + ev (Uvo 1) f + Um0 * ∫ (x : Space), f x ^ 2
  have s := add_le_add (add_le_add a b) c
  simp only [←sum_add_distrib] at s
  rw [sum_eq_zero fun i hi=>by
    --> i : ℕ;  hi : i ∈ range Un0
    --> ⊢ (if i < Un0 then -1 else 1) * ip (Uww 0 i) f ^ 2 + (if i < 0 then -1 else 1) * ip (Uww 1 i) f ^ 2 + ((if i < Un0 then ↑(if i < Uk then 0 else 1) else -1) * ip (Uww (i / Un0) (i % Un0)) f ^ 2 + (if Un0 + i < Un0 then ↑(if Un0 + i < Uk then 0 else 1) else -1) * ip (Uww ((Un0 + i) / Un0) ((Un0 + i) % Un0)) f ^ 2) = 0
    rw [mem_range] at hi
    --> hi : i < Un0
    by_cases k:i<Uk <;> simp [hi,Nat.div_eq_of_lt hi,Nat.mod_eq_of_lt hi,Nat.add_div_left i (show 0<Un0 by omega),k,h i] <;> ring] at s
  --> s : 0 ≤ Uop 0 1 * ((∫ (x : Space), gradSq f x) / 2) + ev (Uvo 0) f + (Uop 1 1 * ((∫ (x : Space), gradSq f x) / 2) + ev (Uvo 1) f) + Um0 * ∫ (x : Space), f x ^ 2
  rw [qf_self _ _ T]; simp [Uop] at s ⊢; /-> s : 0 ≤ Ut * ((∫ (x : Space), gradSq f x) / 2) + ev (Uvo 0) f + ((1 - Ut) * ((∫ (x : Space), gradSq f x) / 2) + ev (Uvo 1) f) + Um0 * ∫ (x : Space), f x ^ 2  ⊢ 0 ≤ (∫ (x : Space), gradSq f x) / 2 + ev (Uvo 2) f -/ linarith
lemma Uone {f} (hf:Test f) : 0.999968*(Uc*(∫ x,f x^2)+quad UM UA fun i=>ip (Uuu 3 i 0) f)≤form₁ (fun x=>vnuc x+Uvf x) f f := by
  have T : Trial f := by fun_prop
  have a := Uleh H (H.2.1).2.2.2.2.2.1 (Uix2 H) (H.2.2.2.2.2.2.2.2.1) T
  --> a : ∑ i ∈ range UM, (if i < Uk then -1 else 1) * ip (Uww 2 i) f ^ 2 ≤ Uop 2 1 * ((∫ (x : Space), gradSq f x) / 2) + ev (Uvo 2) f
  have c := (H.2.2.2.2.2.2.2.2.2.2.1)
  --> c : psd (2 * UM) fun a b => (Uedge - Uc) * (2 * UX2 a b - ∑ i ∈ range (2 * UM), UX2 a i * UGX2 i b) - ((if a = b then if a < UM then -if a < Uk then -1 else 1 else 0 else 0) + if a < UM ∨ b < UM then 0 else UA (a - UM) (b - UM))
  simp only [UGX2,UG2,UG_eq] at c
  --> c : psd (2 * UM) fun a b => (Uedge - Uc) * (2 * UX2 a b - ∑ x ∈ range (2 * UM), UX2 a x * ∑ x_1 ∈ range (2 * UM), ip (Uww (2 + x / UM) (x % UM)) (Uww (2 + x_1 / UM) (x_1 % UM)) * UX2 b x_1) - …
  replace c := gramc (fun i=>Uww_T (2+i/UM) (i%UM)) (H.2.1).2.2.2.1 c T
  --> c : (quad (2 * UM) (fun a b => … + …) fun i => ip (Uww (2 + i / UM) (i % UM)) f) ≤ (Uedge - Uc) * ∫ (x : Space), f x ^ 2
  have w3 : ∀i,Uww 3 i=Uuu 3 i 0 := fun i=>by ext; /-> i : ℕ;  x✝ : Space  ⊢ Uww 3 i x✝ = Uuu 3 i 0 x✝ -/ simp [Uww,lc,Uop]
  have c' : -(∑ i∈range UM,(if i<Uk then -1 else 1)*ip (Uww 2 i) f^2)+quad UM UA (fun i=>ip (Uuu 3 i 0) f)≤(Uedge-Uc)*∫ x,f x^2 := by
    refine le_trans (le_of_eq ?_) c
    --> ⊢ … = quad (2 * UM) (fun a b => (if a = b then if a < UM then -if a < Uk then -1 else 1 else 0 else 0) + if a < UM ∨ b < UM then 0 else UA (a - UM) (b - UM)) fun i => ip (Uww (2 + i / UM) (i % UM)) f
    rw [quad_add,quad_diagonal,two_mul]; congr 1
    --> ⊢ … = ∑ i ∈ range (UM + UM), (if i < UM then -if i < Uk then -1 else 1 else 0) * ip (Uww (2 + i / UM) (i % UM)) f ^ 2
    · rw [sum_range_add,←sum_add_distrib,←sum_neg_distrib]; sc i hi
      --> i : ℕ;  hh✝ : i ∈ range UM;  hi : i < UM
      --> ⊢ -((if i < Uk then -1 else 1) * ip (Uww 2 i) f ^ 2) = … + (if UM + i < UM then -if UM + i < Uk then -1 else 1 else 0) * ip (Uww (2 + (UM + i) / UM) ((UM + i) % UM)) f ^ 2
      simp [hi,Nat.div_eq_of_lt hi,Nat.mod_eq_of_lt hi]
    --> ⊢ (quad UM UA fun i => ip (Uuu 3 i 0) f) = quad (UM + UM) (fun a b => …) …
    · simp only [quad,sum_range_add,←sum_add_distrib]; sc i hi; sc j hj
      --> i : ℕ;  hh✝¹ : i ∈ range UM;  hi : i < UM;  j : ℕ;  hh✝ : j ∈ range UM;  hj : j < UM  ⊢ (long)
      simp [hi,hj,Nat.div_eq_of_lt,Nat.mod_eq_of_lt,Nat.add_div_left _ (show 0<UM by omega),w3]
  have wf := Uvf_t.weight; have w2 := Uvo_w 2
  --> wf : Weight Uvf;  w2 : Weight (Uvo 2)
  have := ev_le (v:=fun x=>0.999968*(Uvo 2 x+Uedge)) (w:=fun x=>(vnuc x+Uvf x)+0.000002*(1/‖x-cen 0‖^2+1/‖x-cen 1.4‖^2)) (by fun_prop) (by fun_prop) T fun x a b _=>by
    --> x : Space;  a : 0 < ‖x - cen 0‖;  b : 0 < ‖x - cen 1.4‖;  x✝ : 0 < ‖x - cen 0.127‖
    --> ⊢ 0.999968 * (Uvo 2 x + Uedge) ≤ vnuc x + Uvf x + 2e-6 * (1 / ‖x - cen 0‖ ^ 2 + 1 / ‖x - cen 1.4‖ ^ 2)
    have h0 := Urad H 0 (by omega) a
    --> h0 : Urb 0 ≤ ∑ g ∈ range 5, Urm 0 g * UV g ‖x - cen 0‖ + (Ury 0 / ‖x - cen 0‖ ^ 2 + Urz 0 / ‖x - cen 0‖)
    have h1 := Urad H 1 (by omega) b
    --> h1 : Urb 1 ≤ ∑ g ∈ range 5, Urm 1 g * UV g ‖x - cen 1.4‖ + (Ury 1 / ‖x - cen 1.4‖ ^ 2 + Urz 1 / ‖x - cen 1.4‖)
    simp [Numerics.Urm,Ury,Urz,(H.2.2.2.2.2.1).1,(H.2.2.2.2.2.1).2.1,div_eq_mul_inv] at h0 h1
    --> h0 : 0.999968 * UV 0 ‖x - cen 0‖ + 10 * ‖x - cen 0‖⁻¹ ≤ 2e-6 * (‖x - cen 0‖ ^ 2)⁻¹
    --> h1 : 0.999968 * UV 1 ‖x - cen 1.4‖ + ‖x - cen 1.4‖⁻¹ ≤ 2e-6 * (‖x - cen 1.4‖ ^ 2)⁻¹
    simp [Uvo,Uop,Upot_eq,Umix,zseg,UV4 H,sum_range_succ,vnuc,Uvf]; /-> ⊢ 0.999968 * (UV 0 ‖x - cen 0‖ + UV 1 ‖x - cen 1.4‖ + UV 2 ‖x - cen 0.127‖) ≤ -(10 * ‖x - cen 0‖⁻¹) + -‖x - cen 1.4‖⁻¹ + 0.999968 * UV 2 ‖x - cen 0.127‖ + 2e-6 * ((‖x - cen 0‖ ^ 2)⁻¹ + (‖x - cen 1.4‖ ^ 2)⁻¹) -/ linarith
  --> this : ev (fun x => 0.999968 * (Uvo 2 x + Uedge)) f ≤ ev (fun x => vnuc x + Uvf x + 2e-6 * (1 / ‖x - cen 0‖ ^ 2 + 1 / ‖x - cen 1.4‖ ^ 2)) f
  rw [ev_mul,ev_add T w2 (by fun_prop),ev_c,ev_add T (by fun_prop) (by fun_prop),ev_mul,ev_add (v:=fun x=>1/‖x-cen 0‖^2) T (by fun_prop) (by fun_prop)] at this
  --> this : 0.999968 * (ev (Uvo 2) f + Uedge * ∫ (x : Space), f x ^ 2) ≤ ev (fun x => vnuc x + Uvf x) f + 2e-6 * (ev (fun x => 1 / ‖x - cen 0‖ ^ 2) f + ev (fun x => 1 / ‖x - cen 1.4‖ ^ 2) f)
  rw [form₁_self (by fun_prop) T]
  --> ⊢ … ≤ (∫ (x : Space), gradSq f x) / 2 + ∫ (x : Space), (vnuc x + Uvf x) * f x ^ 2
  rw [show Uop 2 1=1 by simp [Uop]] at a
  --> a : … ≤ 1 * ((∫ (x : Space), gradSq f x) / 2) + ev (Uvo 2) f
  unfold ev at this a
  --> a : … ≤ … + ∫ (x : Space), Uvo 2 x * f x ^ 2
  --> this : 0.999968 * ((∫ (x : Space), Uvo 2 x * f x ^ 2) + Uedge * ∫ (x : Space), f x ^ 2) ≤ (∫ (x : Space), (fun x => vnuc x + Uvf x) x * f x ^ 2) + 2e-6 * ((∫ (x : Space), (fun x => 1 / ‖x - cen 0‖ ^ 2) x * f x ^ 2) + ∫ (x : Space), (fun x => 1 / ‖x - cen 1.4‖ ^ 2) x * f x ^ 2)
  linarith [hardy hf (cen 0),hardy hf (cen 1.4)]
end
end

-- Module FOne
def FOne.Facts : Prop :=
  ((∀ «j» : ℕ, «j» < Numerics.«FnJ» → (((Numerics.«Fcf» (4 : ℕ) «j») = (0 : ℝ)) ∨ ((Numerics.«Fja» «j») = (0 : ℝ)))) ∧ ((∑ «j» ∈ Finset.range Numerics.«FnJ», (Numerics.«Fcf» (4 : ℕ) «j»)) = (1 : ℝ))) ∧
  (((0 : ℝ) < Numerics.«Ft») ∧ ((Numerics.«Ft» < (1 : ℝ)) ∧ (((0 : ℝ) ≤ … (the rest restates the numerics in Lean)
section
open QM Finset Numerics Real
noncomputable section
lemma Fexp (e) : 0<Fexx e := lt_max_of_lt_left (by norm_num)
lemma Fjap (e) : 0≤Fja e := abs_nonneg _
def Fpot (s:ℕ) : Fn := fun x=>∑ j∈range FnJ,Fpw s j*gau (Fja j) (zseg (Fseg j)) x
@[fun_prop] lemma Fpot_t (s) : Tempered (Fpot s) := by
  have := fun j=>gau_t (zseg (Fseg j)) (Fjap j)
  --> this : ∀ (j : ℕ), Tempered (gau (Fja j) (zseg (Fseg j)))
  have k : ∀u:ℕ→Fn,(∀j,Tempered (u j))→Tempered fun x=>∑ j∈range FnJ,Fpw s j*u j x := fun u h=>by fun_prop
  exact k _ this
def Fpr (l:ℕ→ℕ) (e:ℕ) : Fn := prim l (Fexx e) (zseg (Fet e))
@[fun_prop] lemma Fpr_T (l e) : Trial (Fpr l e) := prim_T _ _ (Fexp e)
lemma FYr_eq (e f s t n k) : FYr e f s t n k=∑ i∈range FnJ,∑ j∈range (i+1),if Fwt s t i j=0 then 0 else Fwt s t i j*gy n k (Fep e f 0+Fjp i j 0) (Fep e f 1+Fjp i j 1) (Fep e f 2+Fjp i j 2) := by
  unfold FYr; sc i hi; sc j hj
  --> i : ℕ;  hh✝¹ : i ∈ range FnJ;  hi : i < FnJ;  j : ℕ;  hh✝ : j ∈ range (i + 1);  hj : j < i + 1
  --> ⊢ (if Fwz s t i j = 0 then 0 else Fwt s t i j * FK5 e f i j n k) = …
  have a : ∀p q,FK3 e f i j p q=FK1 e f i j := by
    intro p q; unfold FK3; split_ifs with h
    --> p q : ℕ;  h : Ftb p = e ∧ Fta p = f ∧ Fta q = i ∧ Ftb q = j  ⊢ FK2 p q = FK1 e f i j
    · simp only [FK2,h]
    --> p q : ℕ;  h : ¬(Ftb p = e ∧ Fta p = f ∧ Fta q = i ∧ Ftb q = j)  ⊢ FK1 e f i j = FK1 e f i j
    · rfl
  have b : ∀a b:ℝ,FK4 n k (0.5/a) b=(1/(2*a))^n*mom k (1/(2*a)) (b/a) := by
    intro a b; rw [FK4,show 2*b*(0.5/a)=b/a by ring,show 0.5/a=1/(2*a) by ring]
    --> a b : ℝ
    --> ⊢ (if k = 0 then (1 / (2 * a)) ^ n else (1 / (2 * a)) ^ n * mtl (k - 1) 1 (1 / (2 * a)) (b / a) 1 (b / a)) = …
    cases k <;> simp only [mom] <;> (conv_rhs => rw [mtl]) <;> simp
  refine if_congr (by simp [Fwz]) rfl ?_
  --> ⊢ Fwt s t i j * FK5 e f i j n k = …
  simp only [FK5,a,b,FK1,FK0,gy,mul_assoc]
lemma FZs_eq (e f s t n k b i w) : FZs e f s t n k b i w=∑ v∈range w,if Fzm s t b i v=0 then 0 else Fwt s t i v*FK7 e f i v n k := by
  induction w with
  --> ⊢ FZs e f s t n k b i 0 = ∑ v ∈ range 0, if Fzm s t b i v = 0 then 0 else Fwt s t i v * FK7 e f i v n k
  | zero => rw [FZs]; /-> ⊢ (if 0 = 0 then 0 else if Fzm s t b i (0 - 1) = 0 then FZs e f s t n k b i (0 - 1) else FZs e f s t n k b i (0 - 1) + Fwt s t i (0 - 1) * FK7 e f i (0 - 1) n k) = … -/ simp
  --> ih : FZs e f s t n k b i w = ∑ v ∈ range w, if Fzm s t b i v = 0 then 0 else Fwt s t i v * FK7 e f i v n k
  --> ⊢ FZs e f s t n k b i (w + 1) = ∑ v ∈ range (w + 1), …
  | succ w ih => rw [FZs,sum_range_succ,←ih]; simp only [Nat.add_sub_cancel,Nat.add_one_ne_zero,if_false,dite_false]; /-> ⊢ (if Fzm s t b i w = 0 then FZs e f s t n k b i w else FZs e f s t n k b i w + Fwt s t i w * FK7 e f i w n k) = FZs e f s t n k b i w + if Fzm s t b i w = 0 then 0 else Fwt s t i w * FK7 e f i w n k -/ split_ifs <;> simp
lemma FYq_eq (e f s t n k) (h:2*n+k<Flim e f s t) : FYq e f s t n k=FYr e f s t n k := by
  have a (i j p q) : FK3 e f i j p q=FK1 e f i j := by
    unfold FK3; split_ifs with h
    --> h : Ftb p = e ∧ Fta p = f ∧ Fta q = i ∧ Ftb q = j  ⊢ FK2 p q = FK1 e f i j
    · simp only [FK2,h]
    --> h : ¬(Ftb p = e ∧ Fta p = f ∧ Fta q = i ∧ Ftb q = j)  ⊢ FK1 e f i j = FK1 e f i j
    · rfl
  have z (n k) : FZr e f s t n k=∑ i∈range FnJ,∑ j∈range (i+1),Fwt s t i j*(FK6 e f i j n k*(Fep e f 1+Fjp i j 1)^k) := by
    unfold FZr; sc i hi; rw [FZs_eq]; sc j hj
    --> i : ℕ;  hh✝¹ : i ∈ range FnJ;  hi : i < FnJ;  j : ℕ;  hh✝ : j ∈ range (i + 1);  hj : j < i + 1
    --> ⊢ (if Fzm s t (Fzb e f k) i j = 0 then 0 else Fwt s t i j * FK7 e f i j n k) = …
    by_cases a:Fwt s t i j=0
    --> a : Fwt s t i j = 0
    · simp [a]
    --> a : ¬Fwt s t i j = 0
    by_cases b:k=0
    --> b : k = 0
    · simp [Fzm,Fwz,Fzb,FK7,a,b]
    --> b : ¬k = 0
    simp [Fzm,Fwz,Fzb,FK7,Fez,Fjz,a,b]
    --> ⊢ Fep e f 1 = 0 → Fjp i j 1 = 0 → FK6 e f i j n k = 0 ∨ Fep e f 1 + Fjp i j 1 = 0
    intro c d; /-> c : Fep e f 1 = 0;  d : Fjp i j 1 = 0 -/ simp [c,d]
  unfold FYq; split_ifs with hk; swap; /-> hk : ¬k < 17  ⊢ FYr e f s t n k = FYr e f s t n k -/ rfl
  --> hk : k < 17
  --> ⊢ ∑ j ∈ range (k / 2 + 1), ↑k.factorial / (↑j.factorial * ↑(k - 2 * j).factorial * ↑(4 ^ j) * ↑(2 ^ n)) * FZt e f s t (n + j) (k - 2 * j) = FYr e f s t n k
  rw [sum_congr rfl fun j hj=>by rw [FZt,if_pos (by have := mem_range.1 hj; omega),z],FYr_eq]
  --> ⊢ ∑ j ∈ range (k / 2 + 1), … * ∑ i ∈ range FnJ, ∑ j_1 ∈ range (i + 1), Fwt s t i j_1 * (FK6 e f i j_1 (n + j) (k - 2 * j) * (Fep e f 1 + Fjp i j_1 1) ^ (k - 2 * j)) = ∑ i ∈ range FnJ, ∑ j ∈ range (i + 1), if Fwt s t i j = 0 then 0 else Fwt s t i j * gy n k (Fep e f 0 + Fjp i j 0) (Fep e f 1 + Fjp i j 1) (Fep e f 2 + Fjp i j 2)
  simp only [mul_sum]; rw [sum_comm]; sc i hi; rw [sum_comm]; sc j hj
  --> i : ℕ;  hh✝¹ : i ∈ range FnJ;  hi : i < FnJ;  j : ℕ;  hh✝ : j ∈ range (i + 1);  hj : j < i + 1
  --> ⊢ ∑ x ∈ range (k / 2 + 1), ↑k.factorial / (↑x.factorial * ↑(k - 2 * x).factorial * ↑(4 ^ x) * ↑(2 ^ n)) * (Fwt s t i j * (FK6 e f i j (n + x) (k - 2 * x) * (Fep e f 1 + Fjp i j 1) ^ (k - 2 * x))) = …
  simp only [zg,gy,FK6,a,FK1,FK0]
  rw [mul_assoc _ (_^n),momx _ _ _ hk,mul_sum,mul_sum]; sc l hl; push_cast; ring
lemma FI_eq (e f s t l m) : ip (fun x=>Fpot s x*Fpr l e x) (fun x=>Fpot t x*Fpr m f x)=FI e f s t (l 0+m 0) (l 1+m 1) (l 2+m 2) := by
  have y : FY=FYr := by ext; unfold FY FYt; split_ifs with h; /-> h : 2 * x✝¹ + x✝ < Flim x✝⁵ x✝⁴ x✝³ x✝²  ⊢ FYq x✝⁵ x✝⁴ x✝³ x✝² x✝¹ x✝ = FYr x✝⁵ x✝⁴ x✝³ x✝² x✝¹ x✝ -/ exacts [FYq_eq _ _ _ _ _ _ h,rfl]
  have s1 : ∀e f,FYr e f=FYr f e := fun e f=>by
    --> ⊢ FYr e f = FYr f e
    have : Fep e f=Fep f e := by ext; /-> ⊢ Fep e f x✝ = Fep f e x✝ -/ exact add_comm _ _
    ext; /-> ⊢ FYr e f x✝³ x✝² x✝¹ x✝ = FYr f e x✝³ x✝² x✝¹ x✝ -/ simp only [FYr_eq,this]
  have s2 : FYr e f t s=FYr e f s t := by
    have : Fwt t s=Fwt s t := by
      ext i j; unfold Fwt; /-> i j : ℕ  ⊢ (if j < i then Fpw t i * Fpw s j + Fpw t j * Fpw s i else Fpw t i * Fpw s i) = if j < i then Fpw s i * Fpw t j + Fpw s j * Fpw t i else Fpw s i * Fpw t i -/ split_ifs <;> ring
    ext; /-> ⊢ FYr e f t s x✝¹ x✝ = FYr e f s t x✝¹ x✝ -/ simp only [FYr_eq,this]
  have E : ∀x y z,FI e f s t x y z=dfac x*dfac y*FYr e f s t (x/2+y/2) z := fun a b z=>by
    --> a b z : ℕ  ⊢ FI e f s t a b z = dfac a * dfac b * FYr e f s t (a / 2 + b / 2) z
    unfold FI; split_ifs with h
    --> h : a % 2 = 1 ∨ b % 2 = 1  ⊢ 0 = dfac a * dfac b * FYr e f s t (a / 2 + b / 2) z
    · rcases h with h|h <;> simp [dfac_eq,df_odd _ h]
    --> h : ¬(a % 2 = 1 ∨ b % 2 = 1)
    --> ⊢ dfac a * dfac b * FY (min e f) (max e f) (min s t) (max s t) (a / 2 + b / 2) z = …
    · rw [y]; /-> ⊢ dfac a * dfac b * FYr (min e f) (max e f) (min s t) (max s t) (a / 2 + b / 2) z = … -/ rcases le_total e f with h|h <;> rcases le_total s t with k|k <;> simp only [min_eq_left,min_eq_right,max_eq_left,max_eq_right,h,k,s1 f e,s2]
  let u := fun l e j x=>gau (Fja j) (zseg (Fseg j)) x*Fpr l e x
  have T : ∀l e j,Trial (u l e j) := fun l e j=>by have := gau_t (zseg (Fseg j)) (Fjap j); simp only [u]; /-> s2 : FYr e✝ f t s = FYr e✝ f s t;  E : ∀ (x y z : ℕ), FI e✝ f s t x y z = dfac x * dfac y * FYr e✝ f s t (x / 2 + y / 2) z;  j : ℕ;  this : Tempered (gau (Fja j) (zseg (Fseg j)))  ⊢ Trial fun x => gau (Fja j) (zseg (Fseg j)) x * Fpr l e x -/ fun_prop
  have L : ∀s l e,(fun x=>Fpot s x*Fpr l e x)=lc FnJ (Fpw s) (u l e) := fun s l e=>by ext; /-> s2 : FYr e✝ f t s✝ = FYr e✝ f s✝ t;  E : ∀ (x y z : ℕ), FI e✝ f s✝ t x y z = dfac x * dfac y * FYr e✝ f s✝ t (x / 2 + y / 2) z;  x✝ : Space  ⊢ Fpot s x✝ * Fpr l e x✝ = lc FnJ (Fpw s) (u l e) x✝ -/ simp [lc,Fpot,u,sum_mul,mul_assoc]
  have K : ∀i j,ip (u l e i) (u m f j)=_ := fun i j=>Eq.trans (by
    --> i j : ℕ
    --> ⊢ ip (u l e i) (u m f j) = ∫ (x : Space), mon (fun k => l k + m k) x * gn (Fep e f 0 + Fjp i j 0) (Fep e f 1 + Fjp i j 1) (Fep e f 2 + Fjp i j 2) x
    unfold ip; congr 1; ext x
    --> x : Space  ⊢ u l e i x * u m f j x = …
    simp only [u,Fpr,prim,gau_gn,Fep,Fjp,←gn_mul,←mon_mul,pow_zero,pow_one,mul_one,sq,mul_assoc]; ring)
    (gn_int (fun k=>l k+m k) (a:=Fep e f 0+Fjp i j 0) (Fep e f 1+Fjp i j 1) (Fep e f 2+Fjp i j 2) (by simp [Fep,Fjp]; /-> i j : ℕ  ⊢ 0 < Fexx e + Fexx f + (Fja i + Fja j) -/ linarith [Fexp e,Fexp f,Fjap i,Fjap j]))
  --> K : ∀ (i j : ℕ), ip (u l e i) (u m f j) = dfac (l 0 + m 0) * dfac (l 1 + m 1) * gy ((l 0 + m 0) / 2 + (l 1 + m 1) / 2) (l 2 + m 2) (Fep e f 0 + Fjp i j 0) (Fep e f 1 + Fjp i j 1) (Fep e f 2 + Fjp i j 2)
  rw [L,L,ip_lc (T _ _) (lc_T (T _ _)),E,FYr_eq]
  --> ⊢ ∑ i ∈ range FnJ, Fpw s i * ip (u l e i) (lc FnJ (Fpw t) (u m f)) = dfac (l 0 + m 0) * dfac (l 1 + m 1) * ∑ i ∈ range FnJ, ∑ j ∈ range (i + 1), if Fwt s t i j = 0 then 0 else Fwt s t i j * gy ((l 0 + m 0) / 2 + (l 1 + m 1) / 2) (l 2 + m 2) (Fep e f 0 + Fjp i j 0) (Fep e f 1 + Fjp i j 1) (Fep e f 2 + Fjp i j 2)
  simp only [ip_cl (T _ _) (T _ _ _),zg,mul_sum]
  --> ⊢ ∑ x ∈ range FnJ, ∑ i ∈ range FnJ, Fpw s x * (Fpw t i * ip (u l e x) (u m f i)) = ∑ x ∈ range FnJ, ∑ i ∈ range (x + 1), dfac (l 0 + m 0) * dfac (l 1 + m 1) * (Fwt s t x i * gy ((l 0 + m 0) / 2 + (l 1 + m 1) / 2) (l 2 + m 2) (Fep e f 0 + Fjp x i 0) (Fep e f 1 + Fjp x i 1) (Fep e f 2 + Fjp x i 2))
  rw [tri]; sc i hi; sc j hj
  --> i : ℕ;  hh✝¹ : i ∈ range FnJ;  hi : i < FnJ;  j : ℕ;  hh✝ : j ∈ range (i + 1);  hj : j < i + 1
  --> ⊢ (if j < i then Fpw s i * (Fpw t j * ip (u l e i) (u m f j)) + Fpw s j * (Fpw t i * ip (u l e j) (u m f i)) else Fpw s i * (Fpw t j * ip (u l e i) (u m f j))) = dfac (l 0 + m 0) * dfac (l 1 + m 1) * (Fwt s t i j * gy ((l 0 + m 0) / 2 + (l 1 + m 1) / 2) (l 2 + m 2) (Fep e f 0 + Fjp i j 0) (Fep e f 1 + Fjp i j 1) (Fep e f 2 + Fjp i j 2))
  have : Fjp j i=Fjp i j := by ext; /-> ⊢ Fjp j i x✝ = Fjp i j x✝ -/ exact add_comm _ _
  simp only [K,this,Fwt]; split_ifs
  --> h✝ : j < i  ⊢ (long)
  · ring
  --> h✝ : ¬j < i
  --> ⊢ Fpw s i * (Fpw t j * (dfac (l 0 + m 0) * dfac (l 1 + m 1) * …)) = dfac (l 0 + m 0) * dfac (l 1 + m 1) * (Fpw s i * Fpw t i * gy ((l 0 + m 0) / 2 + (l 1 + m 1) / 2) (l 2 + m 2) (Fep e f 0 + Fjp i j 0) (Fep e f 1 + Fjp i j 1) (Fep e f 2 + Fjp i j 2))
  · obtain rfl : j=i := by omega
    --> ⊢ Fpw s j * (Fpw t j * (dfac (l 0 + m 0) * dfac (l 1 + m 1) * gy ((l 0 + m 0) / 2 + (l 1 + m 1) / 2) (l 2 + m 2) (Fep e f 0 + Fjp j j 0) (Fep e f 1 + Fjp j j 1) (Fep e f 2 + Fjp j j 2))) = dfac (l 0 + m 0) * dfac (l 1 + m 1) * (Fpw s j * Fpw t j * gy ((l 0 + m 0) / 2 + (l 1 + m 1) / 2) (l 2 + m 2) (Fep e f 0 + Fjp j j 0) (Fep e f 1 + Fjp j j 1) (Fep e f 2 + Fjp j j 2))
    ring
def Fph (s i:ℕ) : Fn := lc (Fna s) (Fco s i) fun d x=>Fpot s x*Fpr (Fll s i d) (Fpe i) x
lemma Fph_T (s i) : Trial (Fph s i) := lc_T fun _=>by fun_prop
def Fuu (o r s:ℕ) := lc Fnp (Fu o r) (Fph s)
lemma Fuu_T (o r s) : Trial (Fuu o r s) := lc_T (Fph_T s)
def Fww (o r:ℕ) := lc 4 (Fop o) (Fuu o r)
lemma Fww_T (o r) : Trial (Fww o r) := lc_T (Fuu_T o r)
lemma FTs_eq (j t o r s w) : FTs j t o r s w=∑ v∈range w,if Fuz o r v*Fpm j v=0 then 0 else Fu o r v*FGT j t s v := by
  induction w with
  --> ⊢ FTs j t o r s 0 = ∑ v ∈ range 0, if Fuz o r v * Fpm j v = 0 then 0 else Fu o r v * FGT j t s v
  | zero => rw [FTs]; /-> ⊢ (if 0 = 0 then 0 else if Fuz o r (0 - 1) * Fpm j (0 - 1) = 0 then FTs j t o r s (0 - 1) else FTs j t o r s (0 - 1) + Fu o r (0 - 1) * FGT j t s (0 - 1)) = … -/ simp
  --> ih : FTs j t o r s w = ∑ v ∈ range w, if Fuz o r v * Fpm j v = 0 then 0 else Fu o r v * FGT j t s v
  --> ⊢ FTs j t o r s (w + 1) = ∑ v ∈ range (w + 1), if Fuz o r v * Fpm j v = 0 then 0 else Fu o r v * FGT j t s v
  | succ w ih => rw [FTs,sum_range_succ,←ih]; simp only [Nat.add_sub_cancel,Nat.add_one_ne_zero,if_false,dite_false]; /-> ⊢ (if Fuz o r w * Fpm j w = 0 then FTs j t o r s w else FTs j t o r s w + Fu o r w * FGT j t s w) = FTs j t o r s w + if Fuz o r w * Fpm j w = 0 then 0 else Fu o r w * FGT j t s w -/ split_ifs <;> simp
lemma FWs_eq (o r p q t w) : FWs o r p q t w=∑ v∈range w,if Fuz p q v=0 then 0 else Fu p q v*FTT v t o r := by
  induction w with
  --> ⊢ FWs o r p q t 0 = ∑ v ∈ range 0, if Fuz p q v = 0 then 0 else Fu p q v * FTT v t o r
  | zero => rw [FWs]; /-> ⊢ (if 0 = 0 then 0 else if Fuz p q (0 - 1) = 0 then FWs o r p q t (0 - 1) else FWs o r p q t (0 - 1) + Fu p q (0 - 1) * FTT (0 - 1) t o r) = … -/ simp
  --> ih : FWs o r p q t w = ∑ v ∈ range w, if Fuz p q v = 0 then 0 else Fu p q v * FTT v t o r
  --> ⊢ FWs o r p q t (w + 1) = ∑ v ∈ range (w + 1), if Fuz p q v = 0 then 0 else Fu p q v * FTT v t o r
  | succ w ih => rw [FWs,sum_range_succ,←ih]; simp only [Nat.add_sub_cancel,Nat.add_one_ne_zero,if_false,dite_false]; /-> ⊢ (if Fuz p q w = 0 then FWs o r p q t w else FWs o r p q t w + Fu p q w * FTT w t o r) = FWs o r p q t w + if Fuz p q w = 0 then 0 else Fu p q w * FTT w t o r -/ split_ifs <;> simp
lemma Fllp {s i d} (h:¬Fco s i d=0) (k) (hk:k<2) : Fll s i d k%2=Fpl i k%2 := by
  unfold Fll; split_ifs with c; swap; /-> c : ¬(s = 1 ∧ k = d / 5)  ⊢ Fpl i k % 2 = Fpl i k % 2 -/ rfl
  --> c : s = 1 ∧ k = d / 5  ⊢ (Fpl i (d / 5) + d % 5 - 2) % 2 = Fpl i k % 2
  obtain ⟨rfl,c⟩ := c
  --> c : k = d / 5;  h : ¬Fco 1 i d = 0
  simp only [Fco,←c,if_true,if_neg hk.ne] at h ⊢
  --> h : ¬kco (Fpl i k) (Fexx (Fpe i)) 0 (d % 5) = 0  ⊢ (Fpl i k + d % 5 - 2) % 2 = Fpl i k % 2
  have := Nat.mod_lt d (show 0<5 by norm_num)
  --> this : d % 5 < 5
  generalize d%5=z at *
  --> z : ℕ;  h : ¬kco (Fpl i k) (Fexx (Fpe i)) 0 z = 0;  this : z < 5
  --> ⊢ (Fpl i k + z - 2) % 2 = Fpl i k % 2
  interval_cases z <;> simp [kco] at h <;> omega
lemma FGT_eq (j t s i) : FGT j t s i=FGm i j s t := by
  refine ite_eq_right_iff.2 fun h=>(sum_eq_zero fun a _=>ite_eq_left_iff.2 fun ha=>mul_eq_zero_of_right _ (sum_eq_zero fun b _=>ite_eq_left_iff.2 fun hb=>mul_eq_zero_of_right _ (if_pos ?_))).symm
  --> h : Fpm j i = 0;  a : ℕ;  x✝¹ : a ∈ range (Fna s);  ha : ¬Fco s i a = 0;  b : ℕ
  --> x✝ : b ∈ range (Fna t);  hb : ¬Fco t j b = 0
  --> ⊢ (Fll s i a 0 + Fll t j b 0) % 2 = 1 ∨ (Fll s i a 1 + Fll t j b 1) % 2 = 1
  have := Fllp ha 0; have := Fllp ha 1; have := Fllp hb 0; have := Fllp hb 1
  --> this✝² : 0 < 2 → Fll s i a 0 % 2 = Fpl i 0 % 2;  this✝¹ : 1 < 2 → Fll s i a 1 % 2 = Fpl i 1 % 2
  --> this✝ : 0 < 2 → Fll t j b 0 % 2 = Fpl j 0 % 2;  this : 1 < 2 → Fll t j b 1 % 2 = Fpl j 1 % 2
  unfold Fpm at h; /-> h : (if (Fpl i 0 + Fpl j 0) % 2 = 1 ∨ (Fpl i 1 + Fpl j 1) % 2 = 1 then 0 else 1) = 0 -/ split_ifs at h <;> omega
lemma FTs2 (j t o r s) : (if FTz j o r=0 then 0 else FTs j t o r s Fnp)=∑ i∈range Fnp,Fu o r i*FGT j t s i := by
  rw [FTs_eq,ite_eq_right_iff.2 fun h:FTz j o r=0=>(sum_eq_zero fun i hi=>if_pos (sum_eq_zero_iff.1 h i hi)).symm]
  --> ⊢ (∑ x ∈ range Fnp, if Fuz o r x * Fpm j x = 0 then 0 else Fu o r x * FGT j t s x) = …
  sc i hi; refine ite_eq_right_iff.2 fun h=>?_
  --> i : ℕ;  hh✝ : i ∈ range Fnp;  hi : i < Fnp;  h : Fuz o r i * Fpm j i = 0
  --> ⊢ 0 = Fu o r i * FGT j t s i
  rcases mul_eq_zero.1 h with h|h
  --> h : Fuz o r i = 0
  · simp [Fuz] at h; /-> h : Fu o r i = 0 -/ simp [h]
  --> h : Fpm j i = 0
  · simp [FGT,h]
lemma Fuz0 (o r i) : Fuz o r i=0↔Fu o r i=0 := by simp [Fuz]
lemma FW_eq (o r p q t) : FW o r p q t=ip (Fww o r) (Fuu p q t) := by
  simp only [FW,FWs_eq,Fuz0,FTT,FTs2,FGT_eq,FGm,zg]
  --> ⊢ ∑ x ∈ range Fnp, Fu p q x * ∑ x_1 ∈ range 4, Fop o x_1 * ∑ x_2 ∈ range Fnp, Fu o r x_2 * ∑ x_3 ∈ range (Fna x_1), Fco x_1 x_2 x_3 * ∑ x_4 ∈ range (Fna t), Fco t x x_4 * FI (Fpe x_2) (Fpe x) x_1 t (Fll x_1 x_2 x_3 0 + Fll t x x_4 0) (Fll x_1 x_2 x_3 1 + Fll t x x_4 1) (Fll x_1 x_2 x_3 2 + Fll t x x_4 2) = ip (Fww o r) (Fuu p q t)
  rw [Fuu,ip_cl (Fph_T _) (Fww_T _ _)]; sc j hj; congr 1
  --> j : ℕ;  hh✝ : j ∈ range Fnp;  hj : j < Fnp
  --> ⊢ ∑ x ∈ range 4, Fop o x * ∑ x_1 ∈ range Fnp, Fu o r x_1 * ∑ x_2 ∈ range (Fna x), Fco x x_1 x_2 * ∑ x_3 ∈ range (Fna t), Fco t j x_3 * FI (Fpe x_1) (Fpe j) x t (Fll x x_1 x_2 0 + Fll t j x_3 0) (Fll x x_1 x_2 1 + Fll t j x_3 1) (Fll x x_1 x_2 2 + Fll t j x_3 2) = ip (Fww o r) (Fph t j)
  rw [Fww,ip_lc (Fuu_T _ _) (Fph_T _ _)]; sc s hs; congr 1
  --> s : ℕ;  hh✝ : s ∈ range 4;  hs : s < 4
  --> ⊢ ∑ x ∈ range Fnp, Fu o r x * ∑ x_1 ∈ range (Fna s), Fco s x x_1 * ∑ x_2 ∈ range (Fna t), Fco t j x_2 * FI (Fpe x) (Fpe j) s t (Fll s x x_1 0 + Fll t j x_2 0) (Fll s x x_1 1 + Fll t j x_2 1) (Fll s x x_1 2 + Fll t j x_2 2) = ip (Fuu o r s) (Fph t j)
  rw [Fuu,ip_lc (Fph_T _) (Fph_T _ _)]; sc i hi; congr 1
  --> i : ℕ;  hh✝ : i ∈ range Fnp;  hi : i < Fnp
  --> ⊢ ∑ x ∈ range (Fna s), Fco s i x * ∑ x_1 ∈ range (Fna t), Fco t j x_1 * FI (Fpe i) (Fpe j) s t (Fll s i x 0 + Fll t j x_1 0) (Fll s i x 1 + Fll t j x_1 1) (Fll s i x 2 + Fll t j x_1 2) = ip (Fph s i) (Fph t j)
  rw [Fph,ip_lc (fun _=>by fun_prop) (Fph_T _ _)]; sc a ha; congr 1
  --> a : ℕ;  hh✝ : a ∈ range (Fna s);  ha : a < Fna s
  --> ⊢ ∑ x ∈ range (Fna t), Fco t j x * FI (Fpe i) (Fpe j) s t (Fll s i a 0 + Fll t j x 0) (Fll s i a 1 + Fll t j x 1) (Fll s i a 2 + Fll t j x 2) = ip (fun x => Fpot s x * Fpr (Fll s i a) (Fpe i) x) (Fph t j)
  rw [Fph,ip_cl (fun _=>by fun_prop) (by fun_prop)]; /-> ⊢ … = ∑ i_1 ∈ range (Fna t), Fco t j i_1 * ip … fun x => Fpot t x * Fpr (Fll t j i_1) (Fpe j) x -/ simp only [FI_eq]
lemma FG_eq (o r p q) : FG o r p q=ip (Fww o r) (Fww p q) := by
  simp only [FG,FW_eq]; /-> ⊢ ∑ x ∈ range 4, Fop p x * ip (Fww o r) (Fuu p q x) = ip (Fww o r) (Fww p q) -/ exact (ip_cl (Fuu_T _ _) (Fww_T _ _)).symm
def FV (g:ℕ) (r:ℝ) := ∑ j∈range FnJ,Fcf g j*exp (-Fja j*r^2)
@[fun_prop] lemma FV_t (g z) : Tempered fun x:Space=>FV g ‖x-cen z‖ := by
  have k : ∀u:ℕ→Fn,(∀j,Tempered (u j))→Tempered fun x=>∑ j∈range FnJ,Fcf g j*u j x := fun u h=>by fun_prop
  exact k _ fun j=>gau_t z (Fjap j)
lemma Fpot_eq (s x) : Fpot s x=∑ g∈range 5,Fmix s g*FV g ‖x-cen (zseg g)‖ := by
  simp only [Fpot,Fpw,FV,sum_mul,mul_sum]; rw [sum_comm]; sc g hg; sc j hj
  --> g : ℕ;  hh✝¹ : g ∈ range 5;  hg : g < 5;  j : ℕ;  hh✝ : j ∈ range FnJ;  hj : j < FnJ
  --> ⊢ Fmix s g * Fcf g j * gau (Fja j) (zseg (Fseg j)) x = Fmix s g * (Fcf g j * rexp (-Fja j * ‖x - cen (zseg g)‖ ^ 2))
  unfold Fcf; /-> ⊢ (Fmix s g * if Fseg j = g then Fjc j else 0) * gau (Fja j) (zseg (Fseg j)) x = Fmix s g * ((if Fseg j = g then Fjc j else 0) * …) -/ split_ifs with h <;> simp [h,gau,mul_assoc]
def Fvo (o:ℕ) : Fn := fun x=>Fop o 0+Fop o 2*Fpot 2 x+Fop o 3*Fpot 3 x
lemma Fvo_w (o) : Weight (Fvo o) := Tempered.weight (by unfold Fvo; /-> ⊢ Tempered fun x => Fop o 0 + Fop o 2 * Fpot 2 x + Fop o 3 * Fpot 3 x -/ fun_prop)
def Fvf (x:Space) := 0.999968*FV 2 ‖x-cen 0.127‖
@[fun_prop] lemma Fvf_t : Tempered Fvf := by unfold Fvf; have := FV_t 2 0.127; /-> this : Tempered fun x => FV 2 ‖x - cen 0.127‖  ⊢ Tempered fun x => 0.999968 * FV 2 ‖x - cen 0.127‖ -/ fun_prop
variable (H:FOne.Facts)
include H
lemma FV4 (r) : FV 4 r=1 := by
  refine Eq.trans ?_ (H.1).2; unfold FV; sc j hj
  --> j : ℕ;  hh✝ : j ∈ range FnJ;  hj : j < FnJ  ⊢ Fcf 4 j * rexp (-Fja j * r ^ 2) = Fcf 4 j
  rcases (H.1).1 j hj with h|h <;> simp [h]
lemma Fph_eq (s i) : Fph s i=if s=1 then kin (Fpl i) (Fexx (Fpe i)) (zseg (Fet (Fpe i))) else fun x=>Fpot s x*Fpr (Fpl i) (Fpe i) x := by
  ext x; unfold Fph lc Fll; split_ifs with h
  --> x : Space;  h : s = 1
  --> ⊢ ∑ i_1 ∈ range (Fna s), Fco s i i_1 * (fun d x => Fpot s x * Fpr (fun k => if s = 1 ∧ k = d / 5 then Fpl i (d / 5) + d % 5 - 2 else Fpl i k) (Fpe i) x) i_1 x = kin (Fpl i) (Fexx (Fpe i)) (zseg (Fet (Fpe i))) x
  · have : Fpot 1 x=1 := by simp [Fpot_eq,Fmix,FV4 H]
    unfold kin upd; /-> ⊢ … = ∑ d ∈ range 15, kco (Fpl i (d / 5)) (Fexx (Fpe i)) (bz (Fexx (Fpe i) * zseg (Fet (Fpe i))) (d / 5)) (d % 5) * prim (fun j => if j = d / 5 then Fpl i (d / 5) + d % 5 - 2 else Fpl i j) (Fexx (Fpe i)) (zseg (Fet (Fpe i))) x -/ simp [h,this,Fna,Fco,bz,Fpr]
  --> x : Space;  h : ¬s = 1
  --> ⊢ ∑ i_1 ∈ range (Fna s), Fco s i i_1 * (fun d x => Fpot s x * Fpr (fun k => if s = 1 ∧ k = d / 5 then Fpl i (d / 5) + d % 5 - 2 else Fpl i k) (Fpe i) x) i_1 x = (fun x => Fpot s x * Fpr (Fpl i) (Fpe i) x) x
  · simp [h,Fna,Fco]
lemma Fuu0 (o r) : Fuu o r 0=lc Fnp (Fu o r) fun i=>Fpr (Fpl i) (Fpe i) := by
  unfold Fuu; congr 1; ext i x; /-> i : ℕ;  x : Space  ⊢ Fph 0 i x = Fpr (Fpl i) (Fpe i) x -/ simp [Fph_eq H,Fpot_eq,Fmix,FV4 H]
lemma Fsend (o r) {f} (hf:Trial f) : qf (Fop o 1) (Fvo o) (Fuu o r 0) f=ip (Fww o r) f := by
  have k : form₁ (fun _=>0) (Fuu o r 0) f=ip (Fuu o r 1) f := by
    rw [Fuu0 H,lc_eq,(isL2Form_form₁ (v:=fun _=>0) (by fun_prop)).1.sum_left (s:=range Fnp) (c:=Fu o r) (fun i _=>Fpr_T _ _) hf,Fuu,ip_lc (Fph_T _) hf]
    --> ⊢ ∑ a ∈ range Fnp, Fu o r a * form₁ (fun x => 0) (Fpr (Fpl a) (Fpe a)) f = ∑ i ∈ range Fnp, Fu o r i * ip (Fph 1 i) f
    sc i hi; /-> i : ℕ;  hh✝ : i ∈ range Fnp;  hi : i < Fnp  ⊢ Fu o r i * form₁ (fun x => 0) (Fpr (Fpl i) (Fpe i)) f = Fu o r i * ip (Fph 1 i) f -/ rw [Fph_eq H,if_pos rfl,Fpr,prim_green _ _ (Fexp _) hf,ip]
  --> k : form₁ (fun x => 0) (Fuu o r 0) f = ip (Fuu o r 1) f
  have e : ∀s,s≠1→∀x,Fuu o r s x=Fpot s x*Fuu o r 0 x := fun s h x=>by
    --> s : ℕ;  h : s ≠ 1;  x : Space  ⊢ Fuu o r s x = Fpot s x * Fuu o r 0 x
    rw [Fuu0 H]; /-> ⊢ Fuu o r s x = Fpot s x * lc Fnp (Fu o r) (fun i => Fpr (Fpl i) (Fpe i)) x -/ simp [Fuu,lc,Fph_eq H,h,mul_sum,mul_left_comm]
  have := Fuu_T o r 0; have := Fuu_T o r 1; have := Fvo_w o
  --> this✝¹ : Trial (Fuu o r 0);  this✝ : Trial (Fuu o r 1);  this : Weight (Fvo o)
  rw [qf,k,ip,←integral_const_mul,←integral_add (by fun_prop) (by fun_prop),ip]; congr 1; ext x
  --> x : Space  ⊢ Fop o 1 * (Fuu o r 1 x * f x) + Fvo o x * (Fuu o r 0 x * f x) = Fww o r x * f x
  simp [Fww,lc,sum_range_succ,e 2,e 3,Fvo]; /-> ⊢ Fop o 1 * (Fuu o r 1 x * f x) + (Fop o 0 + Fop o 2 * Fpot 2 x + Fop o 3 * Fpot 3 x) * (Fuu o r 0 x * f x) = (Fop o 0 * Fuu o r 0 x + Fop o 1 * Fuu o r 1 x + Fop o 2 * (Fpot 2 x * Fuu o r 0 x) + Fop o 3 * (Fpot 3 x * Fuu o r 0 x)) * f x -/ ring
lemma Fcell (r) (hr:r<6) {x:ℝ} (hx:0<x) : ∃i<Fnm+1,(Fg i<Fg (i+1)→x≤Fg (i+1))∧Flo i r≤(∑ g∈range 5,Numerics.Frm r g*FV g x)+(Fry r/x^2+Frz r/x) := by
  obtain ⟨i,a,_,b,c⟩ := cells FnJ Fnm (Frc r) Fja Fg _ _ Fjap ((H.2.2.1).2.2.2 r hr) (H.2.2.1).1 (H.2.2.1).2.1 (fun _=>abs_nonneg _) hx
  --> i : ℕ;  a : i < Fnm + 1;  left✝ : Fg i ≤ x;  b : Fg i < Fg (i + 1) → x ≤ Fg (i + 1)
  --> c : (have P := fun k => ∑ j ∈ range FnJ, qm_below_gaussian (if Fja j = 0 then 0 else Frc r j) (Fja j) 5 (Fg i) (Fg (i + 1)) k + qm_below_poles (Fry r) (Frz r) 5 (Fg i) (Fg (i + 1)) k; P 0 + ∑ k ∈ range 5, min 0 (P (k + 1)) + ∑ j ∈ range FnJ, if Fja j = 0 then Frc r j else 0) ≤ ∑ j ∈ range FnJ, Frc r j * rexp (-Fja j * x ^ 2) + (Fry r / x ^ 2 + Frz r / x)
  refine ⟨i,a,b,le_trans c (le_of_eq ?_)⟩
  --> ⊢ ∑ j ∈ range FnJ, Frc r j * rexp (-Fja j * x ^ 2) + (Fry r / x ^ 2 + Frz r / x) = …
  simp only [Frc,FV,sum_mul,mul_sum,mul_assoc]; /-> ⊢ ∑ j ∈ range FnJ, ∑ x_1 ∈ range 5, Numerics.Frm r x_1 * (Fcf x_1 j * rexp (-Fja j * x ^ 2)) + (Fry r / x ^ 2 + Frz r / x) = ∑ g ∈ range 5, ∑ i ∈ range FnJ, Numerics.Frm r g * (Fcf g i * rexp (-Fja i * x ^ 2)) + (Fry r / x ^ 2 + Frz r / x) -/ rw [sum_comm]
lemma Frad (r) (hr:r<5) {x:ℝ} (hx:0<x) : Frb r≤(∑ g∈range 5,Numerics.Frm r g*FV g x)+(Fry r/x^2+Frz r/x) := by
  obtain ⟨i,a,_,c⟩ := Fcell H r (by omega) hx
  --> i : ℕ;  a : i < Fnm + 1;  left✝ : Fg i < Fg (i + 1) → x ≤ Fg (i + 1)
  --> c : Flo i r ≤ ∑ g ∈ range 5, Numerics.Frm r g * FV g x + (Fry r / x ^ 2 + Frz r / x)
  exact ((H.2.2.2.1) r hr i a).trans c
lemma Fix0 : IndexLE Trial (fun f=>qf (Fop 0 1) (Fvo 0) f f) Fn0 := by
  obtain ⟨t0,-,-,-,Z,-,-,n⟩ := (H.2.1)
  --> t0 : 0 < Ft;  Z : 0 < FZ;  n : ∑ l ∈ range Fns, (2 * l + 1) * (Fns - l) = Fn0
  refine qf_index (by simpa [Fop]) (Fvo_w 0) ?_
  --> ⊢ IndexLE Test (fun f => qf (Fop 0 1) (Fvo 0) f f) Fn0
  rw [←n]; refine (hyd_index Z Fns).mono fun f hf=>⟨hf,fun h=>?_⟩
  --> f : Space → ℝ;  hf : Test f
  --> h : 0 ≤ form₁ (fun x => -FZ / ‖x - cen 0‖) f f - bohrLevel FZ Fns * ∫ (x : Space), f x ^ 2
  --> ⊢ 0 ≤ qf (Fop 0 1) (Fvo 0) f f
  have T : Trial f := by fun_prop
  have := ev_le (v:=fun x=>Ft*(-FZ/‖x-cen 0‖+ -bohrLevel FZ Fns)) (by fun_prop) (Fvo_w 0) T fun x a _ _=>by
    --> x : Space;  a : 0 < ‖x - cen 0‖;  x✝¹ : 0 < ‖x - cen 1.4‖;  x✝ : 0 < ‖x - cen 0.127‖
    --> ⊢ Ft * (-FZ / ‖x - cen 0‖ + -bohrLevel FZ Fns) ≤ Fvo 0 x
    have := Frad H 2 (by omega) a
    --> this : Frb 2 ≤ ∑ g ∈ range 5, Numerics.Frm 2 g * FV g ‖x - cen 0‖ + (Fry 2 / ‖x - cen 0‖ ^ 2 + Frz 2 / ‖x - cen 0‖)
    simp [Numerics.Frm,Fry,Frz] at this
    --> this : Frb 2 ≤ FV 3 ‖x - cen 0‖ + FZ / ‖x - cen 0‖
    simp [Fvo,Fop,Fpot_eq,Fmix,zseg,t0,bohrLevel,neg_div]; /-> ⊢ (FZ / (↑Fns + 1)) ^ 2 / 2 ≤ FZ / ‖x - cen 0‖ + FV 3 ‖x - cen 0‖ -/ linarith [(H.2.2.2.2.2.1).2.2.1]
  --> this : ev (fun x => Ft * (-FZ / ‖x - cen 0‖ + -bohrLevel FZ Fns)) f ≤ ev (Fvo 0) f
  rw [ev_mul,ev_add T (by fun_prop) (by fun_prop),ev_c,ev] at this
  --> this : Ft * ((∫ (x : Space), -FZ / ‖x - cen 0‖ * f x ^ 2) + -bohrLevel FZ Fns * ∫ (x : Space), f x ^ 2) ≤ ev (Fvo 0) f
  rw [form₁_self (by fun_prop) T] at h
  --> h : 0 ≤ ((∫ (x : Space), gradSq f x) / 2 + ∫ (x : Space), -FZ / ‖x - cen 0‖ * f x ^ 2) - …
  rw [qf_self _ _ T,show Fop 0 1=Ft by simp [Fop]]; /-> ⊢ 0 ≤ Ft * ((∫ (x : Space), gradSq f x) / 2) + ev (Fvo 0) f -/ linarith [mul_nonneg t0.le h]
lemma Fix1 : IndexLE Trial (fun f=>qf (Fop 1 1) (Fvo 1) f f) 0 := by
  obtain ⟨t0,t1,-,-,-,-,th,-⟩ := (H.2.1)
  --> t0 : 0 < Ft;  t1 : Ft < 1;  th : 0 < 1 - 1.008 * Ft
  refine qf_index (by simpa [Fop]) (Fvo_w 1) ⟨0,fun f hf _=>?_⟩
  --> f : Space → ℝ;  hf : Test f;  x✝ : 0 f = 0  ⊢ 0 ≤ (fun f => qf (Fop 1 1) (Fvo 1) f f) f
  have T : Trial f := by fun_prop
  have B := (H.2.2.2.2.2.1).2.2.2
  --> B : (1 - 1.008 * Ft) * (1.003 / (1 - 1.008 * Ft)) ^ 2 / 2 + Fedge + Fm0 ≤ Frb 3 + Frb 4 + Frb 5
  have Zp : 0<1.003/(1-1.008*Ft) := by positivity
  have Ze : (1-1.008*Ft)*(1.003/(1-1.008*Ft))=1.003 := mul_div_cancel₀ _ th.ne'
  generalize 1.003/(1-1.008*Ft)=Z at B Zp Ze
  --> Z : ℝ;  B : (1 - 1.008 * Ft) * Z ^ 2 / 2 + Fedge + Fm0 ≤ Frb 3 + Frb 4 + Frb 5;  Zp : 0 < Z
  --> Ze : (1 - 1.008 * Ft) * Z = 1.003
  have := ev_le (v:=fun x=>(1-1.008*Ft)*(-Z/‖x-cen 1.4‖+Z^2/2)+(-0.001*Ft)*(1/‖x-cen 0‖^2)) (by fun_prop) (Fvo_w 1) T fun x a b c=>by
    --> x : Space;  a : 0 < ‖x - cen 0‖;  b : 0 < ‖x - cen 1.4‖;  c : 0 < ‖x - cen 0.127‖
    --> ⊢ (1 - 1.008 * Ft) * (-Z / ‖x - cen 1.4‖ + Z ^ 2 / 2) + -1e-3 * Ft * (1 / ‖x - cen 0‖ ^ 2) ≤ Fvo 1 x
    have h3 := Frad H 3 (by omega) b
    --> h3 : Frb 3 ≤ ∑ g ∈ range 5, Numerics.Frm 3 g * FV g ‖x - cen 1.4‖ + (Fry 3 / ‖x - cen 1.4‖ ^ 2 + Frz 3 / ‖x - cen 1.4‖)
    have h4 := Frad H 4 (by omega) a
    --> h4 : Frb 4 ≤ ∑ g ∈ range 5, Numerics.Frm 4 g * FV g ‖x - cen 0‖ + (Fry 4 / ‖x - cen 0‖ ^ 2 + Frz 4 / ‖x - cen 0‖)
    obtain ⟨i,hi,u,h5⟩ := Fcell H 5 (by omega) c
    --> i : ℕ;  hi : i < Fnm + 1;  u : Fg i < Fg (i + 1) → ‖x - cen 0.127‖ ≤ Fg (i + 1)
    --> h5 : Flo i 5 ≤ ∑ g ∈ range 5, Numerics.Frm 5 g * FV g ‖x - cen 0.127‖ + (Fry 5 / ‖x - cen 0.127‖ ^ 2 + Frz 5 / ‖x - cen 0.127‖)
    have h6 := (H.2.2.2.2.1) i hi
    --> h6 : Frb 5 ≤ Flo i 5 + if Fg i < Fg (i + 1) then Fzz / (Fg (i + 1) + 0.127) else 0
    have z := (H.2.2.1).2.2.1
    --> z : 0 ≤ Fzz
    have d : ‖cen 0.127-cen 0‖=0.127 := by rw [←sq_eq_sq₀ (norm_nonneg _) (by norm_num),nsq]; simp [cen]
    have h7 : Frb 5≤Flo i 5+Fzz/‖x-cen 0‖ := by
      refine h6.trans (add_le_add le_rfl ?_); split_ifs with k
      --> k : Fg i < Fg (i + 1)  ⊢ Fzz / (Fg (i + 1) + 0.127) ≤ Fzz / ‖x - cen 0‖
      · gcongr; /-> ⊢ ‖x - cen 0‖ ≤ Fg (i + 1) + 0.127 -/ linarith [u k,norm_sub_le_norm_sub_add_norm_sub x (cen 0.127) (cen 0)]
      --> k : ¬Fg i < Fg (i + 1)  ⊢ 0 ≤ Fzz / ‖x - cen 0‖
      · positivity
    simp [Numerics.Frm,Fry,Frz,sum_range_succ] at h3 h4 h5
    --> h3 : Frb 3 ≤ FV 1 ‖x - cen 1.4‖ + 1.003 / ‖x - cen 1.4‖
    --> h4 : Frb 4 ≤ FV 0 ‖x - cen 0‖ + -(Ft * FV 3 ‖x - cen 0‖) + (1e-3 * Ft / ‖x - cen 0‖ ^ 2 + -Fzz / ‖x - cen 0‖)
    --> h5 : Flo i 5 ≤ FV 2 ‖x - cen 0.127‖
    have e := congrArg (·/‖x-cen 1.4‖) Ze
    --> e : (1 - 1.008 * Ft) * Z / ‖x - cen 1.4‖ = 1.003 / ‖x - cen 1.4‖
    simp [Fvo,Fop,Fpot_eq,Fmix,zseg,FV4 H,sum_range_succ]
    --> ⊢ … ≤ -Fm0 + -(Ft * FV 3 ‖x - cen 0‖) + (FV 0 ‖x - cen 0‖ + FV 1 ‖x - cen 1.4‖ + FV 2 ‖x - cen 0.127‖ + -Fedge) + 1e-3 * Ft * (‖x - cen 0‖ ^ 2)⁻¹
    simp only [div_eq_mul_inv] at h3 h4 h7 e ⊢; /-> h3 : Frb 3 ≤ FV 1 ‖x - cen 1.4‖ + 1.003 * ‖x - cen 1.4‖⁻¹;  h4 : Frb 4 ≤ FV 0 ‖x - cen 0‖ + -(Ft * FV 3 ‖x - cen 0‖) + (1e-3 * Ft * (‖x - cen 0‖ ^ 2)⁻¹ + -Fzz * ‖x - cen 0‖⁻¹);  h7 : Frb 5 ≤ Flo i 5 + Fzz * ‖x - cen 0‖⁻¹;  e : (1 - 1.008 * Ft) * Z * ‖x - cen 1.4‖⁻¹ = 1.003 * ‖x - cen 1.4‖⁻¹  ⊢ (1 - 1.008 * Ft) * (-Z * ‖x - cen 1.4‖⁻¹ + Z ^ 2 * 2⁻¹) ≤ … -/ linarith
  --> this : ev (fun x => (1 - 1.008 * Ft) * (-Z / ‖x - cen 1.4‖ + Z ^ 2 / 2) + -1e-3 * Ft * (1 / ‖x - cen 0‖ ^ 2)) f ≤ ev (Fvo 1) f
  rw [ev_add T (by fun_prop) (by fun_prop),ev_mul,ev_mul,ev_add T (by fun_prop) (by fun_prop),ev_c,ev,ev] at this
  --> this : (1 - 1.008 * Ft) * ((∫ (x : Space), -Z / ‖x - cen 1.4‖ * f x ^ 2) + Z ^ 2 / 2 * ∫ (x : Space), f x ^ 2) + -1e-3 * Ft * ∫ (x : Space), 1 / ‖x - cen 0‖ ^ 2 * f x ^ 2 ≤ ev (Fvo 1) f
  have h := hydrogen_shells Zp (cen 1.4) 0 hf
  --> h : (bohrLevel Z 0 * ∫ (x : Space), f x ^ 2) - ∑ q ∈ hydrogenShells 0, (bohrLevel Z 0 - bohrLevel Z (q.2.2 + q.1)) * (∫ (x : Space), hydrogenState Z q (x - cen 1.4) * f x) ^ 2 ≤ form₁ (fun x => -Z / ‖x - cen 1.4‖) f f
  rw [form₁_self (by fun_prop) T,sum_hydrogenShells] at h
  --> h : … - ∑ l ∈ range 0, ∑ k ∈ range (2 * l + 1), ∑ j ∈ range (0 - l), (bohrLevel Z 0 - bohrLevel Z ((l, ↑k - ↑l, j).2.2 + (l, ↑k - ↑l, j).1)) * (∫ (x : Space), hydrogenState Z (l, ↑k - ↑l, j) (x - cen 1.4) * f x) ^ 2 ≤ (∫ (x : Space), gradSq f x) / 2 + ∫ (x : Space), -Z / ‖x - cen 1.4‖ * f x ^ 2
  simp only [bohrLevel,sum_range_zero,Nat.cast_zero,zero_add,div_one] at h
  --> h : (-Z ^ 2 / 2 * ∫ (x : Space), f x ^ 2) - 0 ≤ …
  beta_reduce
  --> ⊢ 0 ≤ qf (Fop 1 1) (Fvo 1) f f
  rw [qf_self _ _ T,show Fop 1 1=1-Ft by simp [Fop]]
  --> ⊢ 0 ≤ (1 - Ft) * ((∫ (x : Space), gradSq f x) / 2) + ev (Fvo 1) f
  linarith [mul_le_mul_of_nonneg_left h th.le,mul_le_mul_of_nonneg_left (hardy hf (cen 0)) t0.le]
lemma Fleh {o k n} (hk:k≤n) (hi:IndexLE Trial (fun f=>qf (Fop o 1) (Fvo o) f f) k)
    (hp:psd n fun i j=>(if i=j then (if i<k then -1 else 1) else 0)-FW o i o j 0) {f} (hf:Trial f) :
    ∑ i∈range n,(if i<k then -1 else 1)*ip (Fww o i) f^2≤Fop o 1*((∫ x,gradSq f x)/2)+ev (Fvo o) f := by
  have := lehm (qf_form _ (Fvo_w o)) hk hi (fun i=>Fuu_T o i 0) (by simpa only [Fsend H _ _ (Fuu_T _ _ _),FW_eq] using hp) hf
  --> this : ∑ i ∈ range n, (if i < k then -1 else 1) * qf (Fop o 1) (Fvo o) (Fuu o i 0) f ^ 2 ≤ qf (Fop o 1) (Fvo o) f f
  simpa only [Fsend H _ _ hf,qf_self _ _ hf] using this
lemma Fix2 : IndexLE Trial (fun f=>qf (Fop 2 1) (Fvo 2) f f) Fk := by
  refine IndexLE.of_conditions isSubspace_trial (range Fk) (fun i f=>ip (Fww 0 i) f) (fun i _=>linearOn_overlap fun f hf=>by have := Fww_T 0 i; fun_prop) (by simp) fun f T h=>?_
  --> f : Space → ℝ;  T : Trial f;  h : ∀ a ∈ range Fk, ip (Fww 0 a) f = 0  ⊢ 0 ≤ qf (Fop 2 1) (Fvo 2) f f
  have a := Fleh H le_rfl (Fix0 H) (H.2.2.2.2.2.2.1) T
  --> a : ∑ i ∈ range Fn0, (if i < Fn0 then -1 else 1) * ip (Fww 0 i) f ^ 2 ≤ Fop 0 1 * ((∫ (x : Space), gradSq f x) / 2) + ev (Fvo 0) f
  have b := Fleh H (Nat.zero_le _) (Fix1 H) (H.2.2.2.2.2.2.2.1) T
  --> b : ∑ i ∈ range Fn0, (if i < 0 then -1 else 1) * ip (Fww 1 i) f ^ 2 ≤ Fop 1 1 * ((∫ (x : Space), gradSq f x) / 2) + ev (Fvo 1) f
  have c := (H.2.2.2.2.2.2.2.2.2.1)
  --> c : psd (2 * Fn0) fun a b => Fm0 * (2 * FX1 a b - ∑ i ∈ range (2 * Fn0), FX1 a i * FGX1 i b) - if a = b then if a < Fn0 then ↑(if a < Fk then 0 else 1) else -1 else 0
  simp only [FGX1,FG1,FG_eq] at c
  --> c : psd (2 * Fn0) fun a b => Fm0 * (2 * FX1 a b - ∑ x ∈ range (2 * Fn0), FX1 a x * ∑ x_1 ∈ range (2 * Fn0), ip (Fww (x / Fn0) (x % Fn0)) (Fww (x_1 / Fn0) (x_1 % Fn0)) * FX1 b x_1) - …
  replace c := gramc (fun i=>Fww_T (i/Fn0) (i%Fn0)) (H.2.1).2.2.1 c T
  --> c : (quad (2 * Fn0) (fun a b => …) fun i => ip (Fww (i / Fn0) (i % Fn0)) f) ≤ Fm0 * ∫ (x : Space), f x ^ 2
  rw [quad_diagonal,two_mul,sum_range_add] at c
  --> c : ∑ x ∈ range Fn0, (if x < Fn0 then ↑(if x < Fk then 0 else 1) else -1) * ip (Fww (x / Fn0) (x % Fn0)) f ^ 2 + ∑ x ∈ range Fn0, (if Fn0 + x < Fn0 then ↑(if Fn0 + x < Fk then 0 else 1) else -1) * ip (Fww ((Fn0 + x) / Fn0) ((Fn0 + x) % Fn0)) f ^ 2 ≤ Fm0 * ∫ (x : Space), f x ^ 2
  have e : ev (Fvo 2) f=ev (fun x=>Fvo 0 x+Fvo 1 x+Fm0) f := by congr 1; ext x; simp [Fvo,Fop]; /-> x : Space  ⊢ Fpot 3 x = Ft * Fpot 2 x + (-Fm0 + -(Ft * Fpot 2 x) + Fpot 3 x) + Fm0 -/ ring
  have w0 := Fvo_w 0; have w1 := Fvo_w 1
  --> w0 : Weight (Fvo 0);  w1 : Weight (Fvo 1)
  rw [ev_add T (by fun_prop) (by fun_prop),ev_add T w0 w1,ev_c] at e
  --> e : ev (Fvo 2) f = ev (Fvo 0) f + ev (Fvo 1) f + Fm0 * ∫ (x : Space), f x ^ 2
  have s := add_le_add (add_le_add a b) c
  simp only [←sum_add_distrib] at s
  rw [sum_eq_zero fun i hi=>by
    --> i : ℕ;  hi : i ∈ range Fn0
    --> ⊢ (if i < Fn0 then -1 else 1) * ip (Fww 0 i) f ^ 2 + (if i < 0 then -1 else 1) * ip (Fww 1 i) f ^ 2 + ((if i < Fn0 then ↑(if i < Fk then 0 else 1) else -1) * ip (Fww (i / Fn0) (i % Fn0)) f ^ 2 + (if Fn0 + i < Fn0 then ↑(if Fn0 + i < Fk then 0 else 1) else -1) * ip (Fww ((Fn0 + i) / Fn0) ((Fn0 + i) % Fn0)) f ^ 2) = 0
    rw [mem_range] at hi
    --> hi : i < Fn0
    by_cases k:i<Fk <;> simp [hi,Nat.div_eq_of_lt hi,Nat.mod_eq_of_lt hi,Nat.add_div_left i (show 0<Fn0 by omega),k,h i] <;> ring] at s
  --> s : 0 ≤ Fop 0 1 * ((∫ (x : Space), gradSq f x) / 2) + ev (Fvo 0) f + (Fop 1 1 * ((∫ (x : Space), gradSq f x) / 2) + ev (Fvo 1) f) + Fm0 * ∫ (x : Space), f x ^ 2
  rw [qf_self _ _ T]; simp [Fop] at s ⊢; /-> s : 0 ≤ Ft * ((∫ (x : Space), gradSq f x) / 2) + ev (Fvo 0) f + ((1 - Ft) * ((∫ (x : Space), gradSq f x) / 2) + ev (Fvo 1) f) + Fm0 * ∫ (x : Space), f x ^ 2  ⊢ 0 ≤ (∫ (x : Space), gradSq f x) / 2 + ev (Fvo 2) f -/ linarith
lemma Fone {f} (hf:Test f) : 0.999968*(Fc*(∫ x,f x^2)+quad FM FA fun i=>ip (Fuu 3 i 0) f)≤form₁ (fun x=>vnuc x+Fvf x) f f := by
  have T : Trial f := by fun_prop
  have a := Fleh H (H.2.1).2.2.2.2.2.1 (Fix2 H) (H.2.2.2.2.2.2.2.2.1) T
  --> a : ∑ i ∈ range FM, (if i < Fk then -1 else 1) * ip (Fww 2 i) f ^ 2 ≤ Fop 2 1 * ((∫ (x : Space), gradSq f x) / 2) + ev (Fvo 2) f
  have c := (H.2.2.2.2.2.2.2.2.2.2.1)
  --> c : psd (2 * FM) fun a b => (Fedge - Fc) * (2 * FX2 a b - ∑ i ∈ range (2 * FM), FX2 a i * FGX2 i b) - ((if a = b then if a < FM then -if a < Fk then -1 else 1 else 0 else 0) + if a < FM ∨ b < FM then 0 else FA (a - FM) (b - FM))
  simp only [FGX2,FG2,FG_eq] at c
  --> c : psd (2 * FM) fun a b => (Fedge - Fc) * (2 * FX2 a b - ∑ x ∈ range (2 * FM), FX2 a x * ∑ x_1 ∈ range (2 * FM), ip (Fww (2 + x / FM) (x % FM)) (Fww (2 + x_1 / FM) (x_1 % FM)) * FX2 b x_1) - …
  replace c := gramc (fun i=>Fww_T (2+i/FM) (i%FM)) (H.2.1).2.2.2.1 c T
  --> c : (quad (2 * FM) (fun a b => … + …) fun i => ip (Fww (2 + i / FM) (i % FM)) f) ≤ (Fedge - Fc) * ∫ (x : Space), f x ^ 2
  have w3 : ∀i,Fww 3 i=Fuu 3 i 0 := fun i=>by ext; /-> i : ℕ;  x✝ : Space  ⊢ Fww 3 i x✝ = Fuu 3 i 0 x✝ -/ simp [Fww,lc,Fop]
  have c' : -(∑ i∈range FM,(if i<Fk then -1 else 1)*ip (Fww 2 i) f^2)+quad FM FA (fun i=>ip (Fuu 3 i 0) f)≤(Fedge-Fc)*∫ x,f x^2 := by
    refine le_trans (le_of_eq ?_) c
    --> ⊢ … = quad (2 * FM) (fun a b => (if a = b then if a < FM then -if a < Fk then -1 else 1 else 0 else 0) + if a < FM ∨ b < FM then 0 else FA (a - FM) (b - FM)) fun i => ip (Fww (2 + i / FM) (i % FM)) f
    rw [quad_add,quad_diagonal,two_mul]; congr 1
    --> ⊢ … = ∑ i ∈ range (FM + FM), (if i < FM then -if i < Fk then -1 else 1 else 0) * ip (Fww (2 + i / FM) (i % FM)) f ^ 2
    · rw [sum_range_add,←sum_add_distrib,←sum_neg_distrib]; sc i hi
      --> i : ℕ;  hh✝ : i ∈ range FM;  hi : i < FM
      --> ⊢ -((if i < Fk then -1 else 1) * ip (Fww 2 i) f ^ 2) = … + (if FM + i < FM then -if FM + i < Fk then -1 else 1 else 0) * ip (Fww (2 + (FM + i) / FM) ((FM + i) % FM)) f ^ 2
      simp [hi,Nat.div_eq_of_lt hi,Nat.mod_eq_of_lt hi]
    --> ⊢ (quad FM FA fun i => ip (Fuu 3 i 0) f) = quad (FM + FM) (fun a b => …) …
    · simp only [quad,sum_range_add,←sum_add_distrib]; sc i hi; sc j hj
      --> i : ℕ;  hh✝¹ : i ∈ range FM;  hi : i < FM;  j : ℕ;  hh✝ : j ∈ range FM;  hj : j < FM  ⊢ (long)
      simp [hi,hj,Nat.div_eq_of_lt,Nat.mod_eq_of_lt,Nat.add_div_left _ (show 0<FM by omega),w3]
  have wf := Fvf_t.weight; have w2 := Fvo_w 2
  --> wf : Weight Fvf;  w2 : Weight (Fvo 2)
  have := ev_le (v:=fun x=>0.999968*(Fvo 2 x+Fedge)) (w:=fun x=>(vnuc x+Fvf x)+0.000002*(1/‖x-cen 0‖^2+1/‖x-cen 1.4‖^2)) (by fun_prop) (by fun_prop) T fun x a b _=>by
    --> x : Space;  a : 0 < ‖x - cen 0‖;  b : 0 < ‖x - cen 1.4‖;  x✝ : 0 < ‖x - cen 0.127‖
    --> ⊢ 0.999968 * (Fvo 2 x + Fedge) ≤ vnuc x + Fvf x + 2e-6 * (1 / ‖x - cen 0‖ ^ 2 + 1 / ‖x - cen 1.4‖ ^ 2)
    have h0 := Frad H 0 (by omega) a
    --> h0 : Frb 0 ≤ ∑ g ∈ range 5, Numerics.Frm 0 g * FV g ‖x - cen 0‖ + (Fry 0 / ‖x - cen 0‖ ^ 2 + Frz 0 / ‖x - cen 0‖)
    have h1 := Frad H 1 (by omega) b
    --> h1 : Frb 1 ≤ ∑ g ∈ range 5, Numerics.Frm 1 g * FV g ‖x - cen 1.4‖ + (Fry 1 / ‖x - cen 1.4‖ ^ 2 + Frz 1 / ‖x - cen 1.4‖)
    simp [Numerics.Frm,Fry,Frz,(H.2.2.2.2.2.1).1,(H.2.2.2.2.2.1).2.1,div_eq_mul_inv] at h0 h1
    --> h0 : 0.999968 * FV 0 ‖x - cen 0‖ + 10 * ‖x - cen 0‖⁻¹ ≤ 2e-6 * (‖x - cen 0‖ ^ 2)⁻¹
    --> h1 : 0.999968 * FV 1 ‖x - cen 1.4‖ + ‖x - cen 1.4‖⁻¹ ≤ 2e-6 * (‖x - cen 1.4‖ ^ 2)⁻¹
    simp [Fvo,Fop,Fpot_eq,Fmix,zseg,FV4 H,sum_range_succ,vnuc,Fvf]; /-> ⊢ 0.999968 * (FV 0 ‖x - cen 0‖ + FV 1 ‖x - cen 1.4‖ + FV 2 ‖x - cen 0.127‖) ≤ -(10 * ‖x - cen 0‖⁻¹) + -‖x - cen 1.4‖⁻¹ + 0.999968 * FV 2 ‖x - cen 0.127‖ + 2e-6 * ((‖x - cen 0‖ ^ 2)⁻¹ + (‖x - cen 1.4‖ ^ 2)⁻¹) -/ linarith
  --> this : ev (fun x => 0.999968 * (Fvo 2 x + Fedge)) f ≤ ev (fun x => vnuc x + Fvf x + 2e-6 * (1 / ‖x - cen 0‖ ^ 2 + 1 / ‖x - cen 1.4‖ ^ 2)) f
  rw [ev_mul,ev_add T w2 (by fun_prop),ev_c,ev_add T (by fun_prop) (by fun_prop),ev_mul,ev_add (v:=fun x=>1/‖x-cen 0‖^2) T (by fun_prop) (by fun_prop)] at this
  --> this : 0.999968 * (ev (Fvo 2) f + Fedge * ∫ (x : Space), f x ^ 2) ≤ ev (fun x => vnuc x + Fvf x) f + 2e-6 * (ev (fun x => 1 / ‖x - cen 0‖ ^ 2) f + ev (fun x => 1 / ‖x - cen 1.4‖ ^ 2) f)
  rw [form₁_self (by fun_prop) T]
  --> ⊢ … ≤ (∫ (x : Space), gradSq f x) / 2 + ∫ (x : Space), (vnuc x + Fvf x) * f x ^ 2
  rw [show Fop 2 1=1 by simp [Fop]] at a
  --> a : … ≤ 1 * ((∫ (x : Space), gradSq f x) / 2) + ev (Fvo 2) f
  unfold ev at this a
  --> a : … ≤ … + ∫ (x : Space), Fvo 2 x * f x ^ 2
  --> this : 0.999968 * ((∫ (x : Space), Fvo 2 x * f x ^ 2) + Fedge * ∫ (x : Space), f x ^ 2) ≤ (∫ (x : Space), (fun x => vnuc x + Fvf x) x * f x ^ 2) + 2e-6 * ((∫ (x : Space), (fun x => 1 / ‖x - cen 0‖ ^ 2) x * f x ^ 2) + ∫ (x : Space), (fun x => 1 / ‖x - cen 1.4‖ ^ 2) x * f x ^ 2)
  linarith [hardy hf (cen 0),hardy hf (cen 1.4)]
end
end

-- Module Rad
def Rad.Facts : Prop :=
  (∀ «i» : ℕ, «i» < (10001 : ℕ) → (((-(100 : ℝ)) ≤ (Numerics.«Tlo» «i»)) ∧ (if ((Numerics.«Tme» «i») < (Numerics.«Tme» («i» + (1 : ℕ)))) then ((Numerics.«Tne» (Numerics.«Tme» «i») (Numerics.«Tme» («i» + (1 : ℕ)))) ≤ ((Numerics.«Tlo» «i») + Numerics.«Tdl»)) else ((12 : ℝ) ≤ (Numerics.«Tme» «i»))))) ∧
  (((6 : ℝ) ≤ Numerics.«TI») ∧ ((0 : ℝ) ≤ Numerics.«Tdl»)) ∧
  (∀ «j» : ℕ, «j» < Numerics.«FnJ» → ((Numerics.«Fcf» (2 : ℕ) «j») ≤ (0 : ℝ))) ∧
  (Numerics.«UnJ» = Numerics.«UnJ») ∧
  True
section
open QM Finset Numerics Real
lemma xp0 (u) : 0<Txp u := exp_pos _
lemma gg0 (u) : 0≤Tgg u := mul_nonneg (by norm_num) (log_nonneg (by linarith [xp0 u]))
lemma gp0 (u) : 0≤Tgp u∧Tgp u≤2 := by
  have := xp0 u
  --> this : 0 < Txp u
  have a : 1/(1+Txp u)≤1 := by rw [div_le_one] <;> linarith
  have b : 0≤1/(1+Txp u) := by positivity
  unfold Tgp; /-> ⊢ 0 ≤ 0.169588 * 7.23886 * (1 - 1 / (1 + Txp u)) ∧ 0.169588 * 7.23886 * (1 - 1 / (1 + Txp u)) ≤ 2 -/ constructor <;> linarith
lemma ggm {a b:ℝ} (h0:0≤a) (h:a≤b) : Tgg (a^2)^2≤Tgg (b^2)^2 := pow_le_pow_left₀ (gg0 _) (by unfold Tgg Txp; gcongr) 2
lemma gpm {a b:ℝ} (h0:0≤a) (h:a≤b) : Tgp (a^2)^2≤Tgp (b^2)^2 := pow_le_pow_left₀ (gp0 _).1 (by unfold Tgp Txp; gcongr) 2
lemma wwm {a b:ℝ} (h:a≤b) : Tww a≤Tww b := by unfold Tww; /-> ⊢ TI - 0.505 - 10 / max (a - 0.127) 4e-4 ≤ TI - 0.505 - 10 / max (b - 0.127) 4e-4 -/ gcongr
lemma ggu {u:ℝ} (h:0≤u) : Tgg u^2≤4*(1+u) := by
  have s := sqrt_nonneg (u+0.01)
  --> s : 0 ≤ √(u + 1e-2)
  have a : log (1+Txp u)≤1+8*√(u+0.01) := by
    rw [log_le_iff_le_exp (by linarith [xp0 u]),exp_add]
    --> ⊢ 1 + Txp u ≤ rexp 1 * rexp (8 * √(u + 1e-2))
    have : Txp u≤exp (8*√(u+0.01)) := exp_le_exp.2 (by linarith)
    nlinarith [add_one_le_exp 1,add_one_le_exp (8*√(u+0.01))]
  have b : Tgg u≤0.2+1.4*√(u+0.01) := by unfold Tgg; /-> ⊢ 0.169588 * log (1 + Txp u) ≤ 0.2 + 1.4 * √(u + 1e-2) -/ linarith
  nlinarith [pow_le_pow_left₀ (gg0 u) b 2,sq_sqrt (show 0≤u+0.01 by positivity),sq_nonneg (√(u+0.01)-1)]
lemma rad1 (H:Rad.Facts) {r:ℝ} (hr:0< r) : -100≤ -0.999968/0.65*UV 2 r∧r^2+Tgp (r^2)^2/2-Tww r*Tgg (r^2)^2≤ -0.999968/0.65*UV 2 r+Tdl := by
  have m (i) : 0≤Tme i := by unfold Tme; /-> ⊢ 0 ≤ if i ≤ 10000 then ↑i / 5000 + 10.1 * (↑i / 10000) ^ 16 else 0 -/ split_ifs <;> positivity
  obtain ⟨i,hi,l,u,h⟩ := cells UnJ 10000 Tfc Uja Tme 0 0 (fun j=>abs_nonneg _) (by simp) (by simp [Tme]) (by simp [Tme]) m hr
  --> i : ℕ;  hi : i < 10000 + 1;  l : Tme i ≤ r;  u : Tme i < Tme (i + 1) → r ≤ Tme (i + 1)
  --> h : (have P := fun k => ∑ j ∈ range UnJ, qm_below_gaussian (if Uja j = 0 then 0 else Tfc j) (Uja j) 5 (Tme i) (Tme (i + 1)) k + qm_below_poles 0 0 5 (Tme i) (Tme (i + 1)) k; P 0 + ∑ k ∈ range 5, min 0 (P (k + 1)) + ∑ j ∈ range UnJ, if Uja j = 0 then Tfc j else 0) ≤ ∑ j ∈ range UnJ, Tfc j * rexp (-Uja j * r ^ 2) + (0 / r ^ 2 + 0 / r)
  have k : Tlo i≤ -0.999968/0.65*UV 2 r := by
    refine le_trans (le_of_eq ?_) (h.trans_eq ?_)
    --> ⊢ Tlo i = have P := fun k => ∑ j ∈ range UnJ, qm_below_gaussian (if Uja j = 0 then 0 else Tfc j) (Uja j) 5 (Tme i) (Tme (i + 1)) k + qm_below_poles 0 0 5 (Tme i) (Tme (i + 1)) k; P 0 + ∑ k ∈ range 5, min 0 (P (k + 1)) + ∑ j ∈ range UnJ, if Uja j = 0 then Tfc j else 0
    · rfl
    --> ⊢ ∑ j ∈ range UnJ, Tfc j * rexp (-Uja j * r ^ 2) + (0 / r ^ 2 + 0 / r) = -0.999968 / 0.65 * UV 2 r
    simp [UV,Tfc,mul_sum,mul_assoc]
  obtain ⟨a,b⟩ := (H.1) i hi
  --> a : -100 ≤ Tlo i
  --> b : if Tme i < Tme (i + 1) then Tne (Tme i) (Tme (i + 1)) ≤ Tlo i + Tdl else 12 ≤ Tme i
  clear h
  refine ⟨by linarith,?_⟩
  --> ⊢ r ^ 2 + Tgp (r ^ 2) ^ 2 / 2 - Tww r * Tgg (r ^ 2) ^ 2 ≤ -0.999968 / 0.65 * UV 2 r + Tdl
  split_ifs at b with c
  --> c : Tme i < Tme (i + 1);  b : Tne (Tme i) (Tme (i + 1)) ≤ Tlo i + Tdl
  · have u := u c
    --> u : r ≤ Tme (i + 1)
    have : min (Tww (Tme i)*Tgg (Tme i^2)^2) (Tww (Tme i)*Tgg (Tme (i+1)^2)^2)≤Tww (Tme i)*Tgg (r^2)^2 := by
      rcases le_total 0 (Tww (Tme i)) with w|w
      --> w : 0 ≤ Tww (Tme i)
      · exact min_le_of_left_le (mul_le_mul_of_nonneg_left (ggm (m i) l) w)
      --> w : Tww (Tme i) ≤ 0
      · exact min_le_of_right_le (mul_le_mul_of_nonpos_left (ggm hr.le u) w)
    unfold Tne at b
    --> b : Tme (i + 1) ^ 2 + Tgp (Tme (i + 1) ^ 2) ^ 2 / 2 - min (Tww (Tme i) * Tgg (Tme i ^ 2) ^ 2) (Tww (Tme i) * Tgg (Tme (i + 1) ^ 2) ^ 2) ≤ Tlo i + Tdl
    linarith [gpm hr.le u,pow_le_pow_left₀ hr.le u 2,mul_le_mul_of_nonneg_right (wwm l) (sq_nonneg (Tgg (r^2)))]
  --> c : ¬Tme i < Tme (i + 1);  b : 12 ≤ Tme i
  have r12 := b.trans l
  --> r12 : 12 ≤ r
  have w : 4≤Tww r := le_trans (by have := (H.2.1).1; norm_num [Tww]; linarith) (wwm r12)
  have g : r≤Tgg (r^2) := by
    have a := log_le_log (xp0 (r^2)) (show _≤1+Txp (r^2) by linarith)
    --> a : log (Txp (r ^ 2)) ≤ log (1 + Txp (r ^ 2))
    nth_rw 1 [Txp,log_exp] at a
    --> a : 7.23886 * (√(r ^ 2 + 1e-2) - 1.41467) ≤ log (1 + Txp (r ^ 2))
    have : r≤√(r^2+0.01) := le_sqrt_of_sq_le (by linarith)
    unfold Tgg; /-> ⊢ r ≤ 0.169588 * log (1 + Txp (r ^ 2)) -/ linarith
  linarith [(H.2.1).2,pow_le_pow_left₀ hr.le g 2,pow_le_pow_left₀ (by norm_num) r12 2,pow_le_pow_left₀ (gp0 (r^2)).1 (gp0 _).2 2,mul_le_mul_of_nonneg_right w (sq_nonneg (Tgg (r^2)))]
noncomputable def aa (L r:ℝ) := min L (r^2)+0.999968/0.65*UV 2 r-(Tdl+0.00001)+Tgp (r^2)^2/2
lemma rad2 (H:Rad.Facts) {L:ℝ} (hL:0≤L) : ∃s>(0:ℝ),∀r>(0:ℝ),aa L r≤L+102∧aa L r+5*(L+102)*(s*Tgg (r^2))^2≤Tww r*Tgg (r^2)^2 := by
  obtain ⟨e,e0,he⟩ : ∃e>(0:ℝ),e*(1+L)=0.00001 := ⟨0.00001/(1+L),by positivity,by field_simp⟩
  obtain ⟨t,t0,ht⟩ : ∃t>(0:ℝ),t*(L+102)*20=e := ⟨e/(L+102)/20,by positivity,by field_simp⟩
  refine ⟨√t,by positivity,fun r hr=>?_⟩
  --> r : ℝ;  hr : r > 0
  --> ⊢ aa L r ≤ L + 102 ∧ aa L r + 5 * (L + 102) * (√t * Tgg (r ^ 2)) ^ 2 ≤ Tww r * Tgg (r ^ 2) ^ 2
  obtain ⟨a,b⟩ := rad1 H hr
  --> a : -100 ≤ -0.999968 / 0.65 * UV 2 r
  --> b : r ^ 2 + Tgp (r ^ 2) ^ 2 / 2 - Tww r * Tgg (r ^ 2) ^ 2 ≤ -0.999968 / 0.65 * UV 2 r + Tdl
  unfold aa
  --> ⊢ min L (r ^ 2) + 0.999968 / 0.65 * UV 2 r - (Tdl + 1e-5) + Tgp (r ^ 2) ^ 2 / 2 ≤ L + 102 ∧ min L (r ^ 2) + 0.999968 / 0.65 * UV 2 r - (Tdl + 1e-5) + Tgp (r ^ 2) ^ 2 / 2 + … ≤ Tww r * Tgg (r ^ 2) ^ 2
  have m := min_le_left L (r^2); have n := min_le_right L (r^2)
  --> m : min L (r ^ 2) ≤ L;  n : min L (r ^ 2) ≤ r ^ 2
  have c : min L (r^2)+0.999968/0.65*UV 2 r-(Tdl+0.00001)+Tgp (r^2)^2/2≤L+102 := by linarith [(H.2.1).2,pow_le_pow_left₀ (gp0 (r^2)).1 (gp0 _).2 2]
  have d := mul_le_mul_of_nonneg_left (ggu (sq_nonneg r)) (show 0≤t*(L+102) by positivity)
  --> d : t * (L + 102) * Tgg (r ^ 2) ^ 2 ≤ t * (L + 102) * (4 * (1 + r ^ 2))
  have e1 : e≤1 := by linarith [mul_nonneg e0.le hL]
  have f : e*(1+r^2)≤ r^2-min L (r^2)+0.00001 := by linarith [mul_nonneg (sub_nonneg.2 e1) (sub_nonneg.2 n),mul_le_mul_of_nonneg_left m e0.le]
  rw [←ht] at f
  --> f : t * (L + 102) * 20 * (1 + r ^ 2) ≤ r ^ 2 - min L (r ^ 2) + 1e-5
  rw [mul_pow,sq_sqrt t0.le]; /-> ⊢ … ∧ … + 5 * (L + 102) * (t * Tgg (r ^ 2) ^ 2) ≤ Tww r * Tgg (r ^ 2) ^ 2 -/ constructor <;> linarith
lemma fneg (H:Rad.Facts) (x) : Fvf x≤0 := mul_nonpos_of_nonneg_of_nonpos (by norm_num) (sum_nonpos fun j hj=>mul_nonpos_of_nonpos_of_nonneg ((H.2.2.1) j (mem_range.1 hj)) (exp_pos _).le)
lemma thd (s:ℝ) {u:ℝ} (h:0≤u) : ∃d,HasDerivAt (fun u=>s*Tgg u) d u∧d^2*(4*u)≤ s^2*Tgp u^2 := by
  have p : 0<u+0.01 := by positivity
  have x := xp0 u
  --> x : 0 < Txp u
  have a : HasDerivAt Txp (Txp u*(7.23886*(1/(2*√(u+0.01))))) u := (((((hasDerivAt_id' u).add_const 0.01).sqrt p.ne').sub_const 1.41467).const_mul 7.23886).exp
  have b : HasDerivAt Tgg (Tgp u/(2*√(u+0.01))) u := (((a.const_add 1).log (by positivity)).const_mul 0.169588).congr_deriv (by unfold Tgp; field_simp; /-> ⊢ Txp u = 1 + Txp u - 1 -/ ring)
  refine ⟨_,b.const_mul s,?_⟩
  --> ⊢ (s * (Tgp u / (2 * √(u + 1e-2)))) ^ 2 * (4 * u) ≤ s ^ 2 * Tgp u ^ 2
  calc _=(u/√(u+0.01)^2)*(s^2*Tgp u^2) := by field_simp; /-> ⊢ s ^ 2 * Tgp u ^ 2 * u * 4 = s ^ 2 * Tgp u ^ 2 * 2 ^ 2 * u -/ ring
    _≤1*(s^2*Tgp u^2) := by
      gcongr
      --> ⊢ u / √(u + 1e-2) ^ 2 ≤ 1
      · rw [sq_sqrt p.le,div_le_one p]; /-> ⊢ u ≤ u + 1e-2 -/ linarith
    _=_ := by ring
end

-- Module UEri
def UEri.Facts : Prop :=
  (∀ «a» : ℕ, «a» < Numerics.«Uno» → (∀ «b» : ℕ, «b» < Numerics.«Uno» → (((Numerics.«Uri» «a» «b») < Numerics.«Un2») ∧ ((((Numerics.«Ura» (Numerics.«Uri» «a» «b»)) = «a») ∧ ((Numerics.«Urr» (Numerics.«Uri» «a» «b»)) = «b»)) ∨ (((Numerics.«Ura» (Numerics.«Uri» «a» «b»)) = «b») ∧ ((Numerics.«Urr» (Numerics.«Uri» «a» «b»)) = «a»)))))) ∧
  True
section
open QM Finset Numerics Real
noncomputable section
def Uorb (a:ℕ) : Fn := fun x=>∑ m∈range 20,∑ e∈range 17,UP a m e*prim (zml m) (zex e) 0 x
@[fun_prop] lemma Uorb_T (a) : Trial (Uorb a) := by
  have := lc_T (n:=20) (c:=fun _=>1) fun m=>lc_T (n:=17) (c:=UP a m) fun e=>prim_T (zml m) 0 (zexp e)
  --> this : Trial (lc 20 (fun x => 1) fun m => lc 17 (UP a m) fun e => prim (zml m) (zex e) 0)
  unfold lc at this; simp only [one_mul] at this; /-> this : Trial fun x => ∑ x_1 ∈ range 20, ∑ x_2 ∈ range 17, UP a x_1 x_2 * prim (zml x_1) (zex x_2) 0 x -/ exact this
lemma UPs_eq (a b m n q w) : UPs a b m n q w=∑ v∈range w,if Unz a m v*Uqz b n q v=0 then 0 else UP a m v*UqP b n q v := by
  induction w with
  --> ⊢ UPs a b m n q 0 = ∑ v ∈ range 0, if Unz a m v * Uqz b n q v = 0 then 0 else UP a m v * UqP b n q v
  | zero => rw [UPs]; /-> ⊢ (if 0 = 0 then 0 else if Unz a m (0 - 1) * Uqz b n q (0 - 1) = 0 then UPs a b m n q (0 - 1) else UPs a b m n q (0 - 1) + UP a m (0 - 1) * UqP b n q (0 - 1)) = … -/ simp
  --> ih : UPs a b m n q w = ∑ v ∈ range w, if Unz a m v * Uqz b n q v = 0 then 0 else UP a m v * UqP b n q v
  --> ⊢ UPs a b m n q (w + 1) = ∑ v ∈ range (w + 1), if Unz a m v * Uqz b n q v = 0 then 0 else UP a m v * UqP b n q v
  | succ w ih => rw [UPs,sum_range_succ,←ih]; simp only [Nat.add_sub_cancel,Nat.add_one_ne_zero,if_false,dite_false]; /-> ⊢ (if Unz a m w * Uqz b n q w = 0 then UPs a b m n q w else UPs a b m n q w + UP a m w * UqP b n q w) = UPs a b m n q w + if Unz a m w * Uqz b n q w = 0 then 0 else UP a m w * UqP b n q w -/ split_ifs <;> simp
lemma UJs_eq (s u i j k q w) : UJs s u i j k q w=∑ v∈range w,if UDq s u v=0 then 0 else UD s u v*zJ 1 i j k q v := by
  induction w with
  --> ⊢ UJs s u i j k q 0 = ∑ v ∈ range 0, if UDq s u v = 0 then 0 else UD s u v * zJ 1 i j k q v
  | zero => rw [UJs]; /-> ⊢ (if 0 = 0 then 0 else if UDq s u (0 - 1) = 0 then UJs s u i j k q (0 - 1) else UJs s u i j k q (0 - 1) + UD s u (0 - 1) * zJ 1 i j k q (0 - 1)) = … -/ simp
  --> ih : UJs s u i j k q w = ∑ v ∈ range w, if UDq s u v = 0 then 0 else UD s u v * zJ 1 i j k q v
  --> ⊢ UJs s u i j k q (w + 1) = ∑ v ∈ range (w + 1), if UDq s u v = 0 then 0 else UD s u v * zJ 1 i j k q v
  | succ w ih => rw [UJs,sum_range_succ,←ih]; simp only [Nat.add_sub_cancel,Nat.add_one_ne_zero,if_false,dite_false]; /-> ⊢ (if UDq s u w = 0 then UJs s u i j k q w else UJs s u i j k q w + UD s u w * zJ 1 i j k q w) = UJs s u i j k q w + if UDq s u w = 0 then 0 else UD s u w * zJ 1 i j k q w -/ split_ifs <;> simp
lemma UEs_eq (r s t w) : UEs r s t w=∑ v∈range w,if UDq r t v=0 then 0 else UD r t v*UJU s t v := by
  induction w with
  --> ⊢ UEs r s t 0 = ∑ v ∈ range 0, if UDq r t v = 0 then 0 else UD r t v * UJU s t v
  | zero => rw [UEs]; /-> ⊢ (if 0 = 0 then 0 else if UDq r t (0 - 1) = 0 then UEs r s t (0 - 1) else UEs r s t (0 - 1) + UD r t (0 - 1) * UJU s t (0 - 1)) = … -/ simp
  --> ih : UEs r s t w = ∑ v ∈ range w, if UDq r t v = 0 then 0 else UD r t v * UJU s t v
  --> ⊢ UEs r s t (w + 1) = ∑ v ∈ range (w + 1), if UDq r t v = 0 then 0 else UD r t v * UJU s t v
  | succ w ih => rw [UEs,sum_range_succ,←ih]; simp only [Nat.add_sub_cancel,Nat.add_one_ne_zero,if_false,dite_false]; /-> ⊢ (if UDq r t w = 0 then UEs r s t w else UEs r s t w + UD r t w * UJU s t w) = UEs r s t w + if UDq r t w = 0 then 0 else UD r t w * UJU s t w -/ split_ifs <;> simp
lemma UDg (r t q) (x:ℝ) : (if UDq r t q=0 then 0 else UD r t q*x)=UD r t q*x := ite_eq_right_iff.2 fun h=>by simp [UD,h]
lemma UJU_eq (s t q) : UJU s t q=UJD s t q := by unfold UJU UJT; /-> ⊢ (if Uneed t q * UJz s t = 0 then UJD s t q else if Uneed t q * UJz s t = 0 then 0 else UJD s t q) = UJD s t q -/ split_ifs <;> rfl
lemma UPs2 (a b m n q) : UPs a b m n q 17=UPP a b m n q := by
  rw [UPs_eq,UPP]; sc e he
  --> e : ℕ;  hh✝ : e ∈ range 17;  he : e < 17
  --> ⊢ (if Unz a m e * Uqz b n q e = 0 then 0 else UP a m e * UqP b n q e) = ∑ f ∈ range 17, if zqi e f = q then UP a m e * UP b n f else 0
  refine (ite_eq_right_iff.2 fun h=>?_).trans (by simp only [UqP,mul_sum,mul_ite,mul_zero])
  --> h : Unz a m e * Uqz b n q e = 0  ⊢ 0 = UP a m e * UqP b n q e
  refine (mul_eq_zero.2 ((mul_eq_zero.1 h).imp (by simp [Unz]) fun h=>sum_eq_zero fun f hf=>?_)).symm
  --> h : Uqz b n q e = 0;  f : ℕ;  hf : f ∈ range 17  ⊢ (if zqi e f = q then UP b n f else 0) = 0
  simpa [Unz] using sum_eq_zero_iff.1 h f hf
lemma UD_old (r t q) : UD r t q=if UDz r t=0 then 0 else ∑ m∈range 20,∑ n∈range 20,if UDy r t m n=0 then 0 else UPP (Ura r) (Urr r) m n q*zhc m n t q := by
  by_cases z:UDz r t=0
  --> z : UDz r t = 0
  · simp [UD,UDq,z]
  --> z : ¬UDz r t = 0
  simp only [UD,UDq,z,if_false,←UPs2]
  --> ⊢ (if (∑ m ∈ range 20, ∑ n ∈ range 20, if UDy r t m n = 0 then 0 else ∑ e ∈ range 17, Unz (Ura r) m e * Uqz (Urr r) n q e) = 0 then 0 else ∑ m ∈ range 20, ∑ n ∈ range 20, if UDy r t m n = 0 then 0 else UPs (Ura r) (Urr r) m n q 17 * zhc m n t q) = ∑ m ∈ range 20, ∑ n ∈ range 20, if UDy r t m n = 0 then 0 else UPs (Ura r) (Urr r) m n q 17 * zhc m n t q
  refine ite_eq_right_iff.2 fun h=>(sum_eq_zero fun m hm=>sum_eq_zero fun n hn=>ite_eq_left_iff.2 fun k=>mul_eq_zero_of_left ?_ _).symm
  --> h : (∑ m ∈ range 20, ∑ n ∈ range 20, if UDy r t m n = 0 then 0 else ∑ e ∈ range 17, Unz (Ura r) m e * Uqz (Urr r) n q e) = 0
  --> m : ℕ;  hm : m ∈ range 20;  n : ℕ;  hn : n ∈ range 20;  k : ¬UDy r t m n = 0
  --> ⊢ UPs (Ura r) (Urr r) m n q 17 = 0
  have := sum_eq_zero_iff.1 (sum_eq_zero_iff.1 h m hm) n hn
  --> this : (if UDy r t m n = 0 then 0 else ∑ e ∈ range 17, Unz (Ura r) m e * Uqz (Urr r) n q e) = 0
  rw [if_neg k] at this; rw [UPs_eq]
  --> this : ∑ e ∈ range 17, Unz (Ura r) m e * Uqz (Urr r) n q e = 0
  --> ⊢ (∑ v ∈ range 17, if Unz (Ura r) m v * Uqz (Urr r) n q v = 0 then 0 else UP (Ura r) m v * UqP (Urr r) n q v) = 0
  exact sum_eq_zero fun e he=>if_pos (sum_eq_zero_iff.1 this e he)
lemma UD_eq (r t q) : UD r t q=∑ m∈range 20,∑ n∈range 20,UPP (Ura r) (Urr r) m n q*zhc m n t q := by
  have p : ∀a m,UPz a m=0→∀e∈range 17,UP a m e=0 := fun a m h e he=>by simpa using sum_eq_zero_iff.1 h e he
  have a : ∀m n,UDy r t m n=0→UPP (Ura r) (Urr r) m n q*zhc m n t q=0 := by
    intro m n h; simp only [UDy,mul_eq_zero] at h ⊢
    --> m n : ℕ;  h : (UPz (Ura r) m = 0 ∨ UPz (Urr r) n = 0) ∨ zhz m n t = 0
    --> ⊢ UPP (Ura r) (Urr r) m n q = 0 ∨ zhc m n t q = 0
    refine h.imp (fun h=>sum_eq_zero fun e he=>sum_eq_zero fun f hf=>?_) (zhz_eq · q)
    --> h : UPz (Ura r) m = 0 ∨ UPz (Urr r) n = 0;  e : ℕ;  he : e ∈ range 17;  f : ℕ;  hf : f ∈ range 17
    --> ⊢ (if zqi e f = q then UP (Ura r) m e * UP (Urr r) n f else 0) = 0
    rcases h with h|h <;> simp [p _ _ h e he,p _ _ h f hf]
  rw [UD_old]; split_ifs with h
  --> h : UDz r t = 0  ⊢ 0 = ∑ m ∈ range 20, ∑ n ∈ range 20, UPP (Ura r) (Urr r) m n q * zhc m n t q
  · exact (sum_eq_zero fun m hm=>sum_eq_zero fun n hn=>a m n (sum_eq_zero_iff.1 (sum_eq_zero_iff.1 h m hm) n hn)).symm
  --> h : ¬UDz r t = 0
  --> ⊢ (∑ m ∈ range 20, ∑ n ∈ range 20, if UDy r t m n = 0 then 0 else …) = ∑ m ∈ range 20, ∑ n ∈ range 20, UPP (Ura r) (Urr r) m n q * zhc m n t q
  sc m hm; sc n hn; /-> m : ℕ;  hh✝¹ : m ∈ range 20;  hm : m < 20;  n : ℕ;  hh✝ : n ∈ range 20;  hn : n < 20  ⊢ (if UDy r t m n = 0 then 0 else …) = … -/ exact ite_eq_right_iff.2 fun h=>(a m n h).symm
lemma Udens (G:Her.Facts) (H:UEri.Facts) {a b} (ha:a<Uno) (hb:b<Uno) (x) : Uorb a x*Uorb b x=∑ i∈range 84×ˢrange 153,UD (Uri a b) i.1 i.2*hg i.1 i.2 x := by
  trans Uorb (Ura (Uri a b)) x*Uorb (Urr (Uri a b)) x
  --> ⊢ Uorb a x * Uorb b x = Uorb (Ura (Uri a b)) x * Uorb (Urr (Uri a b)) x
  · rcases ((H.1) a ha b hb).2 with h|h <;> rw [h.1,h.2]; /-> h : Ura (Uri a b) = b ∧ Urr (Uri a b) = a  ⊢ Uorb a x * Uorb b x = Uorb b x * Uorb a x -/ ring
  --> ⊢ Uorb (Ura (Uri a b)) x * Uorb (Urr (Uri a b)) x = …
  generalize Uri a b=r
  --> r : ℕ  ⊢ Uorb (Ura r) x * Uorb (Urr r) x = ∑ i ∈ range 84 ×ˢ range 153, UD r i.1 i.2 * hg i.1 i.2 x
  unfold Uorb; rw [sum_mul_sum]; symm
  --> ⊢ … = ∑ i ∈ range 20, ∑ j ∈ range 20, (∑ e ∈ range 17, UP (Ura r) i e * prim (zml i) (zex e) 0 x) * ∑ e ∈ range 17, UP (Urr r) j e * prim (zml j) (zex e) 0 x
  conv_lhs => simp only [UD_eq,sum_mul]
  --> ⊢ ∑ x_1 ∈ range 84 ×ˢ range 153, ∑ x_2 ∈ range 20, ∑ i ∈ range 20, UPP (Ura r) (Urr r) x_2 i x_1.2 * zhc x_2 i x_1.1 x_1.2 * hg x_1.1 x_1.2 x = …
  rw [sum_comm]; sc m hm; rw [sum_comm]; sc n hn
  --> m : ℕ;  hh✝¹ : m ∈ range 20;  hm : m < 20;  n : ℕ;  hh✝ : n ∈ range 20;  hn : n < 20
  --> ⊢ ∑ x_1 ∈ range 84 ×ˢ range 153, UPP (Ura r) (Urr r) m n x_1.2 * zhc m n x_1.1 x_1.2 * hg x_1.1 x_1.2 x = (∑ e ∈ range 17, UP (Ura r) m e * prim (zml m) (zex e) 0 x) * ∑ e ∈ range 17, UP (Urr r) n e * prim (zml n) (zex e) 0 x
  rw [sum_product_right,sum_mul_sum]
  --> ⊢ ∑ y ∈ range 153, ∑ x_1 ∈ range 84, UPP (Ura r) (Urr r) m n (x_1, y).2 * zhc m n (x_1, y).1 (x_1, y).2 * hg (x_1, y).1 (x_1, y).2 x = ∑ i ∈ range 17, ∑ j ∈ range 17, UP (Ura r) m i * prim (zml m) (zex i) 0 x * (UP (Urr r) n j * prim (zml n) (zex j) 0 x)
  conv_lhs => simp only [mul_assoc,←mul_sum,zhc_eq G hm hn]; simp only [UPP,sum_mul]
  --> ⊢ ∑ x_1 ∈ range 153, ∑ x_2 ∈ range 17, ∑ i ∈ range 17, (if zqi x_2 i = x_1 then UP (Ura r) m x_2 * UP (Urr r) n i else 0) * prim (zl m n) (zq x_1) 0 x = …
  rw [sum_comm]; sc e he; rw [sum_comm]; sc f hf
  --> e : ℕ;  hh✝¹ : e ∈ range 17;  he : e < 17;  f : ℕ;  hh✝ : f ∈ range 17;  hf : f < 17
  --> ⊢ ∑ x_1 ∈ range 153, (if zqi e f = x_1 then UP (Ura r) m e * UP (Urr r) n f else 0) * prim (zl m n) (zq x_1) 0 x = UP (Ura r) m e * prim (zml m) (zex e) 0 x * (UP (Urr r) n f * prim (zml n) (zex f) 0 x)
  obtain ⟨u,v⟩ := G.1 e he f hf
  --> u : zqi e f < 153;  v : zqa (zqi e f) = e ∧ zqb (zqi e f) = f ∨ zqa (zqi e f) = f ∧ zqb (zqi e f) = e
  have : zq (zqi e f)=zex e+zex f := by rcases v with h|h <;> rw [zq,h.1,h.2]; ring
  have k : mon (zl m n) x=mon (zml m) x*mon (zml n) x := (mon_mul _ _ _).symm
  simp only [ite_mul,zero_mul,sum_ite_eq,mem_range,u,if_true,this,prim,k,gau,neg_add,add_mul,exp_add]; /-> ⊢ UP (Ura r) m e * UP (Urr r) n f * (mon (zml m) x * mon (zml n) x * (rexp (-zex e * ‖x - cen 0‖ ^ 2) * rexp (-zex f * ‖x - cen 0‖ ^ 2))) = UP (Ura r) m e * (mon (zml m) x * rexp (-zex e * ‖x - cen 0‖ ^ 2)) * (UP (Urr r) n f * (mon (zml n) x * rexp (-zex f * ‖x - cen 0‖ ^ 2))) -/ ring
lemma Ueri (G:Her.Facts) (H:UEri.Facts) {a b c d} (ha:a<Uno) (hb:b<Uno) (hc:c<Uno) (hd:d<Uno) : two 1 (fun x=>Uorb a x*Uorb b x) (fun x=>Uorb c x*Uorb d x)=UER (Uri a b) (Uri c d) := by
  simp only [two,Udens G H ha hb,Udens G H hc hd]
  --> ⊢ ∫ (x : Space) (y : Space), ((∑ i ∈ range 84 ×ˢ range 153, UD (Uri a b) i.1 i.2 * hg i.1 i.2 x) * ∑ i ∈ range 84 ×ˢ range 153, UD (Uri c d) i.1 i.2 * hg i.1 i.2 y) * ker 1 (x - y) = UER (Uri a b) (Uri c d)
  generalize Uri a b=r; generalize Uri c d=s
  --> r s : ℕ
  --> ⊢ ∫ (x : Space) (y : Space), ((∑ i ∈ range 84 ×ˢ range 153, UD r i.1 i.2 * hg i.1 i.2 x) * ∑ i ∈ range 84 ×ˢ range 153, UD s i.1 i.2 * hg i.1 i.2 y) * ker 1 (x - y) = UER r s
  rw [interaction_sum_sum (ρ:=fun i:ℕ×ℕ=>hg i.1 i.2) (σ:=fun i:ℕ×ℕ=>hg i.1 i.2) (ker_w _) _ _ _ _ (by intros; fun_prop) (by intros; fun_prop),sum_product,UER]
  --> ⊢ ∑ x ∈ range 84, ∑ y ∈ range 153, UD r (x, y).1 (x, y).2 * ∑ j ∈ range 84 ×ˢ range 153, UD s j.1 j.2 * ∫ (x_1 : Space) (y_1 : Space), hg (x, y).1 (x, y).2 x_1 * hg j.1 j.2 y_1 * ker 1 (x_1 - y_1) = ∑ t ∈ range 84, if UDz r t * UJz s t = 0 then 0 else UEs r s t 153
  sc t ht
  --> t : ℕ;  hh✝ : t ∈ range 84;  ht : t < 84
  --> ⊢ ∑ y ∈ range 153, UD r (t, y).1 (t, y).2 * ∑ j ∈ range 84 ×ˢ range 153, UD s j.1 j.2 * ∫ (x : Space) (y_1 : Space), hg (t, y).1 (t, y).2 x * hg j.1 j.2 y_1 * ker 1 (x - y_1) = …
  simp only [UEs_eq,UDg,UJU_eq]
  --> ⊢ ∑ x ∈ range 153, UD r t x * ∑ x_1 ∈ range 84 ×ˢ range 153, UD s x_1.1 x_1.2 * ∫ (x_2 : Space) (y : Space), hg t x x_2 * hg x_1.1 x_1.2 y * ker 1 (x_2 - y) = if UDz r t * UJz s t = 0 then 0 else ∑ x ∈ range 153, UD r t x * UJD s t x
  trans ∑ q∈range 153,UD r t q*UJD s t q
  --> ⊢ … = ∑ q ∈ range 153, UD r t q * UJD s t q
  · sc q hq; rw [sum_product,UJD]; refine congrArg _ ?_; sc u hu
    --> q : ℕ;  hh✝¹ : q ∈ range 153;  hq : q < 153;  u : ℕ;  hh✝ : u ∈ range 84;  hu : u < 84
    --> ⊢ ∑ y ∈ range 153, UD s (u, y).1 (u, y).2 * ∫ (x : Space) (y_1 : Space), hg t q x * hg (u, y).1 (u, y).2 y_1 * ker 1 (x - y_1) = if UDz s u * zp t u = 0 then 0 else zsg u * UJ1 s u (zs t u 0) (zs t u 1) (zs t u 2) q
    have := fun r=>hg_two G 1 q r ht hu
    --> this : ∀ (r : ℕ), two 1 (hg t q) (hg u r) = if zp t u = 0 then 0 else zsg u * zJ 1 (zs t u 0) (zs t u 1) (zs t u 2) q r
    unfold two at this; simp only [this,mul_eq_zero]
    --> this : ∀ (r : ℕ), ∫ (x : Space) (y : Space), hg t q x * hg u r y * ker 1 (x - y) = …
    --> ⊢ (∑ x ∈ range 153, UD s u x * if zp t u = 0 then 0 else zsg u * zJ 1 (zs t u 0) (zs t u 1) (zs t u 2) q x) = if UDz s u = 0 ∨ zp t u = 0 then 0 else …
    by_cases h:zp t u=0
    --> h : zp t u = 0
    · simp [h]
    --> h : ¬zp t u = 0
    by_cases k:UDz s u=0
    --> k : UDz s u = 0
    · simp [UD_old,k]
    --> k : ¬UDz s u = 0
    simp only [h,k,or_self,if_false,UJ1,UJs_eq,UDg,mul_sum]; sc i hi; /-> i : ℕ;  hh✝ : i ∈ range 153;  hi : i < 153  ⊢ UD s u i * (zsg u * zJ 1 (zs t u 0) (zs t u 1) (zs t u 2) q i) = zsg u * (UD s u i * zJ 1 (zs t u 0) (zs t u 1) (zs t u 2) q i) -/ ring
  --> ⊢ ∑ q ∈ range 153, UD r t q * UJD s t q = …
  refine (ite_eq_right_iff.2 fun h=>?_).symm
  --> h : UDz r t * UJz s t = 0  ⊢ 0 = ∑ q ∈ range 153, UD r t q * UJD s t q
  rcases mul_eq_zero.1 h with h|h
  --> h : UDz r t = 0
  · simp [UD_old,h]
  --> h : UJz s t = 0
  have : ∀q,UJD s t q=0 := fun q=>sum_eq_zero fun u hu=>if_pos (sum_eq_zero_iff.1 h u hu)
  simp [this]
end
end

-- Module USdp
def USdp.Facts : Prop :=
  (Numerics.«Uno» = Numerics.«UM») ∧
  (∀ «i» : ℕ, «i» < Numerics.«Unp» → (((Numerics.«Ulm» «i») < (20 : ℕ)) ∧ ((Numerics.«Ule» «i») < (17 : ℕ)))) ∧
  (∀ «a» : ℕ, «a» < Numerics.«UM» → (∀ «i» : ℕ, «i» < Numerics.«Unp» → (((Numerics.«Uu» (3 : ℕ) «a» «i») = (0 : ℝ)) ∨ … (the rest restates the numerics in Lean)
section
open QM Finset Numerics Real
lemma Ulink (O:UOne.Facts) (H:USdp.Facts) {a} (ha:a<UM) : Uuu 3 a 0=Uorb a := by
  have cm (n) (f:ℕ→ℕ→ℝ) : ∑a∈range n,∑b∈range Unp,f a b=∑b∈range Unp,∑a∈range n,f a b := sum_comm
  ext x; unfold Uorb
  --> x : Space  ⊢ Uuu 3 a 0 x = ∑ m ∈ range 20, ∑ e ∈ range 17, UP a m e * prim (zml m) (zex e) 0 x
  refine Eq.trans ?_ (sum_congr rfl fun m hm=>sum_congr rfl fun e he=>congrArg (fun z:ℝ=>z*_) ((H.2.2.2.1) a ha m (mem_range.1 hm) e (mem_range.1 he)).symm)
  --> ⊢ Uuu 3 a 0 x = ∑ m ∈ range 20, ∑ e ∈ range 17, (∑ i ∈ range Unp, if Ulm i = m then if Ule i = e then Uu 3 a i else 0 else 0) * prim (zml m) (zex e) 0 x
  simp only [sum_mul]; rw [sum_congr rfl fun _ _=>cm 17 _,cm 20]; rw [Uuu0 O,lc]; sc i hi
  --> i : ℕ;  hh✝ : i ∈ range Unp;  hi : i < Unp
  --> ⊢ Uu 3 a i * Upr (Upl i) (Upe i) x = ∑ a_1 ∈ range 20, ∑ a_2 ∈ range 17, (if Ulm i = a_1 then if Ule i = a_2 then Uu 3 a i else 0 else 0) * prim (zml a_1) (zex a_2) 0 x
  rcases (H.2.2.1) a ha i hi with h|⟨h,k,l⟩
  --> h : Uu 3 a i = 0
  · simp [h]
  --> h : Uet (Upe i) = 0;  k : Uex0 (Upe i) = zex0 (Ule i);  l : ∀ k < 3, Upl i k = zml (Ulm i) k
  simp [(H.2.1) i hi,ite_mul]; left
  --> ⊢ Upr (Upl i) (Upe i) x = prim (zml (Ulm i)) (zex (Ule i)) 0 x
  simp [Upr,prim,mon,Uexx,zex,h,k,zseg,fun k:Fin 3=>l k k.2]
lemma Usdp (G:Her.Facts) (O:UOne.Facts) (E:UEri.Facts) (H:USdp.Facts) {up} {ψ:Config 5→ℝ} (hup:up≤5) (hP:Pauli up ψ) (hψ:Test ψ) (h1:∫ x,ψ x^2=1) : UlowE≤EE (fun x=>vnuc x+Uvf x) ψ := by
  have B : Baz (UM*UM) UR2 UW2 := baz2 (cl:=Ucl) (ps:=Ups) (nc:=Unc) (en:=Uen) (by simp only [mem_range]; exact (H.2.2.2.2.2.1)) (by simp only [mem_range]; exact (H.2.2.2.2.2.2.1)) (by simp only [mem_range]; exact (H.2.2.2.2.2.2.2.1)) fun c hc=>baz1 (e:=0.000000000001) (by norm_num) (psd_eq ((H.2.2.2.2.2.2.2.2.1) c (mem_range.1 hc)) fun i hi j hj=>by
    --> c : ℕ;  hc : c ∈ range 4;  i : ℕ;  hi : i < Unc c;  j : ℕ;  hj : j < Unc c
    --> ⊢ (URt j c i - URW i c j - if i = j then 1e-12 else 0) = UR2 (Uen c i) (Uen c j) - ∑ k ∈ range (Unc c), UR2 (Uen c k) (Uen c i) * ∑ l ∈ range (Unc c), UW2 (Uen c k) (Uen c l) * UR2 (Uen c l) (Uen c j) - if i = j then 1e-12 else 0
    simp only [URW,hi,hj,and_self,if_true]; congr 2; sc k hk
    --> k : ℕ;  hh✝ : k ∈ range (Unc c);  hk : k < Unc c  ⊢ URt i c k * UWR j c k = …
    simp only [UWR,hk,hj,and_self,if_true,URt,URb,UWt])
  obtain ⟨m,h⟩ := enlow (n:=UM) (A:=fun a b=>0.999968*UA a b) (c:=0.999968*Uc) (v:=fun x=>vnuc x+Uvf x) (f:=fun a=>Uuu 3 a 0) hup hP hψ h1 (by unfold vnuc; fun_prop) (fun a=>Uuu_T ..) (psd_eq (H.2.2.2.2.1) fun a _ b _=>by
    --> a : ℕ;  x✝¹ : a < UM;  b : ℕ;  x✝ : b < UM
    --> ⊢ ↑(if a = b then 1 else 0) - UW 3 a 3 b 0 = SpinOrbitals.δ a b - ip (Uuu 3 a 0) (Uuu 3 b 0)
    have : Uww 3 a=Uuu 3 a 0 := by ext x; /-> x : Space  ⊢ Uww 3 a x = Uuu 3 a 0 x -/ simp [Uww,lc,sum_range_succ,Uop]
    simp [UW_eq,this,SpinOrbitals.δ]) (fun u hu=>by
    --> u : Space → ℝ;  hu : Test u
    --> ⊢ ((0.999968 * Uc * ∫ (x : Space), u x ^ 2) + quad UM (fun a b => 0.999968 * UA a b) fun i => ip (Uuu 3 i 0) u) ≤ form₁ (fun x => vnuc x + Uvf x) u u
    have := Uone O hu; rw [quad_mul]; linarith) B (fun p hp q hq=>by
    --> p : ℕ;  hp : p < UM * UM;  q : ℕ;  hq : q < UM * UM
    --> ⊢ ∫ (x : Space) (y : Space), Uuu 3 (p / UM) 0 x * Uuu 3 (q / UM) 0 x * (Uuu 3 (p % UM) 0 y * Uuu 3 (q % UM) 0 y) * ‖x - y‖ = UR2 p q
    obtain ⟨a,b⟩ := dvl hp; obtain ⟨c,d⟩ := dvl hq
    --> a : p / UM < UM;  b : p % UM < UM;  c : q / UM < UM;  d : q % UM < UM
    simp only [Ulink O H a,Ulink O H b,Ulink O H c,Ulink O H d]
    --> ⊢ ∫ (x : Space) (y : Space), Uorb (p / UM) x * Uorb (q / UM) x * (Uorb (p % UM) y * Uorb (q % UM) y) * ‖x - y‖ = UR2 p q
    have n := (H.1).symm
    --> n : UM = Uno
    exact Ueri G E (a.trans_eq n) (c.trans_eq n) (b.trans_eq n) (d.trans_eq n))
  --> m : SpinOrbitals (fun x => x % 2) (spinCount 5 up)
  --> h : ↑5 * (0.999968 * Uc) + tr2 UM (fun a b => 0.999968 * UA a b) (dg1 m) + (S4 UM fun a b c d => UW2 (a * UM + b) (c * UM + d) * dg2 m a b c d) / 2 ≤ EE (fun x => vnuc x + Uvf x) ψ
  have p := pqg m (n:=UM) (S:=US) fun o _ v=>S4g (S:=fun p q=>USS p q o) (psd_eq (psd_gram _ (range 4×ˢrange (Urk o)) fun p k=>if Ucl p=k.1 then ULL o p k.2 else 0) fun p hp q hq=>by
    --> o : ℕ;  x✝ : o < 3;  v : ℕ → ℕ → Fock;  p : ℕ;  hp : p < UM * UM;  q : ℕ;  hq : q < UM * UM
    --> ⊢ (∑ a ∈ range 4 ×ˢ range (Urk o), (if Ucl p = a.1 then ULL o p a.2 else 0) * if Ucl q = a.1 then ULL o q a.2 else 0) = USS p q o
    have := ((H.2.2.2.2.2.1) q hq).1
    --> this : Ucl q < 4
    simp [USS,sum_product,this]) v
  --> p : 0 ≤ (S4 UM fun a b c d => (US 0 a c d b - US 1 a c d b - 2 * US 1 a d c b + US 2 c d a b) * dg2 m a b c d) + tr2 UM (fun a c => ∑ b ∈ range UM, (US 0 a b c b + 3 * US 1 a b c b - 2 * US 2 b c b a - 2 * US 2 c b a b + US 2 b c a b + US 2 c b b a)) (dg1 m) + ∑ a ∈ range UM, ∑ b ∈ range UM, (4 * US 2 a b a b - 2 * US 2 a b b a)
  have c := gcon m (A:=UC) (psd_gram UM (range UM) ULC)
  --> c : (S4 UM fun a b c d => (if b = d then UC a c else 0) * dg2 m a b c d) ≤ (↑(spinCount 5 up 0) + ↑(spinCount 5 up 1) - 1) * tr2 UM UC (dg1 m)
  have y := gle m (A:=UYY) (psd_gram UM (range UM) ULY)
  --> y : tr2 UM UYY (dg1 m) ≤ 2 * ∑ a ∈ range UM, UYY a a
  have g := gpos m (H.2.2.2.2.2.2.2.2.2.1)
  --> g : 0 ≤ tr2 UM (fun a c => 0.999968 * UA a c - UB a c + UYY a c) (dg1 m)
  have w : S4 UM (fun a b c d=>UW2 (a*UM+b) (c*UM+d)*dg2 m a b c d)=2*S4 UM fun a b c d=>UW4 a b c d*dg2 m a b c d := by
    rw [two_mul]; conv_rhs => rhs; rw [←S4a,←S4c]
    --> ⊢ … = (S4 UM …) + S4 UM fun a b c d => UW4 b a d c * dg2 m b a d c
    rw [←S4p]; unfold S4; sc a ha; sd b hb; sc c hc; sd d hd
    --> a : ℕ;  hh✝¹ : a ∈ range UM;  ha : a < UM;  b : ℕ;  hb : b ∈ range UM;  c : ℕ;  hh✝ : c ∈ range UM
    --> hc : c < UM;  d : ℕ;  hd : d ∈ range UM
    --> ⊢ UW2 (a * UM + b) (c * UM + d) * dg2 m a b c d = UW4 a b c d * dg2 m a b c d + UW4 b a d c * dg2 m b a d c
    simp only [UW2,dvm hb,dvm hd,dg2c m b a d c,add_mul]
  rw [w] at h
  --> h : … + (2 * S4 UM fun a b c d => UW4 a b c d * dg2 m a b c d) / 2 ≤ EE (fun x => vnuc x + Uvf x) ψ
  have n : (spinCount 5 up 0:ℝ)+spinCount 5 up 1=5 := by simp [spinCount,Nat.cast_sub hup]
  rw [n] at c
  --> c : (S4 UM fun a b c d => (if b = d then UC a c else 0) * dg2 m a b c d) ≤ (5 - 1) * tr2 UM UC (dg1 m)
  simp only [UW4,sub_mul _ (ite _ _ _),S4,sum_sub_distrib] at h c
  --> h : … + 2 * (∑ x ∈ range UM, ∑ x_1 ∈ range UM, ∑ x_2 ∈ range UM, ∑ x_3 ∈ range UM, (US 0 x x_2 x_3 x_1 - US 1 x x_2 x_3 x_1 - 2 * US 1 x x_3 x_2 x_1 + US 2 x_2 x_3 x x_1) * dg2 m x x_1 x_2 x_3 - ∑ x ∈ range UM, ∑ x_1 ∈ range UM, ∑ x_2 ∈ range UM, ∑ x_3 ∈ range UM, (if x_1 = x_3 then UC x x_2 else 0) * dg2 m x x_1 x_2 x_3) / 2 ≤ EE (fun x => vnuc x + Uvf x) ψ
  --> c : ∑ x ∈ range UM, ∑ x_1 ∈ range UM, ∑ x_2 ∈ range UM, ∑ x_3 ∈ range UM, (if x_1 = x_3 then UC x x_2 else 0) * dg2 m x x_1 x_2 x_3 ≤ (5 - 1) * tr2 UM UC (dg1 m)
  simp only [tr2,S4] at p h c y
  --> y : ∑ a ∈ range UM, ∑ b ∈ range UM, UYY a b * dg1 m a b ≤ 2 * ∑ a ∈ range UM, UYY a a
  --> c : … ≤ (5 - 1) * ∑ a ∈ range UM, ∑ b ∈ range UM, UC a b * dg1 m a b
  --> p : 0 ≤ ∑ x ∈ range UM, ∑ x_1 ∈ range UM, ∑ x_2 ∈ range UM, ∑ x_3 ∈ range UM, (US 0 x x_2 x_3 x_1 - US 1 x x_2 x_3 x_1 - 2 * US 1 x x_3 x_2 x_1 + US 2 x_2 x_3 x x_1) * dg2 m x x_1 x_2 x_3 + ∑ x ∈ range UM, ∑ x_1 ∈ range UM, (∑ b ∈ range UM, (US 0 x b x_1 b + 3 * US 1 x b x_1 b - 2 * US 2 b x_1 b x - 2 * US 2 x_1 b x b + US 2 b x_1 x b + US 2 x_1 b b x)) * dg1 m x x_1 + …
  --> h : ↑5 * (0.999968 * Uc) + ∑ x ∈ range UM, ∑ x_1 ∈ range UM, 0.999968 * UA x x_1 * dg1 m x x_1 + … ≤ EE (fun x => vnuc x + Uvf x) ψ
  simp only [tr2,UB,add_mul,sub_mul (_*UA _ _),sum_add_distrib,sum_sub_distrib,mul_assoc,←mul_sum] at g h p c y
  --> h : ↑5 * (0.999968 * Uc) + 0.999968 * ∑ i ∈ range UM, ∑ i_1 ∈ range UM, UA i i_1 * dg1 m i i_1 + 2 * (∑ x ∈ range UM, ∑ x_1 ∈ range UM, ∑ x_2 ∈ range UM, ∑ x_3 ∈ range UM, (… - 2 * US 1 x x_3 x_2 x_1) * dg2 m x x_1 x_2 x_3 + ∑ x ∈ range UM, ∑ x_1 ∈ range UM, ∑ x_2 ∈ range UM, ∑ x_3 ∈ range UM, US 2 x_2 x_3 x x_1 * dg2 m x x_1 x_2 x_3 - …) / 2 ≤ EE (fun x => vnuc x + Uvf x) ψ
  simp only [UlowE,sum_sub_distrib,←mul_sum]; /-> ⊢ 5 * (0.999968 * Uc) - (4 * ∑ i ∈ range UM, ∑ i_1 ∈ range UM, US 2 i i_1 i i_1 - 2 * ∑ i ∈ range UM, ∑ i_1 ∈ range UM, US 2 i i_1 i_1 i) - 2 * ∑ a ∈ range UM, UYY a a ≤ EE (fun x => vnuc x + Uvf x) ψ -/ linarith
end

-- Module LOne
def LOne.Facts : Prop :=
  ((∀ «j» : ℕ, «j» < Numerics.«LnJ» → (((Numerics.«Lcf» (4 : ℕ) «j») = (0 : ℝ)) ∨ ((Numerics.«Lja» «j») = (0 : ℝ)))) ∧ ((∑ «j» ∈ Finset.range Numerics.«LnJ», (Numerics.«Lcf» (4 : ℕ) «j»)) = (1 : ℝ))) ∧
  (((0 : ℝ) < Numerics.«Lt») ∧ ((Numerics.«Lt» < (1 : ℝ)) ∧ (((0 : ℝ) ≤ … (the rest restates the numerics in Lean)
section
open QM Finset Numerics Real
noncomputable section
lemma Lexp (e) : 0<Lexx e := lt_max_of_lt_left (by norm_num)
lemma Ljap (e) : 0≤Lja e := abs_nonneg _
def Lpot (s:ℕ) : Fn := fun x=>∑ j∈range LnJ,Lpw s j*gau (Lja j) (zseg (Lseg j)) x
@[fun_prop] lemma Lpot_t (s) : Tempered (Lpot s) := by
  have := fun j=>gau_t (zseg (Lseg j)) (Ljap j)
  --> this : ∀ (j : ℕ), Tempered (gau (Lja j) (zseg (Lseg j)))
  have k : ∀u:ℕ→Fn,(∀j,Tempered (u j))→Tempered fun x=>∑ j∈range LnJ,Lpw s j*u j x := fun u h=>by fun_prop
  exact k _ this
def Lpr (l:ℕ→ℕ) (e:ℕ) : Fn := prim l (Lexx e) (zseg (Let e))
@[fun_prop] lemma Lpr_T (l e) : Trial (Lpr l e) := prim_T _ _ (Lexp e)
lemma LYr_eq (e f s t n k) : LYr e f s t n k=∑ i∈range LnJ,∑ j∈range (i+1),if Lwt s t i j=0 then 0 else Lwt s t i j*gy n k (Lep e f 0+Ljp i j 0) (Lep e f 1+Ljp i j 1) (Lep e f 2+Ljp i j 2) := by
  unfold LYr; sc i hi; sc j hj
  --> i : ℕ;  hh✝¹ : i ∈ range LnJ;  hi : i < LnJ;  j : ℕ;  hh✝ : j ∈ range (i + 1);  hj : j < i + 1
  --> ⊢ (if Lwz s t i j = 0 then 0 else Lwt s t i j * LK5 e f i j n k) = …
  have a : ∀p q,LK3 e f i j p q=LK1 e f i j := by
    intro p q; unfold LK3; split_ifs with h
    --> p q : ℕ;  h : Ltb p = e ∧ Lta p = f ∧ Lta q = i ∧ Ltb q = j  ⊢ LK2 p q = LK1 e f i j
    · simp only [LK2,h]
    --> p q : ℕ;  h : ¬(Ltb p = e ∧ Lta p = f ∧ Lta q = i ∧ Ltb q = j)  ⊢ LK1 e f i j = LK1 e f i j
    · rfl
  have b : ∀a b:ℝ,LK4 n k (0.5/a) b=(1/(2*a))^n*mom k (1/(2*a)) (b/a) := by
    intro a b; rw [LK4,show 2*b*(0.5/a)=b/a by ring,show 0.5/a=1/(2*a) by ring]
    --> a b : ℝ
    --> ⊢ (if k = 0 then (1 / (2 * a)) ^ n else (1 / (2 * a)) ^ n * mtl (k - 1) 1 (1 / (2 * a)) (b / a) 1 (b / a)) = …
    cases k <;> simp only [mom] <;> (conv_rhs => rw [mtl]) <;> simp
  refine if_congr (by simp [Lwz]) rfl ?_
  --> ⊢ Lwt s t i j * LK5 e f i j n k = …
  simp only [LK5,a,b,LK1,LK0,gy,mul_assoc]
lemma LZs_eq (e f s t n k b i w) : LZs e f s t n k b i w=∑ v∈range w,if Lzm s t b i v=0 then 0 else Lwt s t i v*LK7 e f i v n k := by
  induction w with
  --> ⊢ LZs e f s t n k b i 0 = ∑ v ∈ range 0, if Lzm s t b i v = 0 then 0 else Lwt s t i v * LK7 e f i v n k
  | zero => rw [LZs]; /-> ⊢ (if 0 = 0 then 0 else if Lzm s t b i (0 - 1) = 0 then LZs e f s t n k b i (0 - 1) else LZs e f s t n k b i (0 - 1) + Lwt s t i (0 - 1) * LK7 e f i (0 - 1) n k) = … -/ simp
  --> ih : LZs e f s t n k b i w = ∑ v ∈ range w, if Lzm s t b i v = 0 then 0 else Lwt s t i v * LK7 e f i v n k
  --> ⊢ LZs e f s t n k b i (w + 1) = ∑ v ∈ range (w + 1), …
  | succ w ih => rw [LZs,sum_range_succ,←ih]; simp only [Nat.add_sub_cancel,Nat.add_one_ne_zero,if_false,dite_false]; /-> ⊢ (if Lzm s t b i w = 0 then LZs e f s t n k b i w else LZs e f s t n k b i w + Lwt s t i w * LK7 e f i w n k) = LZs e f s t n k b i w + if Lzm s t b i w = 0 then 0 else Lwt s t i w * LK7 e f i w n k -/ split_ifs <;> simp
lemma LYq_eq (e f s t n k) (h:2*n+k<Llim e f s t) : LYq e f s t n k=LYr e f s t n k := by
  have a (i j p q) : LK3 e f i j p q=LK1 e f i j := by
    unfold LK3; split_ifs with h
    --> h : Ltb p = e ∧ Lta p = f ∧ Lta q = i ∧ Ltb q = j  ⊢ LK2 p q = LK1 e f i j
    · simp only [LK2,h]
    --> h : ¬(Ltb p = e ∧ Lta p = f ∧ Lta q = i ∧ Ltb q = j)  ⊢ LK1 e f i j = LK1 e f i j
    · rfl
  have z (n k) : LZr e f s t n k=∑ i∈range LnJ,∑ j∈range (i+1),Lwt s t i j*(LK6 e f i j n k*(Lep e f 1+Ljp i j 1)^k) := by
    unfold LZr; sc i hi; rw [LZs_eq]; sc j hj
    --> i : ℕ;  hh✝¹ : i ∈ range LnJ;  hi : i < LnJ;  j : ℕ;  hh✝ : j ∈ range (i + 1);  hj : j < i + 1
    --> ⊢ (if Lzm s t (Lzb e f k) i j = 0 then 0 else Lwt s t i j * LK7 e f i j n k) = …
    by_cases a:Lwt s t i j=0
    --> a : Lwt s t i j = 0
    · simp [a]
    --> a : ¬Lwt s t i j = 0
    by_cases b:k=0
    --> b : k = 0
    · simp [Lzm,Lwz,Lzb,LK7,a,b]
    --> b : ¬k = 0
    simp [Lzm,Lwz,Lzb,LK7,Lez,Ljz,a,b]
    --> ⊢ Lep e f 1 = 0 → Ljp i j 1 = 0 → LK6 e f i j n k = 0 ∨ Lep e f 1 + Ljp i j 1 = 0
    intro c d; /-> c : Lep e f 1 = 0;  d : Ljp i j 1 = 0 -/ simp [c,d]
  unfold LYq; split_ifs with hk; swap; /-> hk : ¬k < 17  ⊢ LYr e f s t n k = LYr e f s t n k -/ rfl
  --> hk : k < 17
  --> ⊢ ∑ j ∈ range (k / 2 + 1), ↑k.factorial / (↑j.factorial * ↑(k - 2 * j).factorial * ↑(4 ^ j) * ↑(2 ^ n)) * LZt e f s t (n + j) (k - 2 * j) = LYr e f s t n k
  rw [sum_congr rfl fun j hj=>by rw [LZt,if_pos (by have := mem_range.1 hj; omega),z],LYr_eq]
  --> ⊢ ∑ j ∈ range (k / 2 + 1), … * ∑ i ∈ range LnJ, ∑ j_1 ∈ range (i + 1), Lwt s t i j_1 * (LK6 e f i j_1 (n + j) (k - 2 * j) * (Lep e f 1 + Ljp i j_1 1) ^ (k - 2 * j)) = ∑ i ∈ range LnJ, ∑ j ∈ range (i + 1), if Lwt s t i j = 0 then 0 else Lwt s t i j * gy n k (Lep e f 0 + Ljp i j 0) (Lep e f 1 + Ljp i j 1) (Lep e f 2 + Ljp i j 2)
  simp only [mul_sum]; rw [sum_comm]; sc i hi; rw [sum_comm]; sc j hj
  --> i : ℕ;  hh✝¹ : i ∈ range LnJ;  hi : i < LnJ;  j : ℕ;  hh✝ : j ∈ range (i + 1);  hj : j < i + 1
  --> ⊢ ∑ x ∈ range (k / 2 + 1), ↑k.factorial / (↑x.factorial * ↑(k - 2 * x).factorial * ↑(4 ^ x) * ↑(2 ^ n)) * (Lwt s t i j * (LK6 e f i j (n + x) (k - 2 * x) * (Lep e f 1 + Ljp i j 1) ^ (k - 2 * x))) = …
  simp only [zg,gy,LK6,a,LK1,LK0]
  rw [mul_assoc _ (_^n),momx _ _ _ hk,mul_sum,mul_sum]; sc l hl; push_cast; ring
lemma LI_eq (e f s t l m) : ip (fun x=>Lpot s x*Lpr l e x) (fun x=>Lpot t x*Lpr m f x)=LI e f s t (l 0+m 0) (l 1+m 1) (l 2+m 2) := by
  have y : LY=LYr := by ext; unfold LY LYt; split_ifs with h; /-> h : 2 * x✝¹ + x✝ < Llim x✝⁵ x✝⁴ x✝³ x✝²  ⊢ LYq x✝⁵ x✝⁴ x✝³ x✝² x✝¹ x✝ = LYr x✝⁵ x✝⁴ x✝³ x✝² x✝¹ x✝ -/ exacts [LYq_eq _ _ _ _ _ _ h,rfl]
  have s1 : ∀e f,LYr e f=LYr f e := fun e f=>by
    --> ⊢ LYr e f = LYr f e
    have : Lep e f=Lep f e := by ext; /-> ⊢ Lep e f x✝ = Lep f e x✝ -/ exact add_comm _ _
    ext; /-> ⊢ LYr e f x✝³ x✝² x✝¹ x✝ = LYr f e x✝³ x✝² x✝¹ x✝ -/ simp only [LYr_eq,this]
  have s2 : LYr e f t s=LYr e f s t := by
    have : Lwt t s=Lwt s t := by
      ext i j; unfold Lwt; /-> i j : ℕ  ⊢ (if j < i then Lpw t i * Lpw s j + Lpw t j * Lpw s i else Lpw t i * Lpw s i) = if j < i then Lpw s i * Lpw t j + Lpw s j * Lpw t i else Lpw s i * Lpw t i -/ split_ifs <;> ring
    ext; /-> ⊢ LYr e f t s x✝¹ x✝ = LYr e f s t x✝¹ x✝ -/ simp only [LYr_eq,this]
  have E : ∀x y z,LI e f s t x y z=dfac x*dfac y*LYr e f s t (x/2+y/2) z := fun a b z=>by
    --> a b z : ℕ  ⊢ LI e f s t a b z = dfac a * dfac b * LYr e f s t (a / 2 + b / 2) z
    unfold LI; split_ifs with h
    --> h : a % 2 = 1 ∨ b % 2 = 1  ⊢ 0 = dfac a * dfac b * LYr e f s t (a / 2 + b / 2) z
    · rcases h with h|h <;> simp [dfac_eq,df_odd _ h]
    --> h : ¬(a % 2 = 1 ∨ b % 2 = 1)
    --> ⊢ dfac a * dfac b * LY (min e f) (max e f) (min s t) (max s t) (a / 2 + b / 2) z = …
    · rw [y]; /-> ⊢ dfac a * dfac b * LYr (min e f) (max e f) (min s t) (max s t) (a / 2 + b / 2) z = … -/ rcases le_total e f with h|h <;> rcases le_total s t with k|k <;> simp only [min_eq_left,min_eq_right,max_eq_left,max_eq_right,h,k,s1 f e,s2]
  let u := fun l e j x=>gau (Lja j) (zseg (Lseg j)) x*Lpr l e x
  have T : ∀l e j,Trial (u l e j) := fun l e j=>by have := gau_t (zseg (Lseg j)) (Ljap j); simp only [u]; /-> s2 : LYr e✝ f t s = LYr e✝ f s t;  E : ∀ (x y z : ℕ), LI e✝ f s t x y z = dfac x * dfac y * LYr e✝ f s t (x / 2 + y / 2) z;  j : ℕ;  this : Tempered (gau (Lja j) (zseg (Lseg j)))  ⊢ Trial fun x => gau (Lja j) (zseg (Lseg j)) x * Lpr l e x -/ fun_prop
  have L : ∀s l e,(fun x=>Lpot s x*Lpr l e x)=lc LnJ (Lpw s) (u l e) := fun s l e=>by ext; /-> s2 : LYr e✝ f t s✝ = LYr e✝ f s✝ t;  E : ∀ (x y z : ℕ), LI e✝ f s✝ t x y z = dfac x * dfac y * LYr e✝ f s✝ t (x / 2 + y / 2) z;  x✝ : Space  ⊢ Lpot s x✝ * Lpr l e x✝ = lc LnJ (Lpw s) (u l e) x✝ -/ simp [lc,Lpot,u,sum_mul,mul_assoc]
  have K : ∀i j,ip (u l e i) (u m f j)=_ := fun i j=>Eq.trans (by
    --> i j : ℕ
    --> ⊢ ip (u l e i) (u m f j) = ∫ (x : Space), mon (fun k => l k + m k) x * gn (Lep e f 0 + Ljp i j 0) (Lep e f 1 + Ljp i j 1) (Lep e f 2 + Ljp i j 2) x
    unfold ip; congr 1; ext x
    --> x : Space  ⊢ u l e i x * u m f j x = …
    simp only [u,Lpr,prim,gau_gn,Lep,Ljp,←gn_mul,←mon_mul,pow_zero,pow_one,mul_one,sq,mul_assoc]; ring)
    (gn_int (fun k=>l k+m k) (a:=Lep e f 0+Ljp i j 0) (Lep e f 1+Ljp i j 1) (Lep e f 2+Ljp i j 2) (by simp [Lep,Ljp]; /-> i j : ℕ  ⊢ 0 < Lexx e + Lexx f + (Lja i + Lja j) -/ linarith [Lexp e,Lexp f,Ljap i,Ljap j]))
  --> K : ∀ (i j : ℕ), ip (u l e i) (u m f j) = dfac (l 0 + m 0) * dfac (l 1 + m 1) * gy ((l 0 + m 0) / 2 + (l 1 + m 1) / 2) (l 2 + m 2) (Lep e f 0 + Ljp i j 0) (Lep e f 1 + Ljp i j 1) (Lep e f 2 + Ljp i j 2)
  rw [L,L,ip_lc (T _ _) (lc_T (T _ _)),E,LYr_eq]
  --> ⊢ ∑ i ∈ range LnJ, Lpw s i * ip (u l e i) (lc LnJ (Lpw t) (u m f)) = dfac (l 0 + m 0) * dfac (l 1 + m 1) * ∑ i ∈ range LnJ, ∑ j ∈ range (i + 1), if Lwt s t i j = 0 then 0 else Lwt s t i j * gy ((l 0 + m 0) / 2 + (l 1 + m 1) / 2) (l 2 + m 2) (Lep e f 0 + Ljp i j 0) (Lep e f 1 + Ljp i j 1) (Lep e f 2 + Ljp i j 2)
  simp only [ip_cl (T _ _) (T _ _ _),zg,mul_sum]
  --> ⊢ ∑ x ∈ range LnJ, ∑ i ∈ range LnJ, Lpw s x * (Lpw t i * ip (u l e x) (u m f i)) = ∑ x ∈ range LnJ, ∑ i ∈ range (x + 1), dfac (l 0 + m 0) * dfac (l 1 + m 1) * (Lwt s t x i * gy ((l 0 + m 0) / 2 + (l 1 + m 1) / 2) (l 2 + m 2) (Lep e f 0 + Ljp x i 0) (Lep e f 1 + Ljp x i 1) (Lep e f 2 + Ljp x i 2))
  rw [tri]; sc i hi; sc j hj
  --> i : ℕ;  hh✝¹ : i ∈ range LnJ;  hi : i < LnJ;  j : ℕ;  hh✝ : j ∈ range (i + 1);  hj : j < i + 1
  --> ⊢ (if j < i then Lpw s i * (Lpw t j * ip (u l e i) (u m f j)) + Lpw s j * (Lpw t i * ip (u l e j) (u m f i)) else Lpw s i * (Lpw t j * ip (u l e i) (u m f j))) = dfac (l 0 + m 0) * dfac (l 1 + m 1) * (Lwt s t i j * gy ((l 0 + m 0) / 2 + (l 1 + m 1) / 2) (l 2 + m 2) (Lep e f 0 + Ljp i j 0) (Lep e f 1 + Ljp i j 1) (Lep e f 2 + Ljp i j 2))
  have : Ljp j i=Ljp i j := by ext; /-> ⊢ Ljp j i x✝ = Ljp i j x✝ -/ exact add_comm _ _
  simp only [K,this,Lwt]; split_ifs
  --> h✝ : j < i  ⊢ (long)
  · ring
  --> h✝ : ¬j < i
  --> ⊢ Lpw s i * (Lpw t j * (dfac (l 0 + m 0) * dfac (l 1 + m 1) * …)) = dfac (l 0 + m 0) * dfac (l 1 + m 1) * (Lpw s i * Lpw t i * gy ((l 0 + m 0) / 2 + (l 1 + m 1) / 2) (l 2 + m 2) (Lep e f 0 + Ljp i j 0) (Lep e f 1 + Ljp i j 1) (Lep e f 2 + Ljp i j 2))
  · obtain rfl : j=i := by omega
    --> ⊢ Lpw s j * (Lpw t j * (dfac (l 0 + m 0) * dfac (l 1 + m 1) * gy ((l 0 + m 0) / 2 + (l 1 + m 1) / 2) (l 2 + m 2) (Lep e f 0 + Ljp j j 0) (Lep e f 1 + Ljp j j 1) (Lep e f 2 + Ljp j j 2))) = dfac (l 0 + m 0) * dfac (l 1 + m 1) * (Lpw s j * Lpw t j * gy ((l 0 + m 0) / 2 + (l 1 + m 1) / 2) (l 2 + m 2) (Lep e f 0 + Ljp j j 0) (Lep e f 1 + Ljp j j 1) (Lep e f 2 + Ljp j j 2))
    ring
def Lph (s i:ℕ) : Fn := lc (Lna s) (Lco s i) fun d x=>Lpot s x*Lpr (Lll s i d) (Lpe i) x
lemma Lph_T (s i) : Trial (Lph s i) := lc_T fun _=>by fun_prop
def Luu (o r s:ℕ) := lc Lnp (Lu o r) (Lph s)
lemma Luu_T (o r s) : Trial (Luu o r s) := lc_T (Lph_T s)
def Lww (o r:ℕ) := lc 4 (Lop o) (Luu o r)
lemma Lww_T (o r) : Trial (Lww o r) := lc_T (Luu_T o r)
lemma LTs_eq (j t o r s w) : LTs j t o r s w=∑ v∈range w,if Luz o r v*Lpm j v=0 then 0 else Lu o r v*LGT j t s v := by
  induction w with
  --> ⊢ LTs j t o r s 0 = ∑ v ∈ range 0, if Luz o r v * Lpm j v = 0 then 0 else Lu o r v * LGT j t s v
  | zero => rw [LTs]; /-> ⊢ (if 0 = 0 then 0 else if Luz o r (0 - 1) * Lpm j (0 - 1) = 0 then LTs j t o r s (0 - 1) else LTs j t o r s (0 - 1) + Lu o r (0 - 1) * LGT j t s (0 - 1)) = … -/ simp
  --> ih : LTs j t o r s w = ∑ v ∈ range w, if Luz o r v * Lpm j v = 0 then 0 else Lu o r v * LGT j t s v
  --> ⊢ LTs j t o r s (w + 1) = ∑ v ∈ range (w + 1), if Luz o r v * Lpm j v = 0 then 0 else Lu o r v * LGT j t s v
  | succ w ih => rw [LTs,sum_range_succ,←ih]; simp only [Nat.add_sub_cancel,Nat.add_one_ne_zero,if_false,dite_false]; /-> ⊢ (if Luz o r w * Lpm j w = 0 then LTs j t o r s w else LTs j t o r s w + Lu o r w * LGT j t s w) = LTs j t o r s w + if Luz o r w * Lpm j w = 0 then 0 else Lu o r w * LGT j t s w -/ split_ifs <;> simp
lemma LWs_eq (o r p q t w) : LWs o r p q t w=∑ v∈range w,if Luz p q v=0 then 0 else Lu p q v*LTT v t o r := by
  induction w with
  --> ⊢ LWs o r p q t 0 = ∑ v ∈ range 0, if Luz p q v = 0 then 0 else Lu p q v * LTT v t o r
  | zero => rw [LWs]; /-> ⊢ (if 0 = 0 then 0 else if Luz p q (0 - 1) = 0 then LWs o r p q t (0 - 1) else LWs o r p q t (0 - 1) + Lu p q (0 - 1) * LTT (0 - 1) t o r) = … -/ simp
  --> ih : LWs o r p q t w = ∑ v ∈ range w, if Luz p q v = 0 then 0 else Lu p q v * LTT v t o r
  --> ⊢ LWs o r p q t (w + 1) = ∑ v ∈ range (w + 1), if Luz p q v = 0 then 0 else Lu p q v * LTT v t o r
  | succ w ih => rw [LWs,sum_range_succ,←ih]; simp only [Nat.add_sub_cancel,Nat.add_one_ne_zero,if_false,dite_false]; /-> ⊢ (if Luz p q w = 0 then LWs o r p q t w else LWs o r p q t w + Lu p q w * LTT w t o r) = LWs o r p q t w + if Luz p q w = 0 then 0 else Lu p q w * LTT w t o r -/ split_ifs <;> simp
lemma Lllp {s i d} (h:¬Lco s i d=0) (k) (hk:k<2) : Lll s i d k%2=Lpl i k%2 := by
  unfold Lll; split_ifs with c; swap; /-> c : ¬(s = 1 ∧ k = d / 5)  ⊢ Lpl i k % 2 = Lpl i k % 2 -/ rfl
  --> c : s = 1 ∧ k = d / 5  ⊢ (Lpl i (d / 5) + d % 5 - 2) % 2 = Lpl i k % 2
  obtain ⟨rfl,c⟩ := c
  --> c : k = d / 5;  h : ¬Lco 1 i d = 0
  simp only [Lco,←c,if_true,if_neg hk.ne] at h ⊢
  --> h : ¬kco (Lpl i k) (Lexx (Lpe i)) 0 (d % 5) = 0  ⊢ (Lpl i k + d % 5 - 2) % 2 = Lpl i k % 2
  have := Nat.mod_lt d (show 0<5 by norm_num)
  --> this : d % 5 < 5
  generalize d%5=z at *
  --> z : ℕ;  h : ¬kco (Lpl i k) (Lexx (Lpe i)) 0 z = 0;  this : z < 5
  --> ⊢ (Lpl i k + z - 2) % 2 = Lpl i k % 2
  interval_cases z <;> simp [kco] at h <;> omega
lemma LGT_eq (j t s i) : LGT j t s i=LGm i j s t := by
  refine ite_eq_right_iff.2 fun h=>(sum_eq_zero fun a _=>ite_eq_left_iff.2 fun ha=>mul_eq_zero_of_right _ (sum_eq_zero fun b _=>ite_eq_left_iff.2 fun hb=>mul_eq_zero_of_right _ (if_pos ?_))).symm
  --> h : Lpm j i = 0;  a : ℕ;  x✝¹ : a ∈ range (Lna s);  ha : ¬Lco s i a = 0;  b : ℕ
  --> x✝ : b ∈ range (Lna t);  hb : ¬Lco t j b = 0
  --> ⊢ (Lll s i a 0 + Lll t j b 0) % 2 = 1 ∨ (Lll s i a 1 + Lll t j b 1) % 2 = 1
  have := Lllp ha 0; have := Lllp ha 1; have := Lllp hb 0; have := Lllp hb 1
  --> this✝² : 0 < 2 → Lll s i a 0 % 2 = Lpl i 0 % 2;  this✝¹ : 1 < 2 → Lll s i a 1 % 2 = Lpl i 1 % 2
  --> this✝ : 0 < 2 → Lll t j b 0 % 2 = Lpl j 0 % 2;  this : 1 < 2 → Lll t j b 1 % 2 = Lpl j 1 % 2
  unfold Lpm at h; /-> h : (if (Lpl i 0 + Lpl j 0) % 2 = 1 ∨ (Lpl i 1 + Lpl j 1) % 2 = 1 then 0 else 1) = 0 -/ split_ifs at h <;> omega
lemma LTs2 (j t o r s) : (if LTz j o r=0 then 0 else LTs j t o r s Lnp)=∑ i∈range Lnp,Lu o r i*LGT j t s i := by
  rw [LTs_eq,ite_eq_right_iff.2 fun h:LTz j o r=0=>(sum_eq_zero fun i hi=>if_pos (sum_eq_zero_iff.1 h i hi)).symm]
  --> ⊢ (∑ x ∈ range Lnp, if Luz o r x * Lpm j x = 0 then 0 else Lu o r x * LGT j t s x) = …
  sc i hi; refine ite_eq_right_iff.2 fun h=>?_
  --> i : ℕ;  hh✝ : i ∈ range Lnp;  hi : i < Lnp;  h : Luz o r i * Lpm j i = 0
  --> ⊢ 0 = Lu o r i * LGT j t s i
  rcases mul_eq_zero.1 h with h|h
  --> h : Luz o r i = 0
  · simp [Luz] at h; /-> h : Lu o r i = 0 -/ simp [h]
  --> h : Lpm j i = 0
  · simp [LGT,h]
lemma Luz0 (o r i) : Luz o r i=0↔Lu o r i=0 := by simp [Luz]
lemma LW_eq (o r p q t) : LW o r p q t=ip (Lww o r) (Luu p q t) := by
  simp only [LW,LWs_eq,Luz0,LTT,LTs2,LGT_eq,LGm,zg]
  --> ⊢ ∑ x ∈ range Lnp, Lu p q x * ∑ x_1 ∈ range 4, Lop o x_1 * ∑ x_2 ∈ range Lnp, Lu o r x_2 * ∑ x_3 ∈ range (Lna x_1), Lco x_1 x_2 x_3 * ∑ x_4 ∈ range (Lna t), Lco t x x_4 * LI (Lpe x_2) (Lpe x) x_1 t (Lll x_1 x_2 x_3 0 + Lll t x x_4 0) (Lll x_1 x_2 x_3 1 + Lll t x x_4 1) (Lll x_1 x_2 x_3 2 + Lll t x x_4 2) = ip (Lww o r) (Luu p q t)
  rw [Luu,ip_cl (Lph_T _) (Lww_T _ _)]; sc j hj; congr 1
  --> j : ℕ;  hh✝ : j ∈ range Lnp;  hj : j < Lnp
  --> ⊢ ∑ x ∈ range 4, Lop o x * ∑ x_1 ∈ range Lnp, Lu o r x_1 * ∑ x_2 ∈ range (Lna x), Lco x x_1 x_2 * ∑ x_3 ∈ range (Lna t), Lco t j x_3 * LI (Lpe x_1) (Lpe j) x t (Lll x x_1 x_2 0 + Lll t j x_3 0) (Lll x x_1 x_2 1 + Lll t j x_3 1) (Lll x x_1 x_2 2 + Lll t j x_3 2) = ip (Lww o r) (Lph t j)
  rw [Lww,ip_lc (Luu_T _ _) (Lph_T _ _)]; sc s hs; congr 1
  --> s : ℕ;  hh✝ : s ∈ range 4;  hs : s < 4
  --> ⊢ ∑ x ∈ range Lnp, Lu o r x * ∑ x_1 ∈ range (Lna s), Lco s x x_1 * ∑ x_2 ∈ range (Lna t), Lco t j x_2 * LI (Lpe x) (Lpe j) s t (Lll s x x_1 0 + Lll t j x_2 0) (Lll s x x_1 1 + Lll t j x_2 1) (Lll s x x_1 2 + Lll t j x_2 2) = ip (Luu o r s) (Lph t j)
  rw [Luu,ip_lc (Lph_T _) (Lph_T _ _)]; sc i hi; congr 1
  --> i : ℕ;  hh✝ : i ∈ range Lnp;  hi : i < Lnp
  --> ⊢ ∑ x ∈ range (Lna s), Lco s i x * ∑ x_1 ∈ range (Lna t), Lco t j x_1 * LI (Lpe i) (Lpe j) s t (Lll s i x 0 + Lll t j x_1 0) (Lll s i x 1 + Lll t j x_1 1) (Lll s i x 2 + Lll t j x_1 2) = ip (Lph s i) (Lph t j)
  rw [Lph,ip_lc (fun _=>by fun_prop) (Lph_T _ _)]; sc a ha; congr 1
  --> a : ℕ;  hh✝ : a ∈ range (Lna s);  ha : a < Lna s
  --> ⊢ ∑ x ∈ range (Lna t), Lco t j x * LI (Lpe i) (Lpe j) s t (Lll s i a 0 + Lll t j x 0) (Lll s i a 1 + Lll t j x 1) (Lll s i a 2 + Lll t j x 2) = ip (fun x => Lpot s x * Lpr (Lll s i a) (Lpe i) x) (Lph t j)
  rw [Lph,ip_cl (fun _=>by fun_prop) (by fun_prop)]; /-> ⊢ … = ∑ i_1 ∈ range (Lna t), Lco t j i_1 * ip … fun x => Lpot t x * Lpr (Lll t j i_1) (Lpe j) x -/ simp only [LI_eq]
lemma LG_eq (o r p q) : LG o r p q=ip (Lww o r) (Lww p q) := by
  simp only [LG,LW_eq]; /-> ⊢ ∑ x ∈ range 4, Lop p x * ip (Lww o r) (Luu p q x) = ip (Lww o r) (Lww p q) -/ exact (ip_cl (Luu_T _ _) (Lww_T _ _)).symm
def LV (g:ℕ) (r:ℝ) := ∑ j∈range LnJ,Lcf g j*exp (-Lja j*r^2)
@[fun_prop] lemma LV_t (g z) : Tempered fun x:Space=>LV g ‖x-cen z‖ := by
  have k : ∀u:ℕ→Fn,(∀j,Tempered (u j))→Tempered fun x=>∑ j∈range LnJ,Lcf g j*u j x := fun u h=>by fun_prop
  exact k _ fun j=>gau_t z (Ljap j)
lemma Lpot_eq (s x) : Lpot s x=∑ g∈range 5,Lmix s g*LV g ‖x-cen (zseg g)‖ := by
  simp only [Lpot,Lpw,LV,sum_mul,mul_sum]; rw [sum_comm]; sc g hg; sc j hj
  --> g : ℕ;  hh✝¹ : g ∈ range 5;  hg : g < 5;  j : ℕ;  hh✝ : j ∈ range LnJ;  hj : j < LnJ
  --> ⊢ Lmix s g * Lcf g j * gau (Lja j) (zseg (Lseg j)) x = Lmix s g * (Lcf g j * rexp (-Lja j * ‖x - cen (zseg g)‖ ^ 2))
  unfold Lcf; /-> ⊢ (Lmix s g * if Lseg j = g then Ljc j else 0) * gau (Lja j) (zseg (Lseg j)) x = Lmix s g * ((if Lseg j = g then Ljc j else 0) * …) -/ split_ifs with h <;> simp [h,gau,mul_assoc]
def Lvo (o:ℕ) : Fn := fun x=>Lop o 0+Lop o 2*Lpot 2 x+Lop o 3*Lpot 3 x
lemma Lvo_w (o) : Weight (Lvo o) := Tempered.weight (by unfold Lvo; /-> ⊢ Tempered fun x => Lop o 0 + Lop o 2 * Lpot 2 x + Lop o 3 * Lpot 3 x -/ fun_prop)
def Lvf (x:Space) := 0.999968*LV 2 ‖x-cen 0.127‖
@[fun_prop] lemma Lvf_t : Tempered Lvf := by unfold Lvf; have := LV_t 2 0.127; /-> this : Tempered fun x => LV 2 ‖x - cen 0.127‖  ⊢ Tempered fun x => 0.999968 * LV 2 ‖x - cen 0.127‖ -/ fun_prop
variable (H:LOne.Facts)
include H
lemma LV4 (r) : LV 4 r=1 := by
  refine Eq.trans ?_ (H.1).2; unfold LV; sc j hj
  --> j : ℕ;  hh✝ : j ∈ range LnJ;  hj : j < LnJ  ⊢ Lcf 4 j * rexp (-Lja j * r ^ 2) = Lcf 4 j
  rcases (H.1).1 j hj with h|h <;> simp [h]
lemma Lph_eq (s i) : Lph s i=if s=1 then kin (Lpl i) (Lexx (Lpe i)) (zseg (Let (Lpe i))) else fun x=>Lpot s x*Lpr (Lpl i) (Lpe i) x := by
  ext x; unfold Lph lc Lll; split_ifs with h
  --> x : Space;  h : s = 1
  --> ⊢ ∑ i_1 ∈ range (Lna s), Lco s i i_1 * (fun d x => Lpot s x * Lpr (fun k => if s = 1 ∧ k = d / 5 then Lpl i (d / 5) + d % 5 - 2 else Lpl i k) (Lpe i) x) i_1 x = kin (Lpl i) (Lexx (Lpe i)) (zseg (Let (Lpe i))) x
  · have : Lpot 1 x=1 := by simp [Lpot_eq,Lmix,LV4 H]
    unfold kin upd; /-> ⊢ … = ∑ d ∈ range 15, kco (Lpl i (d / 5)) (Lexx (Lpe i)) (bz (Lexx (Lpe i) * zseg (Let (Lpe i))) (d / 5)) (d % 5) * prim (fun j => if j = d / 5 then Lpl i (d / 5) + d % 5 - 2 else Lpl i j) (Lexx (Lpe i)) (zseg (Let (Lpe i))) x -/ simp [h,this,Lna,Lco,bz,Lpr]
  --> x : Space;  h : ¬s = 1
  --> ⊢ ∑ i_1 ∈ range (Lna s), Lco s i i_1 * (fun d x => Lpot s x * Lpr (fun k => if s = 1 ∧ k = d / 5 then Lpl i (d / 5) + d % 5 - 2 else Lpl i k) (Lpe i) x) i_1 x = (fun x => Lpot s x * Lpr (Lpl i) (Lpe i) x) x
  · simp [h,Lna,Lco]
lemma Luu0 (o r) : Luu o r 0=lc Lnp (Lu o r) fun i=>Lpr (Lpl i) (Lpe i) := by
  unfold Luu; congr 1; ext i x; /-> i : ℕ;  x : Space  ⊢ Lph 0 i x = Lpr (Lpl i) (Lpe i) x -/ simp [Lph_eq H,Lpot_eq,Lmix,LV4 H]
lemma Lsend (o r) {f} (hf:Trial f) : qf (Lop o 1) (Lvo o) (Luu o r 0) f=ip (Lww o r) f := by
  have k : form₁ (fun _=>0) (Luu o r 0) f=ip (Luu o r 1) f := by
    rw [Luu0 H,lc_eq,(isL2Form_form₁ (v:=fun _=>0) (by fun_prop)).1.sum_left (s:=range Lnp) (c:=Lu o r) (fun i _=>Lpr_T _ _) hf,Luu,ip_lc (Lph_T _) hf]
    --> ⊢ ∑ a ∈ range Lnp, Lu o r a * form₁ (fun x => 0) (Lpr (Lpl a) (Lpe a)) f = ∑ i ∈ range Lnp, Lu o r i * ip (Lph 1 i) f
    sc i hi; /-> i : ℕ;  hh✝ : i ∈ range Lnp;  hi : i < Lnp  ⊢ Lu o r i * form₁ (fun x => 0) (Lpr (Lpl i) (Lpe i)) f = Lu o r i * ip (Lph 1 i) f -/ rw [Lph_eq H,if_pos rfl,Lpr,prim_green _ _ (Lexp _) hf,ip]
  --> k : form₁ (fun x => 0) (Luu o r 0) f = ip (Luu o r 1) f
  have e : ∀s,s≠1→∀x,Luu o r s x=Lpot s x*Luu o r 0 x := fun s h x=>by
    --> s : ℕ;  h : s ≠ 1;  x : Space  ⊢ Luu o r s x = Lpot s x * Luu o r 0 x
    rw [Luu0 H]; /-> ⊢ Luu o r s x = Lpot s x * lc Lnp (Lu o r) (fun i => Lpr (Lpl i) (Lpe i)) x -/ simp [Luu,lc,Lph_eq H,h,mul_sum,mul_left_comm]
  have := Luu_T o r 0; have := Luu_T o r 1; have := Lvo_w o
  --> this✝¹ : Trial (Luu o r 0);  this✝ : Trial (Luu o r 1);  this : Weight (Lvo o)
  rw [qf,k,ip,←integral_const_mul,←integral_add (by fun_prop) (by fun_prop),ip]; congr 1; ext x
  --> x : Space  ⊢ Lop o 1 * (Luu o r 1 x * f x) + Lvo o x * (Luu o r 0 x * f x) = Lww o r x * f x
  simp [Lww,lc,sum_range_succ,e 2,e 3,Lvo]; /-> ⊢ Lop o 1 * (Luu o r 1 x * f x) + (Lop o 0 + Lop o 2 * Lpot 2 x + Lop o 3 * Lpot 3 x) * (Luu o r 0 x * f x) = (Lop o 0 * Luu o r 0 x + Lop o 1 * Luu o r 1 x + Lop o 2 * (Lpot 2 x * Luu o r 0 x) + Lop o 3 * (Lpot 3 x * Luu o r 0 x)) * f x -/ ring
lemma Lcell (r) (hr:r<6) {x:ℝ} (hx:0<x) : ∃i<Lnm+1,(Lg i<Lg (i+1)→x≤Lg (i+1))∧Llo i r≤(∑ g∈range 5,Numerics.Lrm r g*LV g x)+(Lry r/x^2+Lrz r/x) := by
  obtain ⟨i,a,_,b,c⟩ := cells LnJ Lnm (Lrc r) Lja Lg _ _ Ljap ((H.2.2.1).2.2.2 r hr) (H.2.2.1).1 (H.2.2.1).2.1 (fun _=>abs_nonneg _) hx
  --> i : ℕ;  a : i < Lnm + 1;  left✝ : Lg i ≤ x;  b : Lg i < Lg (i + 1) → x ≤ Lg (i + 1)
  --> c : (have P := fun k => ∑ j ∈ range LnJ, qm_below_gaussian (if Lja j = 0 then 0 else Lrc r j) (Lja j) 5 (Lg i) (Lg (i + 1)) k + qm_below_poles (Lry r) (Lrz r) 5 (Lg i) (Lg (i + 1)) k; P 0 + ∑ k ∈ range 5, min 0 (P (k + 1)) + ∑ j ∈ range LnJ, if Lja j = 0 then Lrc r j else 0) ≤ ∑ j ∈ range LnJ, Lrc r j * rexp (-Lja j * x ^ 2) + (Lry r / x ^ 2 + Lrz r / x)
  refine ⟨i,a,b,le_trans c (le_of_eq ?_)⟩
  --> ⊢ ∑ j ∈ range LnJ, Lrc r j * rexp (-Lja j * x ^ 2) + (Lry r / x ^ 2 + Lrz r / x) = …
  simp only [Lrc,LV,sum_mul,mul_sum,mul_assoc]; /-> ⊢ ∑ j ∈ range LnJ, ∑ x_1 ∈ range 5, Lrm r x_1 * (Lcf x_1 j * rexp (-Lja j * x ^ 2)) + (Lry r / x ^ 2 + Lrz r / x) = ∑ g ∈ range 5, ∑ i ∈ range LnJ, Lrm r g * (Lcf g i * rexp (-Lja i * x ^ 2)) + (Lry r / x ^ 2 + Lrz r / x) -/ rw [sum_comm]
lemma Lrad (r) (hr:r<5) {x:ℝ} (hx:0<x) : Lrb r≤(∑ g∈range 5,Numerics.Lrm r g*LV g x)+(Lry r/x^2+Lrz r/x) := by
  obtain ⟨i,a,_,c⟩ := Lcell H r (by omega) hx
  --> i : ℕ;  a : i < Lnm + 1;  left✝ : Lg i < Lg (i + 1) → x ≤ Lg (i + 1)
  --> c : Llo i r ≤ ∑ g ∈ range 5, Lrm r g * LV g x + (Lry r / x ^ 2 + Lrz r / x)
  exact ((H.2.2.2.1) r hr i a).trans c
lemma Lix0 : IndexLE Trial (fun f=>qf (Lop 0 1) (Lvo 0) f f) Ln0 := by
  obtain ⟨t0,-,-,-,Z,-,-,n⟩ := (H.2.1)
  --> t0 : 0 < Lt;  Z : 0 < LZ;  n : ∑ l ∈ range Lns, (2 * l + 1) * (Lns - l) = Ln0
  refine qf_index (by simpa [Lop]) (Lvo_w 0) ?_
  --> ⊢ IndexLE Test (fun f => qf (Lop 0 1) (Lvo 0) f f) Ln0
  rw [←n]; refine (hyd_index Z Lns).mono fun f hf=>⟨hf,fun h=>?_⟩
  --> f : Space → ℝ;  hf : Test f
  --> h : 0 ≤ form₁ (fun x => -LZ / ‖x - cen 0‖) f f - bohrLevel LZ Lns * ∫ (x : Space), f x ^ 2
  --> ⊢ 0 ≤ qf (Lop 0 1) (Lvo 0) f f
  have T : Trial f := by fun_prop
  have := ev_le (v:=fun x=>Lt*(-LZ/‖x-cen 0‖+ -bohrLevel LZ Lns)) (by fun_prop) (Lvo_w 0) T fun x a _ _=>by
    --> x : Space;  a : 0 < ‖x - cen 0‖;  x✝¹ : 0 < ‖x - cen 1.4‖;  x✝ : 0 < ‖x - cen 0.127‖
    --> ⊢ Lt * (-LZ / ‖x - cen 0‖ + -bohrLevel LZ Lns) ≤ Lvo 0 x
    have := Lrad H 2 (by omega) a
    --> this : Lrb 2 ≤ ∑ g ∈ range 5, Lrm 2 g * LV g ‖x - cen 0‖ + (Lry 2 / ‖x - cen 0‖ ^ 2 + Lrz 2 / ‖x - cen 0‖)
    simp [Numerics.Lrm,Lry,Lrz] at this
    --> this : Lrb 2 ≤ LV 3 ‖x - cen 0‖ + LZ / ‖x - cen 0‖
    simp [Lvo,Lop,Lpot_eq,Lmix,zseg,t0,bohrLevel,neg_div]; /-> ⊢ (LZ / (↑Lns + 1)) ^ 2 / 2 ≤ LZ / ‖x - cen 0‖ + LV 3 ‖x - cen 0‖ -/ linarith [(H.2.2.2.2.2.1).2.2.1]
  --> this : ev (fun x => Lt * (-LZ / ‖x - cen 0‖ + -bohrLevel LZ Lns)) f ≤ ev (Lvo 0) f
  rw [ev_mul,ev_add T (by fun_prop) (by fun_prop),ev_c,ev] at this
  --> this : Lt * ((∫ (x : Space), -LZ / ‖x - cen 0‖ * f x ^ 2) + -bohrLevel LZ Lns * ∫ (x : Space), f x ^ 2) ≤ ev (Lvo 0) f
  rw [form₁_self (by fun_prop) T] at h
  --> h : 0 ≤ ((∫ (x : Space), gradSq f x) / 2 + ∫ (x : Space), -LZ / ‖x - cen 0‖ * f x ^ 2) - …
  rw [qf_self _ _ T,show Lop 0 1=Lt by simp [Lop]]; /-> ⊢ 0 ≤ Lt * ((∫ (x : Space), gradSq f x) / 2) + ev (Lvo 0) f -/ linarith [mul_nonneg t0.le h]
lemma Lix1 : IndexLE Trial (fun f=>qf (Lop 1 1) (Lvo 1) f f) 0 := by
  obtain ⟨t0,t1,-,-,-,-,th,-⟩ := (H.2.1)
  --> t0 : 0 < Lt;  t1 : Lt < 1;  th : 0 < 1 - 1.008 * Lt
  refine qf_index (by simpa [Lop]) (Lvo_w 1) ⟨0,fun f hf _=>?_⟩
  --> f : Space → ℝ;  hf : Test f;  x✝ : 0 f = 0  ⊢ 0 ≤ (fun f => qf (Lop 1 1) (Lvo 1) f f) f
  have T : Trial f := by fun_prop
  have B := (H.2.2.2.2.2.1).2.2.2
  --> B : (1 - 1.008 * Lt) * (1.003 / (1 - 1.008 * Lt)) ^ 2 / 2 + Ledge + Lm0 ≤ Lrb 3 + Lrb 4 + Lrb 5
  have Zp : 0<1.003/(1-1.008*Lt) := by positivity
  have Ze : (1-1.008*Lt)*(1.003/(1-1.008*Lt))=1.003 := mul_div_cancel₀ _ th.ne'
  generalize 1.003/(1-1.008*Lt)=Z at B Zp Ze
  --> Z : ℝ;  B : (1 - 1.008 * Lt) * Z ^ 2 / 2 + Ledge + Lm0 ≤ Lrb 3 + Lrb 4 + Lrb 5;  Zp : 0 < Z
  --> Ze : (1 - 1.008 * Lt) * Z = 1.003
  have := ev_le (v:=fun x=>(1-1.008*Lt)*(-Z/‖x-cen 1.4‖+Z^2/2)+(-0.001*Lt)*(1/‖x-cen 0‖^2)) (by fun_prop) (Lvo_w 1) T fun x a b c=>by
    --> x : Space;  a : 0 < ‖x - cen 0‖;  b : 0 < ‖x - cen 1.4‖;  c : 0 < ‖x - cen 0.127‖
    --> ⊢ (1 - 1.008 * Lt) * (-Z / ‖x - cen 1.4‖ + Z ^ 2 / 2) + -1e-3 * Lt * (1 / ‖x - cen 0‖ ^ 2) ≤ Lvo 1 x
    have h3 := Lrad H 3 (by omega) b
    --> h3 : Lrb 3 ≤ ∑ g ∈ range 5, Lrm 3 g * LV g ‖x - cen 1.4‖ + (Lry 3 / ‖x - cen 1.4‖ ^ 2 + Lrz 3 / ‖x - cen 1.4‖)
    have h4 := Lrad H 4 (by omega) a
    --> h4 : Lrb 4 ≤ ∑ g ∈ range 5, Lrm 4 g * LV g ‖x - cen 0‖ + (Lry 4 / ‖x - cen 0‖ ^ 2 + Lrz 4 / ‖x - cen 0‖)
    obtain ⟨i,hi,u,h5⟩ := Lcell H 5 (by omega) c
    --> i : ℕ;  hi : i < Lnm + 1;  u : Lg i < Lg (i + 1) → ‖x - cen 0.127‖ ≤ Lg (i + 1)
    --> h5 : Llo i 5 ≤ ∑ g ∈ range 5, Lrm 5 g * LV g ‖x - cen 0.127‖ + (Lry 5 / ‖x - cen 0.127‖ ^ 2 + Lrz 5 / ‖x - cen 0.127‖)
    have h6 := (H.2.2.2.2.1) i hi
    --> h6 : Lrb 5 ≤ Llo i 5 + if Lg i < Lg (i + 1) then Lzz / (Lg (i + 1) + 0.127) else 0
    have z := (H.2.2.1).2.2.1
    --> z : 0 ≤ Lzz
    have d : ‖cen 0.127-cen 0‖=0.127 := by rw [←sq_eq_sq₀ (norm_nonneg _) (by norm_num),nsq]; simp [cen]
    have h7 : Lrb 5≤Llo i 5+Lzz/‖x-cen 0‖ := by
      refine h6.trans (add_le_add le_rfl ?_); split_ifs with k
      --> k : Lg i < Lg (i + 1)  ⊢ Lzz / (Lg (i + 1) + 0.127) ≤ Lzz / ‖x - cen 0‖
      · gcongr; /-> ⊢ ‖x - cen 0‖ ≤ Lg (i + 1) + 0.127 -/ linarith [u k,norm_sub_le_norm_sub_add_norm_sub x (cen 0.127) (cen 0)]
      --> k : ¬Lg i < Lg (i + 1)  ⊢ 0 ≤ Lzz / ‖x - cen 0‖
      · positivity
    simp [Numerics.Lrm,Lry,Lrz,sum_range_succ] at h3 h4 h5
    --> h3 : Lrb 3 ≤ LV 1 ‖x - cen 1.4‖ + 1.003 / ‖x - cen 1.4‖
    --> h4 : Lrb 4 ≤ LV 0 ‖x - cen 0‖ + -(Lt * LV 3 ‖x - cen 0‖) + (1e-3 * Lt / ‖x - cen 0‖ ^ 2 + -Lzz / ‖x - cen 0‖)
    --> h5 : Llo i 5 ≤ LV 2 ‖x - cen 0.127‖
    have e := congrArg (·/‖x-cen 1.4‖) Ze
    --> e : (1 - 1.008 * Lt) * Z / ‖x - cen 1.4‖ = 1.003 / ‖x - cen 1.4‖
    simp [Lvo,Lop,Lpot_eq,Lmix,zseg,LV4 H,sum_range_succ]
    --> ⊢ … ≤ -Lm0 + -(Lt * LV 3 ‖x - cen 0‖) + (LV 0 ‖x - cen 0‖ + LV 1 ‖x - cen 1.4‖ + LV 2 ‖x - cen 0.127‖ + -Ledge) + 1e-3 * Lt * (‖x - cen 0‖ ^ 2)⁻¹
    simp only [div_eq_mul_inv] at h3 h4 h7 e ⊢; /-> h3 : Lrb 3 ≤ LV 1 ‖x - cen 1.4‖ + 1.003 * ‖x - cen 1.4‖⁻¹;  h4 : Lrb 4 ≤ LV 0 ‖x - cen 0‖ + -(Lt * LV 3 ‖x - cen 0‖) + (1e-3 * Lt * (‖x - cen 0‖ ^ 2)⁻¹ + -Lzz * ‖x - cen 0‖⁻¹);  h7 : Lrb 5 ≤ Llo i 5 + Lzz * ‖x - cen 0‖⁻¹;  e : (1 - 1.008 * Lt) * Z * ‖x - cen 1.4‖⁻¹ = 1.003 * ‖x - cen 1.4‖⁻¹  ⊢ (1 - 1.008 * Lt) * (-Z * ‖x - cen 1.4‖⁻¹ + Z ^ 2 * 2⁻¹) ≤ … -/ linarith
  --> this : ev (fun x => (1 - 1.008 * Lt) * (-Z / ‖x - cen 1.4‖ + Z ^ 2 / 2) + -1e-3 * Lt * (1 / ‖x - cen 0‖ ^ 2)) f ≤ ev (Lvo 1) f
  rw [ev_add T (by fun_prop) (by fun_prop),ev_mul,ev_mul,ev_add T (by fun_prop) (by fun_prop),ev_c,ev,ev] at this
  --> this : (1 - 1.008 * Lt) * ((∫ (x : Space), -Z / ‖x - cen 1.4‖ * f x ^ 2) + Z ^ 2 / 2 * ∫ (x : Space), f x ^ 2) + -1e-3 * Lt * ∫ (x : Space), 1 / ‖x - cen 0‖ ^ 2 * f x ^ 2 ≤ ev (Lvo 1) f
  have h := hydrogen_shells Zp (cen 1.4) 0 hf
  --> h : (bohrLevel Z 0 * ∫ (x : Space), f x ^ 2) - ∑ q ∈ hydrogenShells 0, (bohrLevel Z 0 - bohrLevel Z (q.2.2 + q.1)) * (∫ (x : Space), hydrogenState Z q (x - cen 1.4) * f x) ^ 2 ≤ form₁ (fun x => -Z / ‖x - cen 1.4‖) f f
  rw [form₁_self (by fun_prop) T,sum_hydrogenShells] at h
  --> h : … - ∑ l ∈ range 0, ∑ k ∈ range (2 * l + 1), ∑ j ∈ range (0 - l), (bohrLevel Z 0 - bohrLevel Z ((l, ↑k - ↑l, j).2.2 + (l, ↑k - ↑l, j).1)) * (∫ (x : Space), hydrogenState Z (l, ↑k - ↑l, j) (x - cen 1.4) * f x) ^ 2 ≤ (∫ (x : Space), gradSq f x) / 2 + ∫ (x : Space), -Z / ‖x - cen 1.4‖ * f x ^ 2
  simp only [bohrLevel,sum_range_zero,Nat.cast_zero,zero_add,div_one] at h
  --> h : (-Z ^ 2 / 2 * ∫ (x : Space), f x ^ 2) - 0 ≤ …
  beta_reduce
  --> ⊢ 0 ≤ qf (Lop 1 1) (Lvo 1) f f
  rw [qf_self _ _ T,show Lop 1 1=1-Lt by simp [Lop]]
  --> ⊢ 0 ≤ (1 - Lt) * ((∫ (x : Space), gradSq f x) / 2) + ev (Lvo 1) f
  linarith [mul_le_mul_of_nonneg_left h th.le,mul_le_mul_of_nonneg_left (hardy hf (cen 0)) t0.le]
lemma Lleh {o k n} (hk:k≤n) (hi:IndexLE Trial (fun f=>qf (Lop o 1) (Lvo o) f f) k)
    (hp:psd n fun i j=>(if i=j then (if i<k then -1 else 1) else 0)-LW o i o j 0) {f} (hf:Trial f) :
    ∑ i∈range n,(if i<k then -1 else 1)*ip (Lww o i) f^2≤Lop o 1*((∫ x,gradSq f x)/2)+ev (Lvo o) f := by
  have := lehm (qf_form _ (Lvo_w o)) hk hi (fun i=>Luu_T o i 0) (by simpa only [Lsend H _ _ (Luu_T _ _ _),LW_eq] using hp) hf
  --> this : ∑ i ∈ range n, (if i < k then -1 else 1) * qf (Lop o 1) (Lvo o) (Luu o i 0) f ^ 2 ≤ qf (Lop o 1) (Lvo o) f f
  simpa only [Lsend H _ _ hf,qf_self _ _ hf] using this
lemma Lix2 : IndexLE Trial (fun f=>qf (Lop 2 1) (Lvo 2) f f) Lk := by
  refine IndexLE.of_conditions isSubspace_trial (range Lk) (fun i f=>ip (Lww 0 i) f) (fun i _=>linearOn_overlap fun f hf=>by have := Lww_T 0 i; fun_prop) (by simp) fun f T h=>?_
  --> f : Space → ℝ;  T : Trial f;  h : ∀ a ∈ range Lk, ip (Lww 0 a) f = 0  ⊢ 0 ≤ qf (Lop 2 1) (Lvo 2) f f
  have a := Lleh H le_rfl (Lix0 H) (H.2.2.2.2.2.2.1) T
  --> a : ∑ i ∈ range Ln0, (if i < Ln0 then -1 else 1) * ip (Lww 0 i) f ^ 2 ≤ Lop 0 1 * ((∫ (x : Space), gradSq f x) / 2) + ev (Lvo 0) f
  have b := Lleh H (Nat.zero_le _) (Lix1 H) (H.2.2.2.2.2.2.2.1) T
  --> b : ∑ i ∈ range Ln0, (if i < 0 then -1 else 1) * ip (Lww 1 i) f ^ 2 ≤ Lop 1 1 * ((∫ (x : Space), gradSq f x) / 2) + ev (Lvo 1) f
  have c := (H.2.2.2.2.2.2.2.2.2.1)
  --> c : psd (2 * Ln0) fun a b => Lm0 * (2 * LX1 a b - ∑ i ∈ range (2 * Ln0), LX1 a i * LGX1 i b) - if a = b then if a < Ln0 then ↑(if a < Lk then 0 else 1) else -1 else 0
  simp only [LGX1,LG1,LG_eq] at c
  --> c : psd (2 * Ln0) fun a b => Lm0 * (2 * LX1 a b - ∑ x ∈ range (2 * Ln0), LX1 a x * ∑ x_1 ∈ range (2 * Ln0), ip (Lww (x / Ln0) (x % Ln0)) (Lww (x_1 / Ln0) (x_1 % Ln0)) * LX1 b x_1) - …
  replace c := gramc (fun i=>Lww_T (i/Ln0) (i%Ln0)) (H.2.1).2.2.1 c T
  --> c : (quad (2 * Ln0) (fun a b => …) fun i => ip (Lww (i / Ln0) (i % Ln0)) f) ≤ Lm0 * ∫ (x : Space), f x ^ 2
  rw [quad_diagonal,two_mul,sum_range_add] at c
  --> c : ∑ x ∈ range Ln0, (if x < Ln0 then ↑(if x < Lk then 0 else 1) else -1) * ip (Lww (x / Ln0) (x % Ln0)) f ^ 2 + ∑ x ∈ range Ln0, (if Ln0 + x < Ln0 then ↑(if Ln0 + x < Lk then 0 else 1) else -1) * ip (Lww ((Ln0 + x) / Ln0) ((Ln0 + x) % Ln0)) f ^ 2 ≤ Lm0 * ∫ (x : Space), f x ^ 2
  have e : ev (Lvo 2) f=ev (fun x=>Lvo 0 x+Lvo 1 x+Lm0) f := by congr 1; ext x; simp [Lvo,Lop]; /-> x : Space  ⊢ Lpot 3 x = Lt * Lpot 2 x + (-Lm0 + -(Lt * Lpot 2 x) + Lpot 3 x) + Lm0 -/ ring
  have w0 := Lvo_w 0; have w1 := Lvo_w 1
  --> w0 : Weight (Lvo 0);  w1 : Weight (Lvo 1)
  rw [ev_add T (by fun_prop) (by fun_prop),ev_add T w0 w1,ev_c] at e
  --> e : ev (Lvo 2) f = ev (Lvo 0) f + ev (Lvo 1) f + Lm0 * ∫ (x : Space), f x ^ 2
  have s := add_le_add (add_le_add a b) c
  simp only [←sum_add_distrib] at s
  rw [sum_eq_zero fun i hi=>by
    --> i : ℕ;  hi : i ∈ range Ln0
    --> ⊢ (if i < Ln0 then -1 else 1) * ip (Lww 0 i) f ^ 2 + (if i < 0 then -1 else 1) * ip (Lww 1 i) f ^ 2 + ((if i < Ln0 then ↑(if i < Lk then 0 else 1) else -1) * ip (Lww (i / Ln0) (i % Ln0)) f ^ 2 + (if Ln0 + i < Ln0 then ↑(if Ln0 + i < Lk then 0 else 1) else -1) * ip (Lww ((Ln0 + i) / Ln0) ((Ln0 + i) % Ln0)) f ^ 2) = 0
    rw [mem_range] at hi
    --> hi : i < Ln0
    by_cases k:i<Lk <;> simp [hi,Nat.div_eq_of_lt hi,Nat.mod_eq_of_lt hi,Nat.add_div_left i (show 0<Ln0 by omega),k,h i] <;> ring] at s
  --> s : 0 ≤ Lop 0 1 * ((∫ (x : Space), gradSq f x) / 2) + ev (Lvo 0) f + (Lop 1 1 * ((∫ (x : Space), gradSq f x) / 2) + ev (Lvo 1) f) + Lm0 * ∫ (x : Space), f x ^ 2
  rw [qf_self _ _ T]; simp [Lop] at s ⊢; /-> s : 0 ≤ Lt * ((∫ (x : Space), gradSq f x) / 2) + ev (Lvo 0) f + ((1 - Lt) * ((∫ (x : Space), gradSq f x) / 2) + ev (Lvo 1) f) + Lm0 * ∫ (x : Space), f x ^ 2  ⊢ 0 ≤ (∫ (x : Space), gradSq f x) / 2 + ev (Lvo 2) f -/ linarith
lemma Lone {f} (hf:Test f) : 0.999968*(Lc*(∫ x,f x^2)+quad LM LA fun i=>ip (Luu 3 i 0) f)≤form₁ (fun x=>vnuc x+Lvf x) f f := by
  have T : Trial f := by fun_prop
  have a := Lleh H (H.2.1).2.2.2.2.2.1 (Lix2 H) (H.2.2.2.2.2.2.2.2.1) T
  --> a : ∑ i ∈ range LM, (if i < Lk then -1 else 1) * ip (Lww 2 i) f ^ 2 ≤ Lop 2 1 * ((∫ (x : Space), gradSq f x) / 2) + ev (Lvo 2) f
  have c := (H.2.2.2.2.2.2.2.2.2.2.1)
  --> c : psd (2 * LM) fun a b => (Ledge - Lc) * (2 * LX2 a b - ∑ i ∈ range (2 * LM), LX2 a i * LGX2 i b) - ((if a = b then if a < LM then -if a < Lk then -1 else 1 else 0 else 0) + if a < LM ∨ b < LM then 0 else LA (a - LM) (b - LM))
  simp only [LGX2,LG2,LG_eq] at c
  --> c : psd (2 * LM) fun a b => (Ledge - Lc) * (2 * LX2 a b - ∑ x ∈ range (2 * LM), LX2 a x * ∑ x_1 ∈ range (2 * LM), ip (Lww (2 + x / LM) (x % LM)) (Lww (2 + x_1 / LM) (x_1 % LM)) * LX2 b x_1) - …
  replace c := gramc (fun i=>Lww_T (2+i/LM) (i%LM)) (H.2.1).2.2.2.1 c T
  --> c : (quad (2 * LM) (fun a b => … + …) fun i => ip (Lww (2 + i / LM) (i % LM)) f) ≤ (Ledge - Lc) * ∫ (x : Space), f x ^ 2
  have w3 : ∀i,Lww 3 i=Luu 3 i 0 := fun i=>by ext; /-> i : ℕ;  x✝ : Space  ⊢ Lww 3 i x✝ = Luu 3 i 0 x✝ -/ simp [Lww,lc,Lop]
  have c' : -(∑ i∈range LM,(if i<Lk then -1 else 1)*ip (Lww 2 i) f^2)+quad LM LA (fun i=>ip (Luu 3 i 0) f)≤(Ledge-Lc)*∫ x,f x^2 := by
    refine le_trans (le_of_eq ?_) c
    --> ⊢ … = quad (2 * LM) (fun a b => (if a = b then if a < LM then -if a < Lk then -1 else 1 else 0 else 0) + if a < LM ∨ b < LM then 0 else LA (a - LM) (b - LM)) fun i => ip (Lww (2 + i / LM) (i % LM)) f
    rw [quad_add,quad_diagonal,two_mul]; congr 1
    --> ⊢ … = ∑ i ∈ range (LM + LM), (if i < LM then -if i < Lk then -1 else 1 else 0) * ip (Lww (2 + i / LM) (i % LM)) f ^ 2
    · rw [sum_range_add,←sum_add_distrib,←sum_neg_distrib]; sc i hi
      --> i : ℕ;  hh✝ : i ∈ range LM;  hi : i < LM
      --> ⊢ -((if i < Lk then -1 else 1) * ip (Lww 2 i) f ^ 2) = … + (if LM + i < LM then -if LM + i < Lk then -1 else 1 else 0) * ip (Lww (2 + (LM + i) / LM) ((LM + i) % LM)) f ^ 2
      simp [hi,Nat.div_eq_of_lt hi,Nat.mod_eq_of_lt hi]
    --> ⊢ (quad LM LA fun i => ip (Luu 3 i 0) f) = quad (LM + LM) (fun a b => …) …
    · simp only [quad,sum_range_add,←sum_add_distrib]; sc i hi; sc j hj
      --> i : ℕ;  hh✝¹ : i ∈ range LM;  hi : i < LM;  j : ℕ;  hh✝ : j ∈ range LM;  hj : j < LM  ⊢ (long)
      simp [hi,hj,Nat.div_eq_of_lt,Nat.mod_eq_of_lt,Nat.add_div_left _ (show 0<LM by omega),w3]
  have wf := Lvf_t.weight; have w2 := Lvo_w 2
  --> wf : Weight Lvf;  w2 : Weight (Lvo 2)
  have := ev_le (v:=fun x=>0.999968*(Lvo 2 x+Ledge)) (w:=fun x=>(vnuc x+Lvf x)+0.000002*(1/‖x-cen 0‖^2+1/‖x-cen 1.4‖^2)) (by fun_prop) (by fun_prop) T fun x a b _=>by
    --> x : Space;  a : 0 < ‖x - cen 0‖;  b : 0 < ‖x - cen 1.4‖;  x✝ : 0 < ‖x - cen 0.127‖
    --> ⊢ 0.999968 * (Lvo 2 x + Ledge) ≤ vnuc x + Lvf x + 2e-6 * (1 / ‖x - cen 0‖ ^ 2 + 1 / ‖x - cen 1.4‖ ^ 2)
    have h0 := Lrad H 0 (by omega) a
    --> h0 : Lrb 0 ≤ ∑ g ∈ range 5, Lrm 0 g * LV g ‖x - cen 0‖ + (Lry 0 / ‖x - cen 0‖ ^ 2 + Lrz 0 / ‖x - cen 0‖)
    have h1 := Lrad H 1 (by omega) b
    --> h1 : Lrb 1 ≤ ∑ g ∈ range 5, Lrm 1 g * LV g ‖x - cen 1.4‖ + (Lry 1 / ‖x - cen 1.4‖ ^ 2 + Lrz 1 / ‖x - cen 1.4‖)
    simp [Numerics.Lrm,Lry,Lrz,(H.2.2.2.2.2.1).1,(H.2.2.2.2.2.1).2.1,div_eq_mul_inv] at h0 h1
    --> h0 : 0.999968 * LV 0 ‖x - cen 0‖ + 10 * ‖x - cen 0‖⁻¹ ≤ 2e-6 * (‖x - cen 0‖ ^ 2)⁻¹
    --> h1 : 0.999968 * LV 1 ‖x - cen 1.4‖ + ‖x - cen 1.4‖⁻¹ ≤ 2e-6 * (‖x - cen 1.4‖ ^ 2)⁻¹
    simp [Lvo,Lop,Lpot_eq,Lmix,zseg,LV4 H,sum_range_succ,vnuc,Lvf]; /-> ⊢ 0.999968 * (LV 0 ‖x - cen 0‖ + LV 1 ‖x - cen 1.4‖ + LV 2 ‖x - cen 0.127‖) ≤ -(10 * ‖x - cen 0‖⁻¹) + -‖x - cen 1.4‖⁻¹ + 0.999968 * LV 2 ‖x - cen 0.127‖ + 2e-6 * ((‖x - cen 0‖ ^ 2)⁻¹ + (‖x - cen 1.4‖ ^ 2)⁻¹) -/ linarith
  --> this : ev (fun x => 0.999968 * (Lvo 2 x + Ledge)) f ≤ ev (fun x => vnuc x + Lvf x + 2e-6 * (1 / ‖x - cen 0‖ ^ 2 + 1 / ‖x - cen 1.4‖ ^ 2)) f
  rw [ev_mul,ev_add T w2 (by fun_prop),ev_c,ev_add T (by fun_prop) (by fun_prop),ev_mul,ev_add (v:=fun x=>1/‖x-cen 0‖^2) T (by fun_prop) (by fun_prop)] at this
  --> this : 0.999968 * (ev (Lvo 2) f + Ledge * ∫ (x : Space), f x ^ 2) ≤ ev (fun x => vnuc x + Lvf x) f + 2e-6 * (ev (fun x => 1 / ‖x - cen 0‖ ^ 2) f + ev (fun x => 1 / ‖x - cen 1.4‖ ^ 2) f)
  rw [form₁_self (by fun_prop) T]
  --> ⊢ … ≤ (∫ (x : Space), gradSq f x) / 2 + ∫ (x : Space), (vnuc x + Lvf x) * f x ^ 2
  rw [show Lop 2 1=1 by simp [Lop]] at a
  --> a : … ≤ 1 * ((∫ (x : Space), gradSq f x) / 2) + ev (Lvo 2) f
  unfold ev at this a
  --> a : … ≤ … + ∫ (x : Space), Lvo 2 x * f x ^ 2
  --> this : 0.999968 * ((∫ (x : Space), Lvo 2 x * f x ^ 2) + Ledge * ∫ (x : Space), f x ^ 2) ≤ (∫ (x : Space), (fun x => vnuc x + Lvf x) x * f x ^ 2) + 2e-6 * ((∫ (x : Space), (fun x => 1 / ‖x - cen 0‖ ^ 2) x * f x ^ 2) + ∫ (x : Space), (fun x => 1 / ‖x - cen 1.4‖ ^ 2) x * f x ^ 2)
  linarith [hardy hf (cen 0),hardy hf (cen 1.4)]
end
end

-- Module LEri
def LEri.Facts : Prop :=
  (∀ «a» : ℕ, «a» < Numerics.«Lno» → (∀ «b» : ℕ, «b» < Numerics.«Lno» → (((Numerics.«Lri» «a» «b») < Numerics.«Ln2») ∧ ((((Numerics.«Lra» (Numerics.«Lri» «a» «b»)) = «a») ∧ ((Numerics.«Lrr» (Numerics.«Lri» «a» «b»)) = «b»)) ∨ (((Numerics.«Lra» (Numerics.«Lri» «a» «b»)) = «b») ∧ ((Numerics.«Lrr» (Numerics.«Lri» «a» «b»)) = «a»)))))) ∧
  True
section
open QM Finset Numerics Real
noncomputable section
def Lorb (a:ℕ) : Fn := fun x=>∑ m∈range 20,∑ e∈range 17,LP a m e*prim (zml m) (zex e) 0 x
@[fun_prop] lemma Lorb_T (a) : Trial (Lorb a) := by
  have := lc_T (n:=20) (c:=fun _=>1) fun m=>lc_T (n:=17) (c:=LP a m) fun e=>prim_T (zml m) 0 (zexp e)
  --> this : Trial (lc 20 (fun x => 1) fun m => lc 17 (LP a m) fun e => prim (zml m) (zex e) 0)
  unfold lc at this; simp only [one_mul] at this; /-> this : Trial fun x => ∑ x_1 ∈ range 20, ∑ x_2 ∈ range 17, LP a x_1 x_2 * prim (zml x_1) (zex x_2) 0 x -/ exact this
lemma LPs_eq (a b m n q w) : LPs a b m n q w=∑ v∈range w,if Lnz a m v*Lqz b n q v=0 then 0 else LP a m v*LqP b n q v := by
  induction w with
  --> ⊢ LPs a b m n q 0 = ∑ v ∈ range 0, if Lnz a m v * Lqz b n q v = 0 then 0 else LP a m v * LqP b n q v
  | zero => rw [LPs]; /-> ⊢ (if 0 = 0 then 0 else if Lnz a m (0 - 1) * Lqz b n q (0 - 1) = 0 then LPs a b m n q (0 - 1) else LPs a b m n q (0 - 1) + LP a m (0 - 1) * LqP b n q (0 - 1)) = … -/ simp
  --> ih : LPs a b m n q w = ∑ v ∈ range w, if Lnz a m v * Lqz b n q v = 0 then 0 else LP a m v * LqP b n q v
  --> ⊢ LPs a b m n q (w + 1) = ∑ v ∈ range (w + 1), if Lnz a m v * Lqz b n q v = 0 then 0 else LP a m v * LqP b n q v
  | succ w ih => rw [LPs,sum_range_succ,←ih]; simp only [Nat.add_sub_cancel,Nat.add_one_ne_zero,if_false,dite_false]; /-> ⊢ (if Lnz a m w * Lqz b n q w = 0 then LPs a b m n q w else LPs a b m n q w + LP a m w * LqP b n q w) = LPs a b m n q w + if Lnz a m w * Lqz b n q w = 0 then 0 else LP a m w * LqP b n q w -/ split_ifs <;> simp
lemma LJs_eq (s u i j k q w) : LJs s u i j k q w=∑ v∈range w,if LDq s u v=0 then 0 else LD s u v*zJ 1 i j k q v := by
  induction w with
  --> ⊢ LJs s u i j k q 0 = ∑ v ∈ range 0, if LDq s u v = 0 then 0 else LD s u v * zJ 1 i j k q v
  | zero => rw [LJs]; /-> ⊢ (if 0 = 0 then 0 else if LDq s u (0 - 1) = 0 then LJs s u i j k q (0 - 1) else LJs s u i j k q (0 - 1) + LD s u (0 - 1) * zJ 1 i j k q (0 - 1)) = … -/ simp
  --> ih : LJs s u i j k q w = ∑ v ∈ range w, if LDq s u v = 0 then 0 else LD s u v * zJ 1 i j k q v
  --> ⊢ LJs s u i j k q (w + 1) = ∑ v ∈ range (w + 1), if LDq s u v = 0 then 0 else LD s u v * zJ 1 i j k q v
  | succ w ih => rw [LJs,sum_range_succ,←ih]; simp only [Nat.add_sub_cancel,Nat.add_one_ne_zero,if_false,dite_false]; /-> ⊢ (if LDq s u w = 0 then LJs s u i j k q w else LJs s u i j k q w + LD s u w * zJ 1 i j k q w) = LJs s u i j k q w + if LDq s u w = 0 then 0 else LD s u w * zJ 1 i j k q w -/ split_ifs <;> simp
lemma LEs_eq (r s t w) : LEs r s t w=∑ v∈range w,if LDq r t v=0 then 0 else LD r t v*LJU s t v := by
  induction w with
  --> ⊢ LEs r s t 0 = ∑ v ∈ range 0, if LDq r t v = 0 then 0 else LD r t v * LJU s t v
  | zero => rw [LEs]; /-> ⊢ (if 0 = 0 then 0 else if LDq r t (0 - 1) = 0 then LEs r s t (0 - 1) else LEs r s t (0 - 1) + LD r t (0 - 1) * LJU s t (0 - 1)) = … -/ simp
  --> ih : LEs r s t w = ∑ v ∈ range w, if LDq r t v = 0 then 0 else LD r t v * LJU s t v
  --> ⊢ LEs r s t (w + 1) = ∑ v ∈ range (w + 1), if LDq r t v = 0 then 0 else LD r t v * LJU s t v
  | succ w ih => rw [LEs,sum_range_succ,←ih]; simp only [Nat.add_sub_cancel,Nat.add_one_ne_zero,if_false,dite_false]; /-> ⊢ (if LDq r t w = 0 then LEs r s t w else LEs r s t w + LD r t w * LJU s t w) = LEs r s t w + if LDq r t w = 0 then 0 else LD r t w * LJU s t w -/ split_ifs <;> simp
lemma LDg (r t q) (x:ℝ) : (if LDq r t q=0 then 0 else LD r t q*x)=LD r t q*x := ite_eq_right_iff.2 fun h=>by simp [LD,h]
lemma LJU_eq (s t q) : LJU s t q=LJD s t q := by unfold LJU LJT; /-> ⊢ (if Lneed t q * LJz s t = 0 then LJD s t q else if Lneed t q * LJz s t = 0 then 0 else LJD s t q) = LJD s t q -/ split_ifs <;> rfl
lemma LPs2 (a b m n q) : LPs a b m n q 17=LPP a b m n q := by
  rw [LPs_eq,LPP]; sc e he
  --> e : ℕ;  hh✝ : e ∈ range 17;  he : e < 17
  --> ⊢ (if Lnz a m e * Lqz b n q e = 0 then 0 else LP a m e * LqP b n q e) = ∑ f ∈ range 17, if zqi e f = q then LP a m e * LP b n f else 0
  refine (ite_eq_right_iff.2 fun h=>?_).trans (by simp only [LqP,mul_sum,mul_ite,mul_zero])
  --> h : Lnz a m e * Lqz b n q e = 0  ⊢ 0 = LP a m e * LqP b n q e
  refine (mul_eq_zero.2 ((mul_eq_zero.1 h).imp (by simp [Lnz]) fun h=>sum_eq_zero fun f hf=>?_)).symm
  --> h : Lqz b n q e = 0;  f : ℕ;  hf : f ∈ range 17  ⊢ (if zqi e f = q then LP b n f else 0) = 0
  simpa [Lnz] using sum_eq_zero_iff.1 h f hf
lemma LD_old (r t q) : LD r t q=if LDz r t=0 then 0 else ∑ m∈range 20,∑ n∈range 20,if LDy r t m n=0 then 0 else LPP (Lra r) (Lrr r) m n q*zhc m n t q := by
  by_cases z:LDz r t=0
  --> z : LDz r t = 0
  · simp [LD,LDq,z]
  --> z : ¬LDz r t = 0
  simp only [LD,LDq,z,if_false,←LPs2]
  --> ⊢ (if (∑ m ∈ range 20, ∑ n ∈ range 20, if LDy r t m n = 0 then 0 else ∑ e ∈ range 17, Lnz (Lra r) m e * Lqz (Lrr r) n q e) = 0 then 0 else ∑ m ∈ range 20, ∑ n ∈ range 20, if LDy r t m n = 0 then 0 else LPs (Lra r) (Lrr r) m n q 17 * zhc m n t q) = ∑ m ∈ range 20, ∑ n ∈ range 20, if LDy r t m n = 0 then 0 else LPs (Lra r) (Lrr r) m n q 17 * zhc m n t q
  refine ite_eq_right_iff.2 fun h=>(sum_eq_zero fun m hm=>sum_eq_zero fun n hn=>ite_eq_left_iff.2 fun k=>mul_eq_zero_of_left ?_ _).symm
  --> h : (∑ m ∈ range 20, ∑ n ∈ range 20, if LDy r t m n = 0 then 0 else ∑ e ∈ range 17, Lnz (Lra r) m e * Lqz (Lrr r) n q e) = 0
  --> m : ℕ;  hm : m ∈ range 20;  n : ℕ;  hn : n ∈ range 20;  k : ¬LDy r t m n = 0
  --> ⊢ LPs (Lra r) (Lrr r) m n q 17 = 0
  have := sum_eq_zero_iff.1 (sum_eq_zero_iff.1 h m hm) n hn
  --> this : (if LDy r t m n = 0 then 0 else ∑ e ∈ range 17, Lnz (Lra r) m e * Lqz (Lrr r) n q e) = 0
  rw [if_neg k] at this; rw [LPs_eq]
  --> this : ∑ e ∈ range 17, Lnz (Lra r) m e * Lqz (Lrr r) n q e = 0
  --> ⊢ (∑ v ∈ range 17, if Lnz (Lra r) m v * Lqz (Lrr r) n q v = 0 then 0 else LP (Lra r) m v * LqP (Lrr r) n q v) = 0
  exact sum_eq_zero fun e he=>if_pos (sum_eq_zero_iff.1 this e he)
lemma LD_eq (r t q) : LD r t q=∑ m∈range 20,∑ n∈range 20,LPP (Lra r) (Lrr r) m n q*zhc m n t q := by
  have p : ∀a m,LPz a m=0→∀e∈range 17,LP a m e=0 := fun a m h e he=>by simpa using sum_eq_zero_iff.1 h e he
  have a : ∀m n,LDy r t m n=0→LPP (Lra r) (Lrr r) m n q*zhc m n t q=0 := by
    intro m n h; simp only [LDy,mul_eq_zero] at h ⊢
    --> m n : ℕ;  h : (LPz (Lra r) m = 0 ∨ LPz (Lrr r) n = 0) ∨ zhz m n t = 0
    --> ⊢ LPP (Lra r) (Lrr r) m n q = 0 ∨ zhc m n t q = 0
    refine h.imp (fun h=>sum_eq_zero fun e he=>sum_eq_zero fun f hf=>?_) (zhz_eq · q)
    --> h : LPz (Lra r) m = 0 ∨ LPz (Lrr r) n = 0;  e : ℕ;  he : e ∈ range 17;  f : ℕ;  hf : f ∈ range 17
    --> ⊢ (if zqi e f = q then LP (Lra r) m e * LP (Lrr r) n f else 0) = 0
    rcases h with h|h <;> simp [p _ _ h e he,p _ _ h f hf]
  rw [LD_old]; split_ifs with h
  --> h : LDz r t = 0  ⊢ 0 = ∑ m ∈ range 20, ∑ n ∈ range 20, LPP (Lra r) (Lrr r) m n q * zhc m n t q
  · exact (sum_eq_zero fun m hm=>sum_eq_zero fun n hn=>a m n (sum_eq_zero_iff.1 (sum_eq_zero_iff.1 h m hm) n hn)).symm
  --> h : ¬LDz r t = 0
  --> ⊢ (∑ m ∈ range 20, ∑ n ∈ range 20, if LDy r t m n = 0 then 0 else …) = ∑ m ∈ range 20, ∑ n ∈ range 20, LPP (Lra r) (Lrr r) m n q * zhc m n t q
  sc m hm; sc n hn; /-> m : ℕ;  hh✝¹ : m ∈ range 20;  hm : m < 20;  n : ℕ;  hh✝ : n ∈ range 20;  hn : n < 20  ⊢ (if LDy r t m n = 0 then 0 else …) = … -/ exact ite_eq_right_iff.2 fun h=>(a m n h).symm
lemma Ldens (G:Her.Facts) (H:LEri.Facts) {a b} (ha:a<Lno) (hb:b<Lno) (x) : Lorb a x*Lorb b x=∑ i∈range 84×ˢrange 153,LD (Lri a b) i.1 i.2*hg i.1 i.2 x := by
  trans Lorb (Lra (Lri a b)) x*Lorb (Lrr (Lri a b)) x
  --> ⊢ Lorb a x * Lorb b x = Lorb (Lra (Lri a b)) x * Lorb (Lrr (Lri a b)) x
  · rcases ((H.1) a ha b hb).2 with h|h <;> rw [h.1,h.2]; /-> h : Lra (Lri a b) = b ∧ Lrr (Lri a b) = a  ⊢ Lorb a x * Lorb b x = Lorb b x * Lorb a x -/ ring
  --> ⊢ Lorb (Lra (Lri a b)) x * Lorb (Lrr (Lri a b)) x = …
  generalize Lri a b=r
  --> r : ℕ  ⊢ Lorb (Lra r) x * Lorb (Lrr r) x = ∑ i ∈ range 84 ×ˢ range 153, LD r i.1 i.2 * hg i.1 i.2 x
  unfold Lorb; rw [sum_mul_sum]; symm
  --> ⊢ … = ∑ i ∈ range 20, ∑ j ∈ range 20, (∑ e ∈ range 17, LP (Lra r) i e * prim (zml i) (zex e) 0 x) * ∑ e ∈ range 17, LP (Lrr r) j e * prim (zml j) (zex e) 0 x
  conv_lhs => simp only [LD_eq,sum_mul]
  --> ⊢ ∑ x_1 ∈ range 84 ×ˢ range 153, ∑ x_2 ∈ range 20, ∑ i ∈ range 20, LPP (Lra r) (Lrr r) x_2 i x_1.2 * zhc x_2 i x_1.1 x_1.2 * hg x_1.1 x_1.2 x = …
  rw [sum_comm]; sc m hm; rw [sum_comm]; sc n hn
  --> m : ℕ;  hh✝¹ : m ∈ range 20;  hm : m < 20;  n : ℕ;  hh✝ : n ∈ range 20;  hn : n < 20
  --> ⊢ ∑ x_1 ∈ range 84 ×ˢ range 153, LPP (Lra r) (Lrr r) m n x_1.2 * zhc m n x_1.1 x_1.2 * hg x_1.1 x_1.2 x = (∑ e ∈ range 17, LP (Lra r) m e * prim (zml m) (zex e) 0 x) * ∑ e ∈ range 17, LP (Lrr r) n e * prim (zml n) (zex e) 0 x
  rw [sum_product_right,sum_mul_sum]
  --> ⊢ ∑ y ∈ range 153, ∑ x_1 ∈ range 84, LPP (Lra r) (Lrr r) m n (x_1, y).2 * zhc m n (x_1, y).1 (x_1, y).2 * hg (x_1, y).1 (x_1, y).2 x = ∑ i ∈ range 17, ∑ j ∈ range 17, LP (Lra r) m i * prim (zml m) (zex i) 0 x * (LP (Lrr r) n j * prim (zml n) (zex j) 0 x)
  conv_lhs => simp only [mul_assoc,←mul_sum,zhc_eq G hm hn]; simp only [LPP,sum_mul]
  --> ⊢ ∑ x_1 ∈ range 153, ∑ x_2 ∈ range 17, ∑ i ∈ range 17, (if zqi x_2 i = x_1 then LP (Lra r) m x_2 * LP (Lrr r) n i else 0) * prim (zl m n) (zq x_1) 0 x = …
  rw [sum_comm]; sc e he; rw [sum_comm]; sc f hf
  --> e : ℕ;  hh✝¹ : e ∈ range 17;  he : e < 17;  f : ℕ;  hh✝ : f ∈ range 17;  hf : f < 17
  --> ⊢ ∑ x_1 ∈ range 153, (if zqi e f = x_1 then LP (Lra r) m e * LP (Lrr r) n f else 0) * prim (zl m n) (zq x_1) 0 x = LP (Lra r) m e * prim (zml m) (zex e) 0 x * (LP (Lrr r) n f * prim (zml n) (zex f) 0 x)
  obtain ⟨u,v⟩ := G.1 e he f hf
  --> u : zqi e f < 153;  v : zqa (zqi e f) = e ∧ zqb (zqi e f) = f ∨ zqa (zqi e f) = f ∧ zqb (zqi e f) = e
  have : zq (zqi e f)=zex e+zex f := by rcases v with h|h <;> rw [zq,h.1,h.2]; ring
  have k : mon (zl m n) x=mon (zml m) x*mon (zml n) x := (mon_mul _ _ _).symm
  simp only [ite_mul,zero_mul,sum_ite_eq,mem_range,u,if_true,this,prim,k,gau,neg_add,add_mul,exp_add]; /-> ⊢ LP (Lra r) m e * LP (Lrr r) n f * (mon (zml m) x * mon (zml n) x * (rexp (-zex e * ‖x - cen 0‖ ^ 2) * rexp (-zex f * ‖x - cen 0‖ ^ 2))) = LP (Lra r) m e * (mon (zml m) x * rexp (-zex e * ‖x - cen 0‖ ^ 2)) * (LP (Lrr r) n f * (mon (zml n) x * rexp (-zex f * ‖x - cen 0‖ ^ 2))) -/ ring
lemma Leri (G:Her.Facts) (H:LEri.Facts) {a b c d} (ha:a<Lno) (hb:b<Lno) (hc:c<Lno) (hd:d<Lno) : two 1 (fun x=>Lorb a x*Lorb b x) (fun x=>Lorb c x*Lorb d x)=LER (Lri a b) (Lri c d) := by
  simp only [two,Ldens G H ha hb,Ldens G H hc hd]
  --> ⊢ ∫ (x : Space) (y : Space), ((∑ i ∈ range 84 ×ˢ range 153, LD (Lri a b) i.1 i.2 * hg i.1 i.2 x) * ∑ i ∈ range 84 ×ˢ range 153, LD (Lri c d) i.1 i.2 * hg i.1 i.2 y) * ker 1 (x - y) = LER (Lri a b) (Lri c d)
  generalize Lri a b=r; generalize Lri c d=s
  --> r s : ℕ
  --> ⊢ ∫ (x : Space) (y : Space), ((∑ i ∈ range 84 ×ˢ range 153, LD r i.1 i.2 * hg i.1 i.2 x) * ∑ i ∈ range 84 ×ˢ range 153, LD s i.1 i.2 * hg i.1 i.2 y) * ker 1 (x - y) = LER r s
  rw [interaction_sum_sum (ρ:=fun i:ℕ×ℕ=>hg i.1 i.2) (σ:=fun i:ℕ×ℕ=>hg i.1 i.2) (ker_w _) _ _ _ _ (by intros; fun_prop) (by intros; fun_prop),sum_product,LER]
  --> ⊢ ∑ x ∈ range 84, ∑ y ∈ range 153, LD r (x, y).1 (x, y).2 * ∑ j ∈ range 84 ×ˢ range 153, LD s j.1 j.2 * ∫ (x_1 : Space) (y_1 : Space), hg (x, y).1 (x, y).2 x_1 * hg j.1 j.2 y_1 * ker 1 (x_1 - y_1) = ∑ t ∈ range 84, if LDz r t * LJz s t = 0 then 0 else LEs r s t 153
  sc t ht
  --> t : ℕ;  hh✝ : t ∈ range 84;  ht : t < 84
  --> ⊢ ∑ y ∈ range 153, LD r (t, y).1 (t, y).2 * ∑ j ∈ range 84 ×ˢ range 153, LD s j.1 j.2 * ∫ (x : Space) (y_1 : Space), hg (t, y).1 (t, y).2 x * hg j.1 j.2 y_1 * ker 1 (x - y_1) = …
  simp only [LEs_eq,LDg,LJU_eq]
  --> ⊢ ∑ x ∈ range 153, LD r t x * ∑ x_1 ∈ range 84 ×ˢ range 153, LD s x_1.1 x_1.2 * ∫ (x_2 : Space) (y : Space), hg t x x_2 * hg x_1.1 x_1.2 y * ker 1 (x_2 - y) = if LDz r t * LJz s t = 0 then 0 else ∑ x ∈ range 153, LD r t x * LJD s t x
  trans ∑ q∈range 153,LD r t q*LJD s t q
  --> ⊢ … = ∑ q ∈ range 153, LD r t q * LJD s t q
  · sc q hq; rw [sum_product,LJD]; refine congrArg _ ?_; sc u hu
    --> q : ℕ;  hh✝¹ : q ∈ range 153;  hq : q < 153;  u : ℕ;  hh✝ : u ∈ range 84;  hu : u < 84
    --> ⊢ ∑ y ∈ range 153, LD s (u, y).1 (u, y).2 * ∫ (x : Space) (y_1 : Space), hg t q x * hg (u, y).1 (u, y).2 y_1 * ker 1 (x - y_1) = if LDz s u * zp t u = 0 then 0 else zsg u * LJ1 s u (zs t u 0) (zs t u 1) (zs t u 2) q
    have := fun r=>hg_two G 1 q r ht hu
    --> this : ∀ (r : ℕ), two 1 (hg t q) (hg u r) = if zp t u = 0 then 0 else zsg u * zJ 1 (zs t u 0) (zs t u 1) (zs t u 2) q r
    unfold two at this; simp only [this,mul_eq_zero]
    --> this : ∀ (r : ℕ), ∫ (x : Space) (y : Space), hg t q x * hg u r y * ker 1 (x - y) = …
    --> ⊢ (∑ x ∈ range 153, LD s u x * if zp t u = 0 then 0 else zsg u * zJ 1 (zs t u 0) (zs t u 1) (zs t u 2) q x) = if LDz s u = 0 ∨ zp t u = 0 then 0 else …
    by_cases h:zp t u=0
    --> h : zp t u = 0
    · simp [h]
    --> h : ¬zp t u = 0
    by_cases k:LDz s u=0
    --> k : LDz s u = 0
    · simp [LD_old,k]
    --> k : ¬LDz s u = 0
    simp only [h,k,or_self,if_false,LJ1,LJs_eq,LDg,mul_sum]; sc i hi; /-> i : ℕ;  hh✝ : i ∈ range 153;  hi : i < 153  ⊢ LD s u i * (zsg u * zJ 1 (zs t u 0) (zs t u 1) (zs t u 2) q i) = zsg u * (LD s u i * zJ 1 (zs t u 0) (zs t u 1) (zs t u 2) q i) -/ ring
  --> ⊢ ∑ q ∈ range 153, LD r t q * LJD s t q = …
  refine (ite_eq_right_iff.2 fun h=>?_).symm
  --> h : LDz r t * LJz s t = 0  ⊢ 0 = ∑ q ∈ range 153, LD r t q * LJD s t q
  rcases mul_eq_zero.1 h with h|h
  --> h : LDz r t = 0
  · simp [LD_old,h]
  --> h : LJz s t = 0
  have : ∀q,LJD s t q=0 := fun q=>sum_eq_zero fun u hu=>if_pos (sum_eq_zero_iff.1 h u hu)
  simp [this]
end
end

-- Module LSdp
def LSdp.Facts : Prop :=
  (Numerics.«Lno» = Numerics.«LM») ∧
  (∀ «i» : ℕ, «i» < Numerics.«Lnp» → (((Numerics.«Llm» «i») < (20 : ℕ)) ∧ ((Numerics.«Lle» «i») < (17 : ℕ)))) ∧
  (∀ «a» : ℕ, «a» < Numerics.«LM» → (∀ «i» : ℕ, «i» < Numerics.«Lnp» → (((Numerics.«Lu» (3 : ℕ) «a» «i») = (0 : ℝ)) ∨ … (the rest restates the numerics in Lean)
section
open QM Finset Numerics Real
lemma Llink (O:LOne.Facts) (H:LSdp.Facts) {a} (ha:a<LM) : Luu 3 a 0=Lorb a := by
  have cm (n) (f:ℕ→ℕ→ℝ) : ∑a∈range n,∑b∈range Lnp,f a b=∑b∈range Lnp,∑a∈range n,f a b := sum_comm
  ext x; unfold Lorb
  --> x : Space  ⊢ Luu 3 a 0 x = ∑ m ∈ range 20, ∑ e ∈ range 17, LP a m e * prim (zml m) (zex e) 0 x
  refine Eq.trans ?_ (sum_congr rfl fun m hm=>sum_congr rfl fun e he=>congrArg (fun z:ℝ=>z*_) ((H.2.2.2.1) a ha m (mem_range.1 hm) e (mem_range.1 he)).symm)
  --> ⊢ Luu 3 a 0 x = ∑ m ∈ range 20, ∑ e ∈ range 17, (∑ i ∈ range Lnp, if Llm i = m then if Lle i = e then Lu 3 a i else 0 else 0) * prim (zml m) (zex e) 0 x
  simp only [sum_mul]; rw [sum_congr rfl fun _ _=>cm 17 _,cm 20]; rw [Luu0 O,lc]; sc i hi
  --> i : ℕ;  hh✝ : i ∈ range Lnp;  hi : i < Lnp
  --> ⊢ Lu 3 a i * Lpr (Lpl i) (Lpe i) x = ∑ a_1 ∈ range 20, ∑ a_2 ∈ range 17, (if Llm i = a_1 then if Lle i = a_2 then Lu 3 a i else 0 else 0) * prim (zml a_1) (zex a_2) 0 x
  rcases (H.2.2.1) a ha i hi with h|⟨h,k,l⟩
  --> h : Lu 3 a i = 0
  · simp [h]
  --> h : Let (Lpe i) = 0;  k : Lex0 (Lpe i) = zex0 (Lle i);  l : ∀ k < 3, Lpl i k = zml (Llm i) k
  simp [(H.2.1) i hi,ite_mul]; left
  --> ⊢ Lpr (Lpl i) (Lpe i) x = prim (zml (Llm i)) (zex (Lle i)) 0 x
  simp [Lpr,prim,mon,Lexx,zex,h,k,zseg,fun k:Fin 3=>l k k.2]
lemma Lsdp (G:Her.Facts) (O:LOne.Facts) (E:LEri.Facts) (H:LSdp.Facts) {up} {ψ:Config 5→ℝ} (hup:up≤5) (hP:Pauli up ψ) (hψ:Test ψ) (h1:∫ x,ψ x^2=1) : LlowE≤EE (fun x=>vnuc x+Lvf x) ψ := by
  have B : Baz (LM*LM) LR2 LW2 := baz2 (cl:=Lcl) (ps:=Lps) (nc:=Lnc) (en:=Len) (by simp only [mem_range]; exact (H.2.2.2.2.2.1)) (by simp only [mem_range]; exact (H.2.2.2.2.2.2.1)) (by simp only [mem_range]; exact (H.2.2.2.2.2.2.2.1)) fun c hc=>baz1 (e:=0.000000000001) (by norm_num) (psd_eq ((H.2.2.2.2.2.2.2.2.1) c (mem_range.1 hc)) fun i hi j hj=>by
    --> c : ℕ;  hc : c ∈ range 4;  i : ℕ;  hi : i < Lnc c;  j : ℕ;  hj : j < Lnc c
    --> ⊢ (LRt j c i - LRW i c j - if i = j then 1e-12 else 0) = LR2 (Len c i) (Len c j) - ∑ k ∈ range (Lnc c), LR2 (Len c k) (Len c i) * ∑ l ∈ range (Lnc c), LW2 (Len c k) (Len c l) * LR2 (Len c l) (Len c j) - if i = j then 1e-12 else 0
    simp only [LRW,hi,hj,and_self,if_true]; congr 2; sc k hk
    --> k : ℕ;  hh✝ : k ∈ range (Lnc c);  hk : k < Lnc c  ⊢ LRt i c k * LWR j c k = …
    simp only [LWR,hk,hj,and_self,if_true,LRt,LRb,LWt])
  obtain ⟨m,h⟩ := enlow (n:=LM) (A:=fun a b=>0.999968*LA a b) (c:=0.999968*Lc) (v:=fun x=>vnuc x+Lvf x) (f:=fun a=>Luu 3 a 0) hup hP hψ h1 (by unfold vnuc; fun_prop) (fun a=>Luu_T ..) (psd_eq (H.2.2.2.2.1) fun a _ b _=>by
    --> a : ℕ;  x✝¹ : a < LM;  b : ℕ;  x✝ : b < LM
    --> ⊢ ↑(if a = b then 1 else 0) - LW 3 a 3 b 0 = SpinOrbitals.δ a b - ip (Luu 3 a 0) (Luu 3 b 0)
    have : Lww 3 a=Luu 3 a 0 := by ext x; /-> x : Space  ⊢ Lww 3 a x = Luu 3 a 0 x -/ simp [Lww,lc,sum_range_succ,Lop]
    simp [LW_eq,this,SpinOrbitals.δ]) (fun u hu=>by
    --> u : Space → ℝ;  hu : Test u
    --> ⊢ ((0.999968 * Lc * ∫ (x : Space), u x ^ 2) + quad LM (fun a b => 0.999968 * LA a b) fun i => ip (Luu 3 i 0) u) ≤ form₁ (fun x => vnuc x + Lvf x) u u
    have := Lone O hu; rw [quad_mul]; linarith) B (fun p hp q hq=>by
    --> p : ℕ;  hp : p < LM * LM;  q : ℕ;  hq : q < LM * LM
    --> ⊢ ∫ (x : Space) (y : Space), Luu 3 (p / LM) 0 x * Luu 3 (q / LM) 0 x * (Luu 3 (p % LM) 0 y * Luu 3 (q % LM) 0 y) * ‖x - y‖ = LR2 p q
    obtain ⟨a,b⟩ := dvl hp; obtain ⟨c,d⟩ := dvl hq
    --> a : p / LM < LM;  b : p % LM < LM;  c : q / LM < LM;  d : q % LM < LM
    simp only [Llink O H a,Llink O H b,Llink O H c,Llink O H d]
    --> ⊢ ∫ (x : Space) (y : Space), Lorb (p / LM) x * Lorb (q / LM) x * (Lorb (p % LM) y * Lorb (q % LM) y) * ‖x - y‖ = LR2 p q
    have n := (H.1).symm
    --> n : LM = Lno
    exact Leri G E (a.trans_eq n) (c.trans_eq n) (b.trans_eq n) (d.trans_eq n))
  --> m : SpinOrbitals (fun x => x % 2) (spinCount 5 up)
  --> h : ↑5 * (0.999968 * Lc) + tr2 LM (fun a b => 0.999968 * LA a b) (dg1 m) + (S4 LM fun a b c d => LW2 (a * LM + b) (c * LM + d) * dg2 m a b c d) / 2 ≤ EE (fun x => vnuc x + Lvf x) ψ
  have p := pqg m (n:=LM) (S:=LS) fun o _ v=>S4g (S:=fun p q=>LSS p q o) (psd_eq (psd_gram _ (range 4×ˢrange (Lrk o)) fun p k=>if Lcl p=k.1 then LLL o p k.2 else 0) fun p hp q hq=>by
    --> o : ℕ;  x✝ : o < 3;  v : ℕ → ℕ → Fock;  p : ℕ;  hp : p < LM * LM;  q : ℕ;  hq : q < LM * LM
    --> ⊢ (∑ a ∈ range 4 ×ˢ range (Lrk o), (if Lcl p = a.1 then LLL o p a.2 else 0) * if Lcl q = a.1 then LLL o q a.2 else 0) = LSS p q o
    have := ((H.2.2.2.2.2.1) q hq).1
    --> this : Lcl q < 4
    simp [LSS,sum_product,this]) v
  --> p : 0 ≤ (S4 LM fun a b c d => (LS 0 a c d b - LS 1 a c d b - 2 * LS 1 a d c b + LS 2 c d a b) * dg2 m a b c d) + tr2 LM (fun a c => ∑ b ∈ range LM, (LS 0 a b c b + 3 * LS 1 a b c b - 2 * LS 2 b c b a - 2 * LS 2 c b a b + LS 2 b c a b + LS 2 c b b a)) (dg1 m) + ∑ a ∈ range LM, ∑ b ∈ range LM, (4 * LS 2 a b a b - 2 * LS 2 a b b a)
  have c := gcon m (A:=LC) (psd_gram LM (range LM) LLC)
  --> c : (S4 LM fun a b c d => (if b = d then LC a c else 0) * dg2 m a b c d) ≤ (↑(spinCount 5 up 0) + ↑(spinCount 5 up 1) - 1) * tr2 LM LC (dg1 m)
  have y := gle m (A:=LYY) (psd_gram LM (range LM) LLY)
  --> y : tr2 LM LYY (dg1 m) ≤ 2 * ∑ a ∈ range LM, LYY a a
  have g := gpos m (H.2.2.2.2.2.2.2.2.2.1)
  --> g : 0 ≤ tr2 LM (fun a c => 0.999968 * LA a c - LB a c + LYY a c) (dg1 m)
  have w : S4 LM (fun a b c d=>LW2 (a*LM+b) (c*LM+d)*dg2 m a b c d)=2*S4 LM fun a b c d=>LW4 a b c d*dg2 m a b c d := by
    rw [two_mul]; conv_rhs => rhs; rw [←S4a,←S4c]
    --> ⊢ … = (S4 LM …) + S4 LM fun a b c d => LW4 b a d c * dg2 m b a d c
    rw [←S4p]; unfold S4; sc a ha; sd b hb; sc c hc; sd d hd
    --> a : ℕ;  hh✝¹ : a ∈ range LM;  ha : a < LM;  b : ℕ;  hb : b ∈ range LM;  c : ℕ;  hh✝ : c ∈ range LM
    --> hc : c < LM;  d : ℕ;  hd : d ∈ range LM
    --> ⊢ LW2 (a * LM + b) (c * LM + d) * dg2 m a b c d = LW4 a b c d * dg2 m a b c d + LW4 b a d c * dg2 m b a d c
    simp only [LW2,dvm hb,dvm hd,dg2c m b a d c,add_mul]
  rw [w] at h
  --> h : … + (2 * S4 LM fun a b c d => LW4 a b c d * dg2 m a b c d) / 2 ≤ EE (fun x => vnuc x + Lvf x) ψ
  have n : (spinCount 5 up 0:ℝ)+spinCount 5 up 1=5 := by simp [spinCount,Nat.cast_sub hup]
  rw [n] at c
  --> c : (S4 LM fun a b c d => (if b = d then LC a c else 0) * dg2 m a b c d) ≤ (5 - 1) * tr2 LM LC (dg1 m)
  simp only [LW4,sub_mul _ (ite _ _ _),S4,sum_sub_distrib] at h c
  --> h : … + 2 * (∑ x ∈ range LM, ∑ x_1 ∈ range LM, ∑ x_2 ∈ range LM, ∑ x_3 ∈ range LM, (LS 0 x x_2 x_3 x_1 - LS 1 x x_2 x_3 x_1 - 2 * LS 1 x x_3 x_2 x_1 + LS 2 x_2 x_3 x x_1) * dg2 m x x_1 x_2 x_3 - ∑ x ∈ range LM, ∑ x_1 ∈ range LM, ∑ x_2 ∈ range LM, ∑ x_3 ∈ range LM, (if x_1 = x_3 then LC x x_2 else 0) * dg2 m x x_1 x_2 x_3) / 2 ≤ EE (fun x => vnuc x + Lvf x) ψ
  --> c : ∑ x ∈ range LM, ∑ x_1 ∈ range LM, ∑ x_2 ∈ range LM, ∑ x_3 ∈ range LM, (if x_1 = x_3 then LC x x_2 else 0) * dg2 m x x_1 x_2 x_3 ≤ (5 - 1) * tr2 LM LC (dg1 m)
  simp only [tr2,S4] at p h c y
  --> y : ∑ a ∈ range LM, ∑ b ∈ range LM, LYY a b * dg1 m a b ≤ 2 * ∑ a ∈ range LM, LYY a a
  --> c : … ≤ (5 - 1) * ∑ a ∈ range LM, ∑ b ∈ range LM, LC a b * dg1 m a b
  --> p : 0 ≤ ∑ x ∈ range LM, ∑ x_1 ∈ range LM, ∑ x_2 ∈ range LM, ∑ x_3 ∈ range LM, (LS 0 x x_2 x_3 x_1 - LS 1 x x_2 x_3 x_1 - 2 * LS 1 x x_3 x_2 x_1 + LS 2 x_2 x_3 x x_1) * dg2 m x x_1 x_2 x_3 + ∑ x ∈ range LM, ∑ x_1 ∈ range LM, (∑ b ∈ range LM, (LS 0 x b x_1 b + 3 * LS 1 x b x_1 b - 2 * LS 2 b x_1 b x - 2 * LS 2 x_1 b x b + LS 2 b x_1 x b + LS 2 x_1 b b x)) * dg1 m x x_1 + …
  --> h : ↑5 * (0.999968 * Lc) + ∑ x ∈ range LM, ∑ x_1 ∈ range LM, 0.999968 * LA x x_1 * dg1 m x x_1 + … ≤ EE (fun x => vnuc x + Lvf x) ψ
  simp only [tr2,LB,add_mul,sub_mul (_*LA _ _),sum_add_distrib,sum_sub_distrib,mul_assoc,←mul_sum] at g h p c y
  --> h : ↑5 * (0.999968 * Lc) + 0.999968 * ∑ i ∈ range LM, ∑ i_1 ∈ range LM, LA i i_1 * dg1 m i i_1 + 2 * (∑ x ∈ range LM, ∑ x_1 ∈ range LM, ∑ x_2 ∈ range LM, ∑ x_3 ∈ range LM, (… - 2 * LS 1 x x_3 x_2 x_1) * dg2 m x x_1 x_2 x_3 + ∑ x ∈ range LM, ∑ x_1 ∈ range LM, ∑ x_2 ∈ range LM, ∑ x_3 ∈ range LM, LS 2 x_2 x_3 x x_1 * dg2 m x x_1 x_2 x_3 - …) / 2 ≤ EE (fun x => vnuc x + Lvf x) ψ
  simp only [LlowE,sum_sub_distrib,←mul_sum]; /-> ⊢ 5 * (0.999968 * Lc) - (4 * ∑ i ∈ range LM, ∑ i_1 ∈ range LM, LS 2 i i_1 i i_1 - 2 * ∑ i ∈ range LM, ∑ i_1 ∈ range LM, LS 2 i i_1 i_1 i) - 2 * ∑ a ∈ range LM, LYY a a ≤ EE (fun x => vnuc x + Lvf x) ψ -/ linarith
end

-- Module FEri
def FEri.Facts : Prop :=
  (∀ «a» : ℕ, «a» < Numerics.«Fno» → (∀ «b» : ℕ, «b» < Numerics.«Fno» → (((Numerics.«Fri» «a» «b») < Numerics.«Fn2») ∧ ((((Numerics.«Fra» (Numerics.«Fri» «a» «b»)) = «a») ∧ ((Numerics.«Frr» (Numerics.«Fri» «a» «b»)) = «b»)) ∨ (((Numerics.«Fra» (Numerics.«Fri» «a» «b»)) = «b») ∧ ((Numerics.«Frr» (Numerics.«Fri» «a» «b»)) = «a»)))))) ∧
  True
section
open QM Finset Numerics Real
noncomputable section
def Forb (a:ℕ) : Fn := fun x=>∑ m∈range 20,∑ e∈range 17,FP a m e*prim (zml m) (zex e) 0 x
@[fun_prop] lemma Forb_T (a) : Trial (Forb a) := by
  have := lc_T (n:=20) (c:=fun _=>1) fun m=>lc_T (n:=17) (c:=FP a m) fun e=>prim_T (zml m) 0 (zexp e)
  --> this : Trial (lc 20 (fun x => 1) fun m => lc 17 (FP a m) fun e => prim (zml m) (zex e) 0)
  unfold lc at this; simp only [one_mul] at this; /-> this : Trial fun x => ∑ x_1 ∈ range 20, ∑ x_2 ∈ range 17, FP a x_1 x_2 * prim (zml x_1) (zex x_2) 0 x -/ exact this
lemma FPs_eq (a b m n q w) : FPs a b m n q w=∑ v∈range w,if Fnz a m v*Fqz b n q v=0 then 0 else FP a m v*FqP b n q v := by
  induction w with
  --> ⊢ FPs a b m n q 0 = ∑ v ∈ range 0, if Fnz a m v * Fqz b n q v = 0 then 0 else FP a m v * FqP b n q v
  | zero => rw [FPs]; /-> ⊢ (if 0 = 0 then 0 else if Fnz a m (0 - 1) * Fqz b n q (0 - 1) = 0 then FPs a b m n q (0 - 1) else FPs a b m n q (0 - 1) + FP a m (0 - 1) * FqP b n q (0 - 1)) = … -/ simp
  --> ih : FPs a b m n q w = ∑ v ∈ range w, if Fnz a m v * Fqz b n q v = 0 then 0 else FP a m v * FqP b n q v
  --> ⊢ FPs a b m n q (w + 1) = ∑ v ∈ range (w + 1), if Fnz a m v * Fqz b n q v = 0 then 0 else FP a m v * FqP b n q v
  | succ w ih => rw [FPs,sum_range_succ,←ih]; simp only [Nat.add_sub_cancel,Nat.add_one_ne_zero,if_false,dite_false]; /-> ⊢ (if Fnz a m w * Fqz b n q w = 0 then FPs a b m n q w else FPs a b m n q w + FP a m w * FqP b n q w) = FPs a b m n q w + if Fnz a m w * Fqz b n q w = 0 then 0 else FP a m w * FqP b n q w -/ split_ifs <;> simp
lemma FJs_eq (s u i j k q w) : FJs s u i j k q w=∑ v∈range w,if FDq s u v=0 then 0 else FD s u v*zJ 1 i j k q v := by
  induction w with
  --> ⊢ FJs s u i j k q 0 = ∑ v ∈ range 0, if FDq s u v = 0 then 0 else FD s u v * zJ 1 i j k q v
  | zero => rw [FJs]; /-> ⊢ (if 0 = 0 then 0 else if FDq s u (0 - 1) = 0 then FJs s u i j k q (0 - 1) else FJs s u i j k q (0 - 1) + FD s u (0 - 1) * zJ 1 i j k q (0 - 1)) = … -/ simp
  --> ih : FJs s u i j k q w = ∑ v ∈ range w, if FDq s u v = 0 then 0 else FD s u v * zJ 1 i j k q v
  --> ⊢ FJs s u i j k q (w + 1) = ∑ v ∈ range (w + 1), if FDq s u v = 0 then 0 else FD s u v * zJ 1 i j k q v
  | succ w ih => rw [FJs,sum_range_succ,←ih]; simp only [Nat.add_sub_cancel,Nat.add_one_ne_zero,if_false,dite_false]; /-> ⊢ (if FDq s u w = 0 then FJs s u i j k q w else FJs s u i j k q w + FD s u w * zJ 1 i j k q w) = FJs s u i j k q w + if FDq s u w = 0 then 0 else FD s u w * zJ 1 i j k q w -/ split_ifs <;> simp
lemma FEs_eq (r s t w) : FEs r s t w=∑ v∈range w,if FDq r t v=0 then 0 else FD r t v*FJU s t v := by
  induction w with
  --> ⊢ FEs r s t 0 = ∑ v ∈ range 0, if FDq r t v = 0 then 0 else FD r t v * FJU s t v
  | zero => rw [FEs]; /-> ⊢ (if 0 = 0 then 0 else if FDq r t (0 - 1) = 0 then FEs r s t (0 - 1) else FEs r s t (0 - 1) + FD r t (0 - 1) * FJU s t (0 - 1)) = … -/ simp
  --> ih : FEs r s t w = ∑ v ∈ range w, if FDq r t v = 0 then 0 else FD r t v * FJU s t v
  --> ⊢ FEs r s t (w + 1) = ∑ v ∈ range (w + 1), if FDq r t v = 0 then 0 else FD r t v * FJU s t v
  | succ w ih => rw [FEs,sum_range_succ,←ih]; simp only [Nat.add_sub_cancel,Nat.add_one_ne_zero,if_false,dite_false]; /-> ⊢ (if FDq r t w = 0 then FEs r s t w else FEs r s t w + FD r t w * FJU s t w) = FEs r s t w + if FDq r t w = 0 then 0 else FD r t w * FJU s t w -/ split_ifs <;> simp
lemma FDg (r t q) (x:ℝ) : (if FDq r t q=0 then 0 else FD r t q*x)=FD r t q*x := ite_eq_right_iff.2 fun h=>by simp [FD,h]
lemma FJU_eq (s t q) : FJU s t q=FJD s t q := by unfold FJU FJT; /-> ⊢ (if Fneed t q * FJz s t = 0 then FJD s t q else if Fneed t q * FJz s t = 0 then 0 else FJD s t q) = FJD s t q -/ split_ifs <;> rfl
lemma FPs2 (a b m n q) : FPs a b m n q 17=FPP a b m n q := by
  rw [FPs_eq,FPP]; sc e he
  --> e : ℕ;  hh✝ : e ∈ range 17;  he : e < 17
  --> ⊢ (if Fnz a m e * Fqz b n q e = 0 then 0 else FP a m e * FqP b n q e) = ∑ f ∈ range 17, if zqi e f = q then FP a m e * FP b n f else 0
  refine (ite_eq_right_iff.2 fun h=>?_).trans (by simp only [FqP,mul_sum,mul_ite,mul_zero])
  --> h : Fnz a m e * Fqz b n q e = 0  ⊢ 0 = FP a m e * FqP b n q e
  refine (mul_eq_zero.2 ((mul_eq_zero.1 h).imp (by simp [Fnz]) fun h=>sum_eq_zero fun f hf=>?_)).symm
  --> h : Fqz b n q e = 0;  f : ℕ;  hf : f ∈ range 17  ⊢ (if zqi e f = q then FP b n f else 0) = 0
  simpa [Fnz] using sum_eq_zero_iff.1 h f hf
lemma FD_old (r t q) : FD r t q=if FDz r t=0 then 0 else ∑ m∈range 20,∑ n∈range 20,if FDy r t m n=0 then 0 else FPP (Fra r) (Frr r) m n q*zhc m n t q := by
  by_cases z:FDz r t=0
  --> z : FDz r t = 0
  · simp [FD,FDq,z]
  --> z : ¬FDz r t = 0
  simp only [FD,FDq,z,if_false,←FPs2]
  --> ⊢ (if (∑ m ∈ range 20, ∑ n ∈ range 20, if FDy r t m n = 0 then 0 else ∑ e ∈ range 17, Fnz (Fra r) m e * Fqz (Frr r) n q e) = 0 then 0 else ∑ m ∈ range 20, ∑ n ∈ range 20, if FDy r t m n = 0 then 0 else FPs (Fra r) (Frr r) m n q 17 * zhc m n t q) = ∑ m ∈ range 20, ∑ n ∈ range 20, if FDy r t m n = 0 then 0 else FPs (Fra r) (Frr r) m n q 17 * zhc m n t q
  refine ite_eq_right_iff.2 fun h=>(sum_eq_zero fun m hm=>sum_eq_zero fun n hn=>ite_eq_left_iff.2 fun k=>mul_eq_zero_of_left ?_ _).symm
  --> h : (∑ m ∈ range 20, ∑ n ∈ range 20, if FDy r t m n = 0 then 0 else ∑ e ∈ range 17, Fnz (Fra r) m e * Fqz (Frr r) n q e) = 0
  --> m : ℕ;  hm : m ∈ range 20;  n : ℕ;  hn : n ∈ range 20;  k : ¬FDy r t m n = 0
  --> ⊢ FPs (Fra r) (Frr r) m n q 17 = 0
  have := sum_eq_zero_iff.1 (sum_eq_zero_iff.1 h m hm) n hn
  --> this : (if FDy r t m n = 0 then 0 else ∑ e ∈ range 17, Fnz (Fra r) m e * Fqz (Frr r) n q e) = 0
  rw [if_neg k] at this; rw [FPs_eq]
  --> this : ∑ e ∈ range 17, Fnz (Fra r) m e * Fqz (Frr r) n q e = 0
  --> ⊢ (∑ v ∈ range 17, if Fnz (Fra r) m v * Fqz (Frr r) n q v = 0 then 0 else FP (Fra r) m v * FqP (Frr r) n q v) = 0
  exact sum_eq_zero fun e he=>if_pos (sum_eq_zero_iff.1 this e he)
lemma FD_eq (r t q) : FD r t q=∑ m∈range 20,∑ n∈range 20,FPP (Fra r) (Frr r) m n q*zhc m n t q := by
  have p : ∀a m,FPz a m=0→∀e∈range 17,FP a m e=0 := fun a m h e he=>by simpa using sum_eq_zero_iff.1 h e he
  have a : ∀m n,FDy r t m n=0→FPP (Fra r) (Frr r) m n q*zhc m n t q=0 := by
    intro m n h; simp only [FDy,mul_eq_zero] at h ⊢
    --> m n : ℕ;  h : (FPz (Fra r) m = 0 ∨ FPz (Frr r) n = 0) ∨ zhz m n t = 0
    --> ⊢ FPP (Fra r) (Frr r) m n q = 0 ∨ zhc m n t q = 0
    refine h.imp (fun h=>sum_eq_zero fun e he=>sum_eq_zero fun f hf=>?_) (zhz_eq · q)
    --> h : FPz (Fra r) m = 0 ∨ FPz (Frr r) n = 0;  e : ℕ;  he : e ∈ range 17;  f : ℕ;  hf : f ∈ range 17
    --> ⊢ (if zqi e f = q then FP (Fra r) m e * FP (Frr r) n f else 0) = 0
    rcases h with h|h <;> simp [p _ _ h e he,p _ _ h f hf]
  rw [FD_old]; split_ifs with h
  --> h : FDz r t = 0  ⊢ 0 = ∑ m ∈ range 20, ∑ n ∈ range 20, FPP (Fra r) (Frr r) m n q * zhc m n t q
  · exact (sum_eq_zero fun m hm=>sum_eq_zero fun n hn=>a m n (sum_eq_zero_iff.1 (sum_eq_zero_iff.1 h m hm) n hn)).symm
  --> h : ¬FDz r t = 0
  --> ⊢ (∑ m ∈ range 20, ∑ n ∈ range 20, if FDy r t m n = 0 then 0 else …) = ∑ m ∈ range 20, ∑ n ∈ range 20, FPP (Fra r) (Frr r) m n q * zhc m n t q
  sc m hm; sc n hn; /-> m : ℕ;  hh✝¹ : m ∈ range 20;  hm : m < 20;  n : ℕ;  hh✝ : n ∈ range 20;  hn : n < 20  ⊢ (if FDy r t m n = 0 then 0 else …) = … -/ exact ite_eq_right_iff.2 fun h=>(a m n h).symm
lemma Fdens (G:Her.Facts) (H:FEri.Facts) {a b} (ha:a<Fno) (hb:b<Fno) (x) : Forb a x*Forb b x=∑ i∈range 84×ˢrange 153,FD (Fri a b) i.1 i.2*hg i.1 i.2 x := by
  trans Forb (Fra (Fri a b)) x*Forb (Frr (Fri a b)) x
  --> ⊢ Forb a x * Forb b x = Forb (Fra (Fri a b)) x * Forb (Frr (Fri a b)) x
  · rcases ((H.1) a ha b hb).2 with h|h <;> rw [h.1,h.2]; /-> h : Fra (Fri a b) = b ∧ Frr (Fri a b) = a  ⊢ Forb a x * Forb b x = Forb b x * Forb a x -/ ring
  --> ⊢ Forb (Fra (Fri a b)) x * Forb (Frr (Fri a b)) x = …
  generalize Fri a b=r
  --> r : ℕ  ⊢ Forb (Fra r) x * Forb (Frr r) x = ∑ i ∈ range 84 ×ˢ range 153, FD r i.1 i.2 * hg i.1 i.2 x
  unfold Forb; rw [sum_mul_sum]; symm
  --> ⊢ … = ∑ i ∈ range 20, ∑ j ∈ range 20, (∑ e ∈ range 17, FP (Fra r) i e * prim (zml i) (zex e) 0 x) * ∑ e ∈ range 17, FP (Frr r) j e * prim (zml j) (zex e) 0 x
  conv_lhs => simp only [FD_eq,sum_mul]
  --> ⊢ ∑ x_1 ∈ range 84 ×ˢ range 153, ∑ x_2 ∈ range 20, ∑ i ∈ range 20, FPP (Fra r) (Frr r) x_2 i x_1.2 * zhc x_2 i x_1.1 x_1.2 * hg x_1.1 x_1.2 x = …
  rw [sum_comm]; sc m hm; rw [sum_comm]; sc n hn
  --> m : ℕ;  hh✝¹ : m ∈ range 20;  hm : m < 20;  n : ℕ;  hh✝ : n ∈ range 20;  hn : n < 20
  --> ⊢ ∑ x_1 ∈ range 84 ×ˢ range 153, FPP (Fra r) (Frr r) m n x_1.2 * zhc m n x_1.1 x_1.2 * hg x_1.1 x_1.2 x = (∑ e ∈ range 17, FP (Fra r) m e * prim (zml m) (zex e) 0 x) * ∑ e ∈ range 17, FP (Frr r) n e * prim (zml n) (zex e) 0 x
  rw [sum_product_right,sum_mul_sum]
  --> ⊢ ∑ y ∈ range 153, ∑ x_1 ∈ range 84, FPP (Fra r) (Frr r) m n (x_1, y).2 * zhc m n (x_1, y).1 (x_1, y).2 * hg (x_1, y).1 (x_1, y).2 x = ∑ i ∈ range 17, ∑ j ∈ range 17, FP (Fra r) m i * prim (zml m) (zex i) 0 x * (FP (Frr r) n j * prim (zml n) (zex j) 0 x)
  conv_lhs => simp only [mul_assoc,←mul_sum,zhc_eq G hm hn]; simp only [FPP,sum_mul]
  --> ⊢ ∑ x_1 ∈ range 153, ∑ x_2 ∈ range 17, ∑ i ∈ range 17, (if zqi x_2 i = x_1 then FP (Fra r) m x_2 * FP (Frr r) n i else 0) * prim (zl m n) (zq x_1) 0 x = …
  rw [sum_comm]; sc e he; rw [sum_comm]; sc f hf
  --> e : ℕ;  hh✝¹ : e ∈ range 17;  he : e < 17;  f : ℕ;  hh✝ : f ∈ range 17;  hf : f < 17
  --> ⊢ ∑ x_1 ∈ range 153, (if zqi e f = x_1 then FP (Fra r) m e * FP (Frr r) n f else 0) * prim (zl m n) (zq x_1) 0 x = FP (Fra r) m e * prim (zml m) (zex e) 0 x * (FP (Frr r) n f * prim (zml n) (zex f) 0 x)
  obtain ⟨u,v⟩ := G.1 e he f hf
  --> u : zqi e f < 153;  v : zqa (zqi e f) = e ∧ zqb (zqi e f) = f ∨ zqa (zqi e f) = f ∧ zqb (zqi e f) = e
  have : zq (zqi e f)=zex e+zex f := by rcases v with h|h <;> rw [zq,h.1,h.2]; ring
  have k : mon (zl m n) x=mon (zml m) x*mon (zml n) x := (mon_mul _ _ _).symm
  simp only [ite_mul,zero_mul,sum_ite_eq,mem_range,u,if_true,this,prim,k,gau,neg_add,add_mul,exp_add]; /-> ⊢ FP (Fra r) m e * FP (Frr r) n f * (mon (zml m) x * mon (zml n) x * (rexp (-zex e * ‖x - cen 0‖ ^ 2) * rexp (-zex f * ‖x - cen 0‖ ^ 2))) = FP (Fra r) m e * (mon (zml m) x * rexp (-zex e * ‖x - cen 0‖ ^ 2)) * (FP (Frr r) n f * (mon (zml n) x * rexp (-zex f * ‖x - cen 0‖ ^ 2))) -/ ring
lemma Feri (G:Her.Facts) (H:FEri.Facts) {a b c d} (ha:a<Fno) (hb:b<Fno) (hc:c<Fno) (hd:d<Fno) : two 1 (fun x=>Forb a x*Forb b x) (fun x=>Forb c x*Forb d x)=FER (Fri a b) (Fri c d) := by
  simp only [two,Fdens G H ha hb,Fdens G H hc hd]
  --> ⊢ ∫ (x : Space) (y : Space), ((∑ i ∈ range 84 ×ˢ range 153, FD (Fri a b) i.1 i.2 * hg i.1 i.2 x) * ∑ i ∈ range 84 ×ˢ range 153, FD (Fri c d) i.1 i.2 * hg i.1 i.2 y) * ker 1 (x - y) = FER (Fri a b) (Fri c d)
  generalize Fri a b=r; generalize Fri c d=s
  --> r s : ℕ
  --> ⊢ ∫ (x : Space) (y : Space), ((∑ i ∈ range 84 ×ˢ range 153, FD r i.1 i.2 * hg i.1 i.2 x) * ∑ i ∈ range 84 ×ˢ range 153, FD s i.1 i.2 * hg i.1 i.2 y) * ker 1 (x - y) = FER r s
  rw [interaction_sum_sum (ρ:=fun i:ℕ×ℕ=>hg i.1 i.2) (σ:=fun i:ℕ×ℕ=>hg i.1 i.2) (ker_w _) _ _ _ _ (by intros; fun_prop) (by intros; fun_prop),sum_product,FER]
  --> ⊢ ∑ x ∈ range 84, ∑ y ∈ range 153, FD r (x, y).1 (x, y).2 * ∑ j ∈ range 84 ×ˢ range 153, FD s j.1 j.2 * ∫ (x_1 : Space) (y_1 : Space), hg (x, y).1 (x, y).2 x_1 * hg j.1 j.2 y_1 * ker 1 (x_1 - y_1) = ∑ t ∈ range 84, if FDz r t * FJz s t = 0 then 0 else FEs r s t 153
  sc t ht
  --> t : ℕ;  hh✝ : t ∈ range 84;  ht : t < 84
  --> ⊢ ∑ y ∈ range 153, FD r (t, y).1 (t, y).2 * ∑ j ∈ range 84 ×ˢ range 153, FD s j.1 j.2 * ∫ (x : Space) (y_1 : Space), hg (t, y).1 (t, y).2 x * hg j.1 j.2 y_1 * ker 1 (x - y_1) = …
  simp only [FEs_eq,FDg,FJU_eq]
  --> ⊢ ∑ x ∈ range 153, FD r t x * ∑ x_1 ∈ range 84 ×ˢ range 153, FD s x_1.1 x_1.2 * ∫ (x_2 : Space) (y : Space), hg t x x_2 * hg x_1.1 x_1.2 y * ker 1 (x_2 - y) = if FDz r t * FJz s t = 0 then 0 else ∑ x ∈ range 153, FD r t x * FJD s t x
  trans ∑ q∈range 153,FD r t q*FJD s t q
  --> ⊢ … = ∑ q ∈ range 153, FD r t q * FJD s t q
  · sc q hq; rw [sum_product,FJD]; refine congrArg _ ?_; sc u hu
    --> q : ℕ;  hh✝¹ : q ∈ range 153;  hq : q < 153;  u : ℕ;  hh✝ : u ∈ range 84;  hu : u < 84
    --> ⊢ ∑ y ∈ range 153, FD s (u, y).1 (u, y).2 * ∫ (x : Space) (y_1 : Space), hg t q x * hg (u, y).1 (u, y).2 y_1 * ker 1 (x - y_1) = if FDz s u * zp t u = 0 then 0 else zsg u * FJ1 s u (zs t u 0) (zs t u 1) (zs t u 2) q
    have := fun r=>hg_two G 1 q r ht hu
    --> this : ∀ (r : ℕ), two 1 (hg t q) (hg u r) = if zp t u = 0 then 0 else zsg u * zJ 1 (zs t u 0) (zs t u 1) (zs t u 2) q r
    unfold two at this; simp only [this,mul_eq_zero]
    --> this : ∀ (r : ℕ), ∫ (x : Space) (y : Space), hg t q x * hg u r y * ker 1 (x - y) = …
    --> ⊢ (∑ x ∈ range 153, FD s u x * if zp t u = 0 then 0 else zsg u * zJ 1 (zs t u 0) (zs t u 1) (zs t u 2) q x) = if FDz s u = 0 ∨ zp t u = 0 then 0 else …
    by_cases h:zp t u=0
    --> h : zp t u = 0
    · simp [h]
    --> h : ¬zp t u = 0
    by_cases k:FDz s u=0
    --> k : FDz s u = 0
    · simp [FD_old,k]
    --> k : ¬FDz s u = 0
    simp only [h,k,or_self,if_false,FJ1,FJs_eq,FDg,mul_sum]; sc i hi; /-> i : ℕ;  hh✝ : i ∈ range 153;  hi : i < 153  ⊢ FD s u i * (zsg u * zJ 1 (zs t u 0) (zs t u 1) (zs t u 2) q i) = zsg u * (FD s u i * zJ 1 (zs t u 0) (zs t u 1) (zs t u 2) q i) -/ ring
  --> ⊢ ∑ q ∈ range 153, FD r t q * FJD s t q = …
  refine (ite_eq_right_iff.2 fun h=>?_).symm
  --> h : FDz r t * FJz s t = 0  ⊢ 0 = ∑ q ∈ range 153, FD r t q * FJD s t q
  rcases mul_eq_zero.1 h with h|h
  --> h : FDz r t = 0
  · simp [FD_old,h]
  --> h : FJz s t = 0
  have : ∀q,FJD s t q=0 := fun q=>sum_eq_zero fun u hu=>if_pos (sum_eq_zero_iff.1 h u hu)
  simp [this]
end
end

-- Module FSdp
def FSdp.Facts : Prop :=
  (Numerics.«Fno» = Numerics.«FM») ∧
  (∀ «i» : ℕ, «i» < Numerics.«Fnp» → (((Numerics.«Flm» «i») < (20 : ℕ)) ∧ ((Numerics.«Fle» «i») < (17 : ℕ)))) ∧
  (∀ «a» : ℕ, «a» < Numerics.«FM» → (∀ «i» : ℕ, «i» < Numerics.«Fnp» → (((Numerics.«Fu» (3 : ℕ) «a» «i») = (0 : ℝ)) ∨ … (the rest restates the numerics in Lean)
section
open QM Finset Numerics Real
lemma Flink (O:FOne.Facts) (H:FSdp.Facts) {a} (ha:a<FM) : Fuu 3 a 0=Forb a := by
  have cm (n) (f:ℕ→ℕ→ℝ) : ∑a∈range n,∑b∈range Fnp,f a b=∑b∈range Fnp,∑a∈range n,f a b := sum_comm
  ext x; unfold Forb
  --> x : Space  ⊢ Fuu 3 a 0 x = ∑ m ∈ range 20, ∑ e ∈ range 17, FP a m e * prim (zml m) (zex e) 0 x
  refine Eq.trans ?_ (sum_congr rfl fun m hm=>sum_congr rfl fun e he=>congrArg (fun z:ℝ=>z*_) ((H.2.2.2.1) a ha m (mem_range.1 hm) e (mem_range.1 he)).symm)
  --> ⊢ Fuu 3 a 0 x = ∑ m ∈ range 20, ∑ e ∈ range 17, (∑ i ∈ range Fnp, if Flm i = m then if Fle i = e then Fu 3 a i else 0 else 0) * prim (zml m) (zex e) 0 x
  simp only [sum_mul]; rw [sum_congr rfl fun _ _=>cm 17 _,cm 20]; rw [Fuu0 O,lc]; sc i hi
  --> i : ℕ;  hh✝ : i ∈ range Fnp;  hi : i < Fnp
  --> ⊢ Fu 3 a i * Fpr (Fpl i) (Fpe i) x = ∑ a_1 ∈ range 20, ∑ a_2 ∈ range 17, (if Flm i = a_1 then if Fle i = a_2 then Fu 3 a i else 0 else 0) * prim (zml a_1) (zex a_2) 0 x
  rcases (H.2.2.1) a ha i hi with h|⟨h,k,l⟩
  --> h : Fu 3 a i = 0
  · simp [h]
  --> h : Fet (Fpe i) = 0;  k : Fex0 (Fpe i) = zex0 (Fle i);  l : ∀ k < 3, Fpl i k = zml (Flm i) k
  simp [(H.2.1) i hi,ite_mul]; left
  --> ⊢ Fpr (Fpl i) (Fpe i) x = prim (zml (Flm i)) (zex (Fle i)) 0 x
  simp [Fpr,prim,mon,Fexx,zex,h,k,zseg,fun k:Fin 3=>l k k.2]
lemma Fsdp (G:Her.Facts) (O:FOne.Facts) (E:FEri.Facts) (H:FSdp.Facts) {up} {ψ:Config 4→ℝ} (hup:up≤4) (hP:Pauli up ψ) (hψ:Test ψ) (h1:∫ x,ψ x^2=1) : FlowE≤EE (fun x=>vnuc x+Fvf x) ψ := by
  have B : Baz (FM*FM) FR2 FW2 := baz2 (cl:=Fcl) (ps:=Fps) (nc:=Fnc) (en:=Fen) (by simp only [mem_range]; exact (H.2.2.2.2.2.1)) (by simp only [mem_range]; exact (H.2.2.2.2.2.2.1)) (by simp only [mem_range]; exact (H.2.2.2.2.2.2.2.1)) fun c hc=>baz1 (e:=0.000000000001) (by norm_num) (psd_eq ((H.2.2.2.2.2.2.2.2.1) c (mem_range.1 hc)) fun i hi j hj=>by
    --> c : ℕ;  hc : c ∈ range 4;  i : ℕ;  hi : i < Fnc c;  j : ℕ;  hj : j < Fnc c
    --> ⊢ (FRt j c i - FRW i c j - if i = j then 1e-12 else 0) = FR2 (Fen c i) (Fen c j) - ∑ k ∈ range (Fnc c), FR2 (Fen c k) (Fen c i) * ∑ l ∈ range (Fnc c), FW2 (Fen c k) (Fen c l) * FR2 (Fen c l) (Fen c j) - if i = j then 1e-12 else 0
    simp only [FRW,hi,hj,and_self,if_true]; congr 2; sc k hk
    --> k : ℕ;  hh✝ : k ∈ range (Fnc c);  hk : k < Fnc c  ⊢ FRt i c k * FWR j c k = …
    simp only [FWR,hk,hj,and_self,if_true,FRt,FRb,FWt])
  obtain ⟨m,h⟩ := enlow (n:=FM) (A:=fun a b=>0.999968*FA a b) (c:=0.999968*Fc) (v:=fun x=>vnuc x+Fvf x) (f:=fun a=>Fuu 3 a 0) hup hP hψ h1 (by unfold vnuc; fun_prop) (fun a=>Fuu_T ..) (psd_eq (H.2.2.2.2.1) fun a _ b _=>by
    --> a : ℕ;  x✝¹ : a < FM;  b : ℕ;  x✝ : b < FM
    --> ⊢ ↑(if a = b then 1 else 0) - FW 3 a 3 b 0 = SpinOrbitals.δ a b - ip (Fuu 3 a 0) (Fuu 3 b 0)
    have : Fww 3 a=Fuu 3 a 0 := by ext x; /-> x : Space  ⊢ Fww 3 a x = Fuu 3 a 0 x -/ simp [Fww,lc,sum_range_succ,Fop]
    simp [FW_eq,this,SpinOrbitals.δ]) (fun u hu=>by
    --> u : Space → ℝ;  hu : Test u
    --> ⊢ ((0.999968 * Fc * ∫ (x : Space), u x ^ 2) + quad FM (fun a b => 0.999968 * FA a b) fun i => ip (Fuu 3 i 0) u) ≤ form₁ (fun x => vnuc x + Fvf x) u u
    have := Fone O hu; rw [quad_mul]; linarith) B (fun p hp q hq=>by
    --> p : ℕ;  hp : p < FM * FM;  q : ℕ;  hq : q < FM * FM
    --> ⊢ ∫ (x : Space) (y : Space), Fuu 3 (p / FM) 0 x * Fuu 3 (q / FM) 0 x * (Fuu 3 (p % FM) 0 y * Fuu 3 (q % FM) 0 y) * ‖x - y‖ = FR2 p q
    obtain ⟨a,b⟩ := dvl hp; obtain ⟨c,d⟩ := dvl hq
    --> a : p / FM < FM;  b : p % FM < FM;  c : q / FM < FM;  d : q % FM < FM
    simp only [Flink O H a,Flink O H b,Flink O H c,Flink O H d]
    --> ⊢ ∫ (x : Space) (y : Space), Forb (p / FM) x * Forb (q / FM) x * (Forb (p % FM) y * Forb (q % FM) y) * ‖x - y‖ = FR2 p q
    have n := (H.1).symm
    --> n : FM = Fno
    exact Feri G E (a.trans_eq n) (c.trans_eq n) (b.trans_eq n) (d.trans_eq n))
  --> m : SpinOrbitals (fun x => x % 2) (spinCount 4 up)
  --> h : ↑4 * (0.999968 * Fc) + tr2 FM (fun a b => 0.999968 * FA a b) (dg1 m) + (S4 FM fun a b c d => FW2 (a * FM + b) (c * FM + d) * dg2 m a b c d) / 2 ≤ EE (fun x => vnuc x + Fvf x) ψ
  have p := pqg m (n:=FM) (S:=FS) fun o _ v=>S4g (S:=fun p q=>FSS p q o) (psd_eq (psd_gram _ (range 4×ˢrange (Frk o)) fun p k=>if Fcl p=k.1 then FLL o p k.2 else 0) fun p hp q hq=>by
    --> o : ℕ;  x✝ : o < 3;  v : ℕ → ℕ → Fock;  p : ℕ;  hp : p < FM * FM;  q : ℕ;  hq : q < FM * FM
    --> ⊢ (∑ a ∈ range 4 ×ˢ range (Frk o), (if Fcl p = a.1 then FLL o p a.2 else 0) * if Fcl q = a.1 then FLL o q a.2 else 0) = FSS p q o
    have := ((H.2.2.2.2.2.1) q hq).1
    --> this : Fcl q < 4
    simp [FSS,sum_product,this]) v
  --> p : 0 ≤ (S4 FM fun a b c d => (FS 0 a c d b - FS 1 a c d b - 2 * FS 1 a d c b + FS 2 c d a b) * dg2 m a b c d) + tr2 FM (fun a c => ∑ b ∈ range FM, (FS 0 a b c b + 3 * FS 1 a b c b - 2 * FS 2 b c b a - 2 * FS 2 c b a b + FS 2 b c a b + FS 2 c b b a)) (dg1 m) + ∑ a ∈ range FM, ∑ b ∈ range FM, (4 * FS 2 a b a b - 2 * FS 2 a b b a)
  have c := gcon m (A:=FC) (psd_gram FM (range FM) FLC)
  --> c : (S4 FM fun a b c d => (if b = d then FC a c else 0) * dg2 m a b c d) ≤ (↑(spinCount 4 up 0) + ↑(spinCount 4 up 1) - 1) * tr2 FM FC (dg1 m)
  have y := gle m (A:=FYY) (psd_gram FM (range FM) FLY)
  --> y : tr2 FM FYY (dg1 m) ≤ 2 * ∑ a ∈ range FM, FYY a a
  have g := gpos m (H.2.2.2.2.2.2.2.2.2.1)
  --> g : 0 ≤ tr2 FM (fun a c => 0.999968 * FA a c - FB a c + FYY a c) (dg1 m)
  have w : S4 FM (fun a b c d=>FW2 (a*FM+b) (c*FM+d)*dg2 m a b c d)=2*S4 FM fun a b c d=>FW4 a b c d*dg2 m a b c d := by
    rw [two_mul]; conv_rhs => rhs; rw [←S4a,←S4c]
    --> ⊢ … = (S4 FM …) + S4 FM fun a b c d => FW4 b a d c * dg2 m b a d c
    rw [←S4p]; unfold S4; sc a ha; sd b hb; sc c hc; sd d hd
    --> a : ℕ;  hh✝¹ : a ∈ range FM;  ha : a < FM;  b : ℕ;  hb : b ∈ range FM;  c : ℕ;  hh✝ : c ∈ range FM
    --> hc : c < FM;  d : ℕ;  hd : d ∈ range FM
    --> ⊢ FW2 (a * FM + b) (c * FM + d) * dg2 m a b c d = FW4 a b c d * dg2 m a b c d + FW4 b a d c * dg2 m b a d c
    simp only [FW2,dvm hb,dvm hd,dg2c m b a d c,add_mul]
  rw [w] at h
  --> h : … + (2 * S4 FM fun a b c d => FW4 a b c d * dg2 m a b c d) / 2 ≤ EE (fun x => vnuc x + Fvf x) ψ
  have n : (spinCount 4 up 0:ℝ)+spinCount 4 up 1=4 := by simp [spinCount,Nat.cast_sub hup]
  rw [n] at c
  --> c : (S4 FM fun a b c d => (if b = d then FC a c else 0) * dg2 m a b c d) ≤ (4 - 1) * tr2 FM FC (dg1 m)
  simp only [FW4,sub_mul _ (ite _ _ _),S4,sum_sub_distrib] at h c
  --> h : … + 2 * (∑ x ∈ range FM, ∑ x_1 ∈ range FM, ∑ x_2 ∈ range FM, ∑ x_3 ∈ range FM, (FS 0 x x_2 x_3 x_1 - FS 1 x x_2 x_3 x_1 - 2 * FS 1 x x_3 x_2 x_1 + FS 2 x_2 x_3 x x_1) * dg2 m x x_1 x_2 x_3 - ∑ x ∈ range FM, ∑ x_1 ∈ range FM, ∑ x_2 ∈ range FM, ∑ x_3 ∈ range FM, (if x_1 = x_3 then FC x x_2 else 0) * dg2 m x x_1 x_2 x_3) / 2 ≤ EE (fun x => vnuc x + Fvf x) ψ
  --> c : ∑ x ∈ range FM, ∑ x_1 ∈ range FM, ∑ x_2 ∈ range FM, ∑ x_3 ∈ range FM, (if x_1 = x_3 then FC x x_2 else 0) * dg2 m x x_1 x_2 x_3 ≤ (4 - 1) * tr2 FM FC (dg1 m)
  simp only [tr2,S4] at p h c y
  --> y : ∑ a ∈ range FM, ∑ b ∈ range FM, FYY a b * dg1 m a b ≤ 2 * ∑ a ∈ range FM, FYY a a
  --> c : … ≤ (4 - 1) * ∑ a ∈ range FM, ∑ b ∈ range FM, FC a b * dg1 m a b
  --> p : 0 ≤ ∑ x ∈ range FM, ∑ x_1 ∈ range FM, ∑ x_2 ∈ range FM, ∑ x_3 ∈ range FM, (FS 0 x x_2 x_3 x_1 - FS 1 x x_2 x_3 x_1 - 2 * FS 1 x x_3 x_2 x_1 + FS 2 x_2 x_3 x x_1) * dg2 m x x_1 x_2 x_3 + ∑ x ∈ range FM, ∑ x_1 ∈ range FM, (∑ b ∈ range FM, (FS 0 x b x_1 b + 3 * FS 1 x b x_1 b - 2 * FS 2 b x_1 b x - 2 * FS 2 x_1 b x b + FS 2 b x_1 x b + FS 2 x_1 b b x)) * dg1 m x x_1 + …
  --> h : ↑4 * (0.999968 * Fc) + ∑ x ∈ range FM, ∑ x_1 ∈ range FM, 0.999968 * FA x x_1 * dg1 m x x_1 + … ≤ EE (fun x => vnuc x + Fvf x) ψ
  simp only [tr2,FB,add_mul,sub_mul (_*FA _ _),sum_add_distrib,sum_sub_distrib,mul_assoc,←mul_sum] at g h p c y
  --> h : ↑4 * (0.999968 * Fc) + 0.999968 * ∑ i ∈ range FM, ∑ i_1 ∈ range FM, FA i i_1 * dg1 m i i_1 + 2 * (∑ x ∈ range FM, ∑ x_1 ∈ range FM, ∑ x_2 ∈ range FM, ∑ x_3 ∈ range FM, (… - 2 * FS 1 x x_3 x_2 x_1) * dg2 m x x_1 x_2 x_3 + ∑ x ∈ range FM, ∑ x_1 ∈ range FM, ∑ x_2 ∈ range FM, ∑ x_3 ∈ range FM, FS 2 x_2 x_3 x x_1 * dg2 m x x_1 x_2 x_3 - …) / 2 ≤ EE (fun x => vnuc x + Fvf x) ψ
  simp only [FlowE,sum_sub_distrib,←mul_sum]; /-> ⊢ 4 * (0.999968 * Fc) - (4 * ∑ i ∈ range FM, ∑ i_1 ∈ range FM, FS 2 i i_1 i i_1 - 2 * ∑ i ∈ range FM, ∑ i_1 ∈ range FM, FS 2 i i_1 i_1 i) - 2 * ∑ a ∈ range FM, FYY a a ≤ EE (fun x => vnuc x + Fvf x) ψ -/ linarith
end

-- Module Main
def Main.Facts : Prop :=
  (Numerics.«TI» ≤ ((Numerics.«FlowE» - Numerics.«TEE»))) ∧
  ((1.309 : ℝ) ≤ ((((Numerics.«LlowE» - Numerics.«TEE») - (0.00001 : ℝ)) / (2.301 : ℝ)))) ∧
  (((((((Numerics.«TEE» + (0.00001 : ℝ)) - Numerics.«UlowE») / (0.65 : ℝ)) + ((5 : ℝ) * Numerics.«Tdl»)) + (0.0001 : ℝ))) < (3.116 : ℝ)) ∧
  (∀ «j» : ℕ, «j» < Numerics.«LnJ» → (((Numerics.«Lcf» (2 : ℕ) «j») ≤ (0 : ℝ)) ∨ ((Numerics.«Lja» «j») = (0 : ℝ)))) ∧
  ((∑ «j» ∈ Finset.range Numerics.«LnJ», (Numerics.«Lcf» (2 : ℕ) «j»)) ≤ (0 : ℝ)) ∧
  ((∑ «j» ∈ Finset.range Numerics.«LnJ», ((-(Numerics.«Lcf» (2 : ℕ) «j»)) * (Numerics.«Lja» «j»))) ≤ (2.30008 : ℝ)) ∧
  (Numerics.«LnJ» = Numerics.«LnJ») ∧
  True
theorem Facts.Her (h : _root_.Facts) : Her.Facts :=
  ⟨h.1, h.2.1, h.2.2.1, h.2.2.2.1, trivial⟩
theorem Facts.Tg (h : _root_.Facts) : Tg.Facts :=
  ⟨h.2.2.2.2.1, h.2.2.2.2.2.1, trivial⟩
theorem Facts.TEri (h : _root_.Facts) : TEri.Facts :=
  ⟨h.2.2.2.2.2.2.1, trivial⟩
theorem Facts.Ci (h : _root_.Facts) : Ci.Facts :=
  ⟨h.2.2.2.2.2.2.2.1, h.2.2.2.2.2.2.2.2.1, h.2.2.2.2.2.2.2.2.2.1, trivial⟩
theorem Facts.UOne (h : _root_.Facts) : UOne.Facts := …  -- left out, as it's much like another proof
theorem Facts.FOne (h : _root_.Facts) : FOne.Facts := …  -- left out, as it's much like another proof
theorem Facts.Rad (h : _root_.Facts) : Rad.Facts := …  -- left out, as it's much like another proof
theorem Facts.UEri (h : _root_.Facts) : UEri.Facts :=
  ⟨h.2.2.2.2.2.2.2.2.2.2.2.2.2.2.2.2.2.2.2.2.2.2.2.2.2.2.2.2.2.2.2.2.2.2.2.2.1, trivial⟩
theorem Facts.USdp (h : _root_.Facts) : USdp.Facts :=
  ⟨h.2.2.2.2.2.2.2.2.2.2.2.2.2.2.2.2.2.2.2.2.2.2.2.2.2.2.2.2.2.2.2.2.2.2.2.2.2.1, h.2.2.2.2.2.2.2.2.2.2.2.2.2.2.2.2.2.2.2.2.2.2.2.2.2.2.2.2.2.2.2.2.2.2.2.2.2.2.1, h.2.2.2.2.2.2.2.2.2.2.2.2.2.2.2.2.2.2.2.2.2.2.2.2.2.2.2.2.2.2.2.2.2.2.2.2.2.2.2.1, h.2.2.2.2.2.2.2.2.2.2.2.2.2.2.2.2.2.2.2.2.2.2.2.2.2.2.2.2.2.2.2.2.2.2.2.2.2.2.2.2.1, h.2.2.2.2.2.2.2.2.2.2.2.2.2.2.2.2.2.2.2.2.2.2.2.2.2.2.2.2.2.2.2.2.2.2.2.2.2.2.2.2.2.1, h.2.2.2.2.2.2.2.2.2.2.2.2.2.2.2.2.2.2.2.2.2.2.2.2.2.2.2.2.2.2.2.2.2.2.2.2.2.2.2.2.2.2.1, h.2.2.2.2.2.2.2.2.2.2.2.2.2.2.2.2.2.2.2.2.2.2.2.2.2.2.2.2.2.2.2.2.2.2.2.2.2.2.2.2.2.2.2.1, h.2.2.2.2.2.2.2.2.2.2.2.2.2.2.2.2.2.2.2.2.2.2.2.2.2.2.2.2.2.2.2.2.2.2.2.2.2.2.2.2.2.2.2.2.1, h.2.2.2.2.2.2.2.2.2.2.2.2.2.2.2.2.2.2.2.2.2.2.2.2.2.2.2.2.2.2.2.2.2.2.2.2.2.2.2.2.2.2.2.2.2.1, h.2.2.2.2.2.2.2.2.2.2.2.2.2.2.2.2.2.2.2.2.2.2.2.2.2.2.2.2.2.2.2.2.2.2.2.2.2.2.2.2.2.2.2.2.2.2.1, h.2.2.2.2.2.2.2.2.2.2.2.2.2.2.2.2.2.2.2.2.2.2.2.2.2.2.2.2.2.2.2.2.2.2.2.2.2.2.2.2.2.2.2.2.2.2.2.1, trivial⟩
theorem Facts.LOne (h : _root_.Facts) : LOne.Facts :=
  ⟨h.2.2.2.2.2.2.2.2.2.2.2.2.2.2.2.2.2.2.2.2.2.2.2.2.2.2.2.2.2.2.2.2.2.2.2.2.2.2.2.2.2.2.2.2.2.2.2.2.1, h.2.2.2.2.2.2.2.2.2.2.2.2.2.2.2.2.2.2.2.2.2.2.2.2.2.2.2.2.2.2.2.2.2.2.2.2.2.2.2.2.2.2.2.2.2.2.2.2.2.1, h.2.2.2.2.2.2.2.2.2.2.2.2.2.2.2.2.2.2.2.2.2.2.2.2.2.2.2.2.2.2.2.2.2.2.2.2.2.2.2.2.2.2.2.2.2.2.2.2.2.2.1, h.2.2.2.2.2.2.2.2.2.2.2.2.2.2.2.2.2.2.2.2.2.2.2.2.2.2.2.2.2.2.2.2.2.2.2.2.2.2.2.2.2.2.2.2.2.2.2.2.2.2.2.1, h.2.2.2.2.2.2.2.2.2.2.2.2.2.2.2.2.2.2.2.2.2.2.2.2.2.2.2.2.2.2.2.2.2.2.2.2.2.2.2.2.2.2.2.2.2.2.2.2.2.2.2.2.1, h.2.2.2.2.2.2.2.2.2.2.2.2.2.2.2.2.2.2.2.2.2.2.2.2.2.2.2.2.2.2.2.2.2.2.2.2.2.2.2.2.2.2.2.2.2.2.2.2.2.2.2.2.2.1, h.2.2.2.2.2.2.2.2.2.2.2.2.2.2.2.2.2.2.2.2.2.2.2.2.2.2.2.2.2.2.2.2.2.2.2.2.2.2.2.2.2.2.2.2.2.2.2.2.2.2.2.2.2.2.1, h.2.2.2.2.2.2.2.2.2.2.2.2.2.2.2.2.2.2.2.2.2.2.2.2.2.2.2.2.2.2.2.2.2.2.2.2.2.2.2.2.2.2.2.2.2.2.2.2.2.2.2.2.2.2.2.1, h.2.2.2.2.2.2.2.2.2.2.2.2.2.2.2.2.2.2.2.2.2.2.2.2.2.2.2.2.2.2.2.2.2.2.2.2.2.2.2.2.2.2.2.2.2.2.2.2.2.2.2.2.2.2.2.2.1, h.2.2.2.2.2.2.2.2.2.2.2.2.2.2.2.2.2.2.2.2.2.2.2.2.2.2.2.2.2.2.2.2.2.2.2.2.2.2.2.2.2.2.2.2.2.2.2.2.2.2.2.2.2.2.2.2.2.1, h.2.2.2.2.2.2.2.2.2.2.2.2.2.2.2.2.2.2.2.2.2.2.2.2.2.2.2.2.2.2.2.2.2.2.2.2.2.2.2.2.2.2.2.2.2.2.2.2.2.2.2.2.2.2.2.2.2.2.1, trivial⟩
theorem Facts.LEri (h : _root_.Facts) : LEri.Facts :=
  ⟨h.2.2.2.2.2.2.2.2.2.2.2.2.2.2.2.2.2.2.2.2.2.2.2.2.2.2.2.2.2.2.2.2.2.2.2.2.2.2.2.2.2.2.2.2.2.2.2.2.2.2.2.2.2.2.2.2.2.2.2.1, trivial⟩
theorem Facts.LSdp (h : _root_.Facts) : LSdp.Facts :=
  ⟨h.2.2.2.2.2.2.2.2.2.2.2.2.2.2.2.2.2.2.2.2.2.2.2.2.2.2.2.2.2.2.2.2.2.2.2.2.2.2.2.2.2.2.2.2.2.2.2.2.2.2.2.2.2.2.2.2.2.2.2.2.1, h.2.2.2.2.2.2.2.2.2.2.2.2.2.2.2.2.2.2.2.2.2.2.2.2.2.2.2.2.2.2.2.2.2.2.2.2.2.2.2.2.2.2.2.2.2.2.2.2.2.2.2.2.2.2.2.2.2.2.2.2.2.1, h.2.2.2.2.2.2.2.2.2.2.2.2.2.2.2.2.2.2.2.2.2.2.2.2.2.2.2.2.2.2.2.2.2.2.2.2.2.2.2.2.2.2.2.2.2.2.2.2.2.2.2.2.2.2.2.2.2.2.2.2.2.2.1, h.2.2.2.2.2.2.2.2.2.2.2.2.2.2.2.2.2.2.2.2.2.2.2.2.2.2.2.2.2.2.2.2.2.2.2.2.2.2.2.2.2.2.2.2.2.2.2.2.2.2.2.2.2.2.2.2.2.2.2.2.2.2.2.1, h.2.2.2.2.2.2.2.2.2.2.2.2.2.2.2.2.2.2.2.2.2.2.2.2.2.2.2.2.2.2.2.2.2.2.2.2.2.2.2.2.2.2.2.2.2.2.2.2.2.2.2.2.2.2.2.2.2.2.2.2.2.2.2.2.1, h.2.2.2.2.2.2.2.2.2.2.2.2.2.2.2.2.2.2.2.2.2.2.2.2.2.2.2.2.2.2.2.2.2.2.2.2.2.2.2.2.2.2.2.2.2.2.2.2.2.2.2.2.2.2.2.2.2.2.2.2.2.2.2.2.2.1, h.2.2.2.2.2.2.2.2.2.2.2.2.2.2.2.2.2.2.2.2.2.2.2.2.2.2.2.2.2.2.2.2.2.2.2.2.2.2.2.2.2.2.2.2.2.2.2.2.2.2.2.2.2.2.2.2.2.2.2.2.2.2.2.2.2.2.1, h.2.2.2.2.2.2.2.2.2.2.2.2.2.2.2.2.2.2.2.2.2.2.2.2.2.2.2.2.2.2.2.2.2.2.2.2.2.2.2.2.2.2.2.2.2.2.2.2.2.2.2.2.2.2.2.2.2.2.2.2.2.2.2.2.2.2.2.1, h.2.2.2.2.2.2.2.2.2.2.2.2.2.2.2.2.2.2.2.2.2.2.2.2.2.2.2.2.2.2.2.2.2.2.2.2.2.2.2.2.2.2.2.2.2.2.2.2.2.2.2.2.2.2.2.2.2.2.2.2.2.2.2.2.2.2.2.2.1, h.2.2.2.2.2.2.2.2.2.2.2.2.2.2.2.2.2.2.2.2.2.2.2.2.2.2.2.2.2.2.2.2.2.2.2.2.2.2.2.2.2.2.2.2.2.2.2.2.2.2.2.2.2.2.2.2.2.2.2.2.2.2.2.2.2.2.2.2.2.1, h.2.2.2.2.2.2.2.2.2.2.2.2.2.2.2.2.2.2.2.2.2.2.2.2.2.2.2.2.2.2.2.2.2.2.2.2.2.2.2.2.2.2.2.2.2.2.2.2.2.2.2.2.2.2.2.2.2.2.2.2.2.2.2.2.2.2.2.2.2.2.1, trivial⟩
theorem Facts.FEri (h : _root_.Facts) : FEri.Facts :=
  ⟨h.2.2.2.2.2.2.2.2.2.2.2.2.2.2.2.2.2.2.2.2.2.2.2.2.2.2.2.2.2.2.2.2.2.2.2.2.2.2.2.2.2.2.2.2.2.2.2.2.2.2.2.2.2.2.2.2.2.2.2.2.2.2.2.2.2.2.2.2.2.2.2.1, trivial⟩
theorem Facts.FSdp (h : _root_.Facts) : FSdp.Facts := …  -- left out, as it's much like another proof
theorem Facts.Main (h : _root_.Facts) : Main.Facts := …  -- left out, as it's much like another proof
section
open QM Finset Real MeasureTheory Numerics
noncomputable abbrev SY := molecule 5 3 nuclei
lemma c0 : cen 0.127=0 := by ext k; /-> k : Fin 3  ⊢ (cen 0.127).ofLp k = WithLp.ofLp 0 k -/ fin_cases k <;> simp [cen]
lemma clp {L:ℝ} (h:0≤L) (a:Fin 5→ℝ) (p:∀i,0≤a i) : max (-L) (min L (∑i,a i))≤∑i,min L (a i) := by
  have n (i) (_:i∈univ) := le_min h (p i)
  --> n : ∀ i ∈ univ, 0 ≤ min L (a i)
  refine max_le (by linarith [sum_nonneg n]) ?_
  --> ⊢ min L (∑ i, a i) ≤ ∑ i, min L (a i)
  by_cases k:∀i,a i≤L
  --> k : ∀ (i : Fin 5), a i ≤ L
  · simp [k]
  --> k : ¬∀ (i : Fin 5), a i ≤ L
  obtain ⟨i,k⟩ := not_forall.1 k
  --> i : Fin 5;  k : ¬a i ≤ L
  exact min_le_of_left_le ((le_min le_rfl (not_le.1 k).le).trans (single_le_sum n (mem_univ i)))
lemma tail (H:Rad.Facts) (h4:∀up≤4,∀u:Config 4→ℝ,Test u→Pauli up u→FlowE*∫ x,u x^2≤EE vnuc u) (hI:SY.groundEnergy+TI≤FlowE+nuclearRepulsion nuclei) {L:ℝ} (hL:0≤L) : ∀ᶠ ψ in nearGround SY,mean (fun x=>max (-L) (min L (∑i,‖x i‖^2))) ψ≤5*Tdl+0.00006-(∑i,∫ x,Uvf (x i)*ψ x^2)/0.65 := by
  obtain ⟨s,s0,hs⟩ := rad2 H hL
  --> s : ℝ;  s0 : s > 0
  --> hs : ∀ r > 0, aa L r ≤ L + 102 ∧ aa L r + 5 * (L + 102) * (s * Tgg (r ^ 2)) ^ 2 ≤ Tww r * Tgg (r ^ 2) ^ 2
  refine eventually_nearGround.2 ⟨s^2*0.00001,by positivity,fun ψ st en=>?_⟩
  --> ψ : (Fin 5 → Space) → ℝ;  st : SY.IsState ψ;  en : SY.energy ψ ≤ SY.groundEnergy + s ^ 2 * 1e-5
  have t : Test ψ := ⟨st.1,st.2.1⟩
  let g (i) (x:Config 5) := s*Tgg (‖x i‖^2)
  have xs (i) : ContDiff ℝ (⊤:ℕ∞) fun x:Config 5=>Txp (‖x i‖^2) :=
    (contDiff_const.mul (((((contDiff_apply ℝ Space i).norm_sq ℝ).add contDiff_const).sqrt fun x=>by positivity).sub contDiff_const)).exp
  have xn (u) : 1+Txp u≠0 := by linarith [xp0 u]
  have gs (i) : ContDiff ℝ (⊤:ℕ∞) (g i) := contDiff_const.mul (contDiff_const.mul ((contDiff_const.add (xs i)).log fun x=>xn _))
  have pc : Continuous Tgp := by unfold Tgp Txp; /-> ⊢ Continuous fun u => 0.169588 * 7.23886 * (1 - 1 / (1 + rexp (7.23886 * (√(u + 1e-2) - 1.41467)))) -/ fun_prop (disch:=intros;/-> ⊢ 1 + rexp (7.23886 * (√(x✝ + 1e-2) - 1.41467)) ≠ 0 -/ positivity)
  have wc : Continuous Tww := by unfold Tww; /-> ⊢ Continuous fun r => TI - 0.505 - 10 / max (r - 0.127) 4e-4 -/ fun_prop (disch:=intros;/-> ⊢ max (x✝ - 0.127) 4e-4 ≠ 0 -/ positivity)
  have gc (i) := (gs i).continuous
  --> gc : ∀ (i : Fin 5), Continuous (g i)
  have ccc := (ccs gs).continuous
  --> ccc : Continuous (cc g)
  have uc := Uvf_t.continuous
  --> uc : Continuous Uvf
  let w (x:Config 5) := (∑i,s^2*Tgp (‖x i‖^2)^2)/2
  have cw : Continuous w := by fun_prop
  have im := ims2 t gs cw fun x=>by
    --> x : Config 5  ⊢ (∑ j, ∑ i, gradSqOf i (g j) x) / 2 ≤ w x
    refine div_le_div_of_nonneg_right (sum_le_sum fun i _=>?_) (by norm_num)
    --> i : Fin 5;  x✝ : i ∈ univ  ⊢ ∑ i_1, gradSqOf i_1 (g i) x ≤ s ^ 2 * Tgp (‖x i‖ ^ 2) ^ 2
    obtain ⟨d,a,b⟩ := thd s (sq_nonneg ‖x i‖)
    --> d : ℝ;  a : HasDerivAt (fun u => s * Tgg u) d (‖x i‖ ^ 2)
    --> b : d ^ 2 * (4 * ‖x i‖ ^ 2) ≤ s ^ 2 * Tgp (‖x i‖ ^ 2) ^ 2
    exact (grd a).trans_le b
  --> im : (((molecule 5 3 nuclei).energy fun x => cc g x * ψ x) + ∑ i, (molecule 5 3 nuclei).energy fun x => g i x * (cc g x * ψ x)) ≤ (molecule 5 3 nuclei).energy ψ + ∫ (x : Config 5), w x * ψ x ^ 2
  have t0 := tmul t (ccs gs)
  --> t0 : Test fun x => cc g x * ψ x
  have p0 : Pauli 3 fun x=>cc g x*ψ x := fun a b n u x=>by
    --> a b : Fin 5;  n : a ≠ b;  u : ↑a < 3 ↔ ↑b < 3;  x : Fin 5 → Space
    --> ⊢ (fun x => cc g x * ψ x) (x ∘ ⇑(Equiv.swap a b)) = -(fun x => cc g x * ψ x) x
    have : cc g (x∘Equiv.swap a b)=cc g x := congrArg (fun z=>(√(1+z))⁻¹) (Equiv.sum_comp (Equiv.swap a b) fun i=>g i x^2)
    simp only [this,st.2.2.1 a b n u x,mul_neg]
  have e0 := unn ((regular_molecule 5 3 nuclei).le_groundEnergy_iff_states.1 le_rfl) t0 p0
  --> e0 : (molecule 5 3 nuclei).groundEnergy * ∫ (x : Fin 5 → Space), (cc g x * ψ x) ^ 2 ≤ (molecule 5 3 nuclei).energy fun x => cc g x * ψ x
  have ii (i) (_:i∈univ) := iC (tmul t0 (gs i)) (w:=fun x=>SY.groundEnergy+Tww ‖x i‖) (by fun_prop)
  --> ii : ∀ i ∈ univ, Integrable (fun x => (SY.groundEnergy + Tww ‖x i‖) * (g i x * (cc g x * ψ x)) ^ 2) volume
  have e1 (i) (_:i∈univ) : ∫ x,(SY.groundEnergy+Tww ‖x i‖)*(g i x*(cc g x*ψ x))^2≤SY.energy fun x=>g i x*(cc g x*ψ x) := by
    have t1 := tmul t0 (gs i)
    --> t1 : Test fun x => g i x * (cc g x * ψ x)
    have a := ion h4 t1 p0 i (fun y=>s*Tgg (‖y‖^2)) fun _=>rfl
    --> a : (FlowE * ∫ (x : Config 5), (g i x * (cc g x * ψ x)) ^ 2) + ((∫ (x : Config 5), gradSqOf i (fun x => g i x * (cc g x * ψ x)) x) / 2 + ∫ (x : Config 5), vnuc (x i) * (g i x * (cc g x * ψ x)) ^ 2) ≤ EE vnuc fun x => g i x * (cc g x * ψ x)
    have b := outer t1 i TI
    --> b : ∫ (x : Config 5), (TI - 0.505 - 10 / max (‖x i‖ - 0.127) 4e-4) * (g i x * (cc g x * ψ x)) ^ 2 ≤ (TI * ∫ (x : Config 5), (g i x * (cc g x * ψ x)) ^ 2) + ((∫ (x : Config 5), gradSqOf i (fun x => g i x * (cc g x * ψ x)) x) / 2 + ∫ (x : Config 5), vnuc (x i) * (g i x * (cc g x * ψ x)) ^ 2)
    have c := mul_le_mul_of_nonneg_right hI (show 0≤∫ x,(g i x*(cc g x*ψ x))^2 by positivity)
    --> c : (SY.groundEnergy + TI) * ∫ (x : Config 5), (g i x * (cc g x * ψ x)) ^ 2 ≤ (FlowE + nuclearRepulsion nuclei) * ∫ (x : Config 5), (g i x * (cc g x * ψ x)) ^ 2
    simp only [add_mul]
    --> ⊢ ∫ (x : Config 5), SY.groundEnergy * (g i x * (cc g x * ψ x)) ^ 2 + Tww ‖x i‖ * (g i x * (cc g x * ψ x)) ^ 2 ≤ …
    rw [enEE t1,integral_add (iC t1 continuous_const) (iC t1 (by fun_prop)),integral_const_mul]
    --> ⊢ (SY.groundEnergy * ∫ (a : Config 5), (g i a * (cc g a * ψ a)) ^ 2) + ∫ (a : Config 5), Tww ‖a i‖ * (g i a * (cc g a * ψ a)) ^ 2 ≤ (EE vnuc fun x => g i x * (cc g x * ψ x)) + nuclearRepulsion nuclei * ∫ (x : Config 5), (g i x * (cc g x * ψ x)) ^ 2
    unfold Tww; /-> ⊢ … + ∫ (a : Config 5), (TI - 0.505 - 10 / max (‖a i‖ - 0.127) 4e-4) * (g i a * (cc g a * ψ a)) ^ 2 ≤ … -/ linarith
  have e1 := sum_le_sum e1
  --> e1 : ∑ i, … ≤ ∑ i, …
  have j (i:Fin 5) (_:i∈univ) := iC t (w:=fun x=>Uvf (x i)) (by fun_prop)
  --> j : ∀ i ∈ univ, Integrable (fun x => Uvf (x i) * ψ x ^ 2) volume
  have j0 := iC t (w:=fun x=>max (-L) (min L (∑i,‖x i‖^2))) (by fun_prop)
  --> j0 : Integrable (fun x => max (-L) (min L (∑ i, ‖x i‖ ^ 2)) * ψ x ^ 2) volume
  have j1 := (integrable_finset_sum _ j).div_const 0.65
  --> j1 : Integrable (fun x => (∑ i, Uvf (x i) * ψ x ^ 2) / 0.65) volume
  have j2 := (j0.fun_add j1).const_mul (s^2)
  --> j2 : Integrable (fun x => s ^ 2 * (max (-L) (min L (∑ i, ‖x i‖ ^ 2)) * ψ x ^ 2 + (∑ i, Uvf (x i) * ψ x ^ 2) / 0.65)) volume
  have j3 := iC t (continuous_const (y:=SY.groundEnergy-s^2*5*(Tdl+0.00001)))
  --> j3 : Integrable (fun x => (SY.groundEnergy - s ^ 2 * 5 * (Tdl + 1e-5)) * ψ x ^ 2) volume
  have k0 := iC t0 (continuous_const (y:=SY.groundEnergy))
  --> k0 : Integrable (fun x => SY.groundEnergy * (cc g x * ψ x) ^ 2) volume
  have k1 := integrable_finset_sum _ ii
  --> k1 : Integrable (fun a => ∑ i, (SY.groundEnergy + Tww ‖a i‖) * (g i a * (cc g a * ψ a)) ^ 2) volume
  have m := integral_mono_ae ((j2.fun_add j3).fun_add (iC t cw)) (k0.fun_add k1) (by
    --> ⊢ (fun i => s ^ 2 * (max (-L) (min L (∑ i_1, ‖i i_1‖ ^ 2)) * ψ i ^ 2 + (∑ i_1, Uvf (i i_1) * ψ i ^ 2) / 0.65) + (SY.groundEnergy - s ^ 2 * 5 * (Tdl + 1e-5)) * ψ i ^ 2 + w i * ψ i ^ 2) ≤ᵐ[volume] fun i => SY.groundEnergy * (cc g i * ψ i) ^ 2 + ∑ i_1, (SY.groundEnergy + Tww ‖i i_1‖) * (g i_1 i * (cc g i * ψ i)) ^ 2
    have : ∀ᵐ x:Config 5,∀i,x i≠0 := ae_all_iff.2 fun i=>Measure.ae_eval_ne (fun _=>volume) i 0
    filter_upwards [this] with x hx
    --> x : Config 5;  hx : ∀ (i : Fin 5), x i ≠ 0
    --> ⊢ s ^ 2 * (max (-L) (min L (∑ i, ‖x i‖ ^ 2)) * ψ x ^ 2 + (∑ i, Uvf (x i) * ψ x ^ 2) / 0.65) + … * ψ x ^ 2 + w x * ψ x ^ 2 ≤ SY.groundEnergy * (cc g x * ψ x) ^ 2 + ∑ i, (SY.groundEnergy + Tww ‖x i‖) * (g i x * (cc g x * ψ x)) ^ 2
    have h (i) := hs _ (norm_pos_iff.2 (hx i))
    --> h : ∀ (i : Fin 5), aa L ‖x i‖ ≤ L + 102 ∧ aa L ‖x i‖ + 5 * (L + 102) * (s * Tgg (‖x i‖ ^ 2)) ^ 2 ≤ Tww ‖x i‖ * Tgg (‖x i‖ ^ 2) ^ 2
    have a : ∑i,aa L ‖x i‖≤5*(L+102) := (sum_le_sum fun i _=>(h i).1).trans (by simp only [Fin.sum_univ_five]; /-> ⊢ L + 102 + (L + 102) + (L + 102) + (L + 102) + (L + 102) ≤ 5 * (L + 102) -/ linarith)
    have a := mul_le_mul_of_nonneg_right a (show 0≤∑i,g i x^2 by positivity)
    --> a : (∑ i, aa L ‖x i‖) * ∑ i, g i x ^ 2 ≤ 5 * (L + 102) * ∑ i, g i x ^ 2
    have b := sum_le_sum (s:=univ) fun i _=>(h i).2
    --> b : ∑ i, (aa L ‖x i‖ + 5 * (L + 102) * (s * Tgg (‖x i‖ ^ 2)) ^ 2) ≤ ∑ i, Tww ‖x i‖ * Tgg (‖x i‖ ^ 2) ^ 2
    rw [sum_add_distrib,←mul_sum] at b
    --> b : ∑ x_1, aa L ‖x x_1‖ + 5 * (L + 102) * ∑ i, (s * Tgg (‖x i‖ ^ 2)) ^ 2 ≤ ∑ i, Tww ‖x i‖ * Tgg (‖x i‖ ^ 2) ^ 2
    have c : (∑i,aa L ‖x i‖)*(1+∑i,g i x^2)≤∑i,Tww ‖x i‖*Tgg (‖x i‖^2)^2 := by simp only [g] at a ⊢; /-> a : (∑ i, aa L ‖x i‖) * ∑ x_1, (s * Tgg (‖x x_1‖ ^ 2)) ^ 2 ≤ 5 * (L + 102) * ∑ x_1, (s * Tgg (‖x x_1‖ ^ 2)) ^ 2  ⊢ (∑ i, aa L ‖x i‖) * (1 + ∑ x_1, (s * Tgg (‖x x_1‖ ^ 2)) ^ 2) ≤ ∑ i, Tww ‖x i‖ * Tgg (‖x i‖ ^ 2) ^ 2 -/ linarith only [a,b]
    have c := mul_le_mul_of_nonneg_left c (sq_nonneg (cc g x))
    --> c : cc g x ^ 2 * ((∑ i, aa L ‖x i‖) * (1 + ∑ i, g i x ^ 2)) ≤ cc g x ^ 2 * ∑ i, Tww ‖x i‖ * Tgg (‖x i‖ ^ 2) ^ 2
    rw [mul_left_comm,ccn,mul_one] at c
    --> c : ∑ i, aa L ‖x i‖ ≤ cc g x ^ 2 * ∑ i, Tww ‖x i‖ * Tgg (‖x i‖ ^ 2) ^ 2
    have d := mul_le_mul_of_nonneg_left (add_le_add c (clp hL (fun i=>‖x i‖^2) fun _=>sq_nonneg _)) (sq_nonneg (s*ψ x))
    --> d : (s * ψ x) ^ 2 * (∑ i, aa L ‖x i‖ + max (-L) (min L (∑ i, ‖x i‖ ^ 2))) ≤ (s * ψ x) ^ 2 * (cc g x ^ 2 * ∑ i, Tww ‖x i‖ * Tgg (‖x i‖ ^ 2) ^ 2 + ∑ i, min L (‖x i‖ ^ 2))
    have n := ccn g x
    --> n : cc g x ^ 2 * (1 + ∑ i, g i x ^ 2) = 1
    generalize cc g x=C at d n ⊢
    --> C : ℝ;  d : … ≤ (s * ψ x) ^ 2 * (C ^ 2 * … + ∑ i, min L (‖x i‖ ^ 2))
    --> n : C ^ 2 * (1 + ∑ i, g i x ^ 2) = 1
    --> ⊢ … ≤ SY.groundEnergy * (C * ψ x) ^ 2 + ∑ i, (SY.groundEnergy + Tww ‖x i‖) * (g i x * (C * ψ x)) ^ 2
    simp only [Fin.sum_univ_five,aa,g,w,Uvf,c0,sub_zero] at d n ⊢
    --> n : C ^ 2 * (1 + ((s * Tgg (‖x 0‖ ^ 2)) ^ 2 + (s * Tgg (‖x 1‖ ^ 2)) ^ 2 + (s * Tgg (‖x 2‖ ^ 2)) ^ 2 + (s * Tgg (‖x 3‖ ^ 2)) ^ 2 + (s * Tgg (‖x 4‖ ^ 2)) ^ 2)) = 1
    --> ⊢ (long)
    linear_combination d-SY.groundEnergy*ψ x^2*n)
  --> m : ∫ (x : Config 5), s ^ 2 * (max (-L) (min L (∑ i, ‖x i‖ ^ 2)) * ψ x ^ 2 + (∑ i, Uvf (x i) * ψ x ^ 2) / 0.65) + (SY.groundEnergy - s ^ 2 * 5 * (Tdl + 1e-5)) * ψ x ^ 2 + w x * ψ x ^ 2 ≤ ∫ (x : Config 5), SY.groundEnergy * (cc g x * ψ x) ^ 2 + ∑ i, (SY.groundEnergy + Tww ‖x i‖) * (g i x * (cc g x * ψ x)) ^ 2
  rw [integral_add (j2.fun_add j3) (iC t cw),integral_add j2 j3,integral_add k0 k1,integral_const_mul,integral_const_mul,integral_const_mul,integral_add j0 j1,integral_div,integral_finset_sum _ j,integral_finset_sum _ ii,st.2.2.2] at m
  --> m : s ^ 2 * ((∫ (a : Config 5), max (-L) (min L (∑ i, ‖a i‖ ^ 2)) * ψ a ^ 2) + (∑ i, ∫ (a : Config 5), Uvf (a i) * ψ a ^ 2) / 0.65) + … * 1 + ∫ (a : Config 5), w a * ψ a ^ 2 ≤ (SY.groundEnergy * ∫ (a : Config 5), (cc g a * ψ a) ^ 2) + ∑ i, ∫ (a : Config 5), (SY.groundEnergy + Tww ‖a i‖) * (g i a * (cc g a * ψ a)) ^ 2
  refine le_of_mul_le_mul_left ?_ (pow_pos s0 2)
  --> ⊢ s ^ 2 * … ≤ s ^ 2 * (5 * Tdl + 6e-5 - …)
  unfold mean; simp only [SY] at m e1 en; linarith only [m,e0,e1,im,en]
lemma lowf (h:∀j<LnJ,Lcf 2 j≤0∨Lja j=0) (a:∑j∈range LnJ,Lcf 2 j≤0) (b:∑j∈range LnJ,-Lcf 2 j*Lja j≤2.30008) (x) : Lvf x≤2.301*‖x‖^2∧Lvf x≤∑j∈range LnJ,|Lcf 2 j| := by
  have p : LV 2 ‖x‖≤∑j∈range LnJ,(Lcf 2 j+ -Lcf 2 j*Lja j*‖x‖^2) := sum_le_sum fun j hj=>by
    --> j : ℕ;  hj : j ∈ range LnJ
    --> ⊢ Lcf 2 j * rexp (-Lja j * ‖x‖ ^ 2) ≤ Lcf 2 j + -Lcf 2 j * Lja j * ‖x‖ ^ 2
    rcases h j (mem_range.1 hj) with h|h
    --> h : Lcf 2 j ≤ 0
    · linarith [mul_le_mul_of_nonpos_left (add_one_le_exp (-Lja j*‖x‖^2)) h]
    --> h : Lja j = 0
    · simp [h]
  have q : LV 2 ‖x‖≤∑j∈range LnJ,|Lcf 2 j| := sum_le_sum fun j hj=>by
    --> j : ℕ;  hj : j ∈ range LnJ  ⊢ Lcf 2 j * rexp (-Lja j * ‖x‖ ^ 2) ≤ |Lcf 2 j|
    rcases h j (mem_range.1 hj) with h|h
    --> h : Lcf 2 j ≤ 0
    · exact (mul_nonpos_of_nonpos_of_nonneg h (exp_pos _).le).trans (abs_nonneg _)
    --> h : Lja j = 0
    · simp [h,le_abs_self]
  rw [sum_add_distrib,←sum_mul] at p
  --> p : LV 2 ‖x‖ ≤ ∑ x ∈ range LnJ, Lcf 2 x + (∑ i ∈ range LnJ, -Lcf 2 i * Lja i) * ‖x‖ ^ 2
  rw [Lvf,c0,sub_zero]
  --> ⊢ 0.999968 * LV 2 ‖x‖ ≤ 2.301 * ‖x‖ ^ 2 ∧ 0.999968 * LV 2 ‖x‖ ≤ ∑ j ∈ range LnJ, |Lcf 2 j|
  constructor <;> linarith [mul_le_mul_of_nonneg_right b (sq_nonneg ‖x‖),sq_nonneg ‖x‖,show 0≤∑j∈range LnJ,|Lcf 2 j| by positivity]
theorem main : Facts → Claim (1.309) ∧ ¬Claim (3.116) := by
  intro h
  --> h : Facts
  obtain ⟨m1,m2,m3,m4,m5,m6,-⟩ := h.Main
  --> m1 : TI ≤ FlowE - TEE;  m2 : 1.309 ≤ (LlowE - TEE - 1e-5) / 2.301
  --> m3 : (TEE + 1e-5 - UlowE) / 0.65 + 5 * Tdl + 1e-4 < 3.116;  m4 : ∀ j < LnJ, Lcf 2 j ≤ 0 ∨ Lja j = 0
  --> m5 : ∑ j ∈ range LnJ, Lcf 2 j ≤ 0;  m6 : ∑ j ∈ range LnJ, -Lcf 2 j * Lja j ≤ 2.30008
  have E := trialE h.Her h.Tg h.TEri h.Ci
  --> E : (molecule 5 3 nuclei).groundEnergy ≤ TEE + nuclearRepulsion nuclei
  have h4 : ∀up≤4,∀u:Config 4→ℝ,Test u→Pauli up u→FlowE*∫ x,u x^2≤EE vnuc u := fun up hu u t p=>by
    --> up : ℕ;  hu : up ≤ 4;  u : Config 4 → ℝ;  t : Test u;  p : Pauli up u
    --> ⊢ FlowE * ∫ (x : Config 4), u x ^ 2 ≤ EE vnuc u
    have := unn (E:=FlowE+nuclearRepulsion nuclei) (fun ψ st=>by
      --> ψ : (Fin 4 → Space) → ℝ;  st : (molecule 4 up nuclei).IsState ψ
      --> ⊢ FlowE + nuclearRepulsion nuclei ≤ (molecule 4 up nuclei).energy ψ
      have t : Test ψ := ⟨st.1,st.2.1⟩
      have a := Fsdp h.Her h.FOne h.FEri h.FSdp hu st.2.2.1 t st.2.2.2
      --> a : FlowE ≤ EE (fun x => vnuc x + Fvf x) ψ
      rw [EEa t Fvf_t.continuous] at a
      --> a : FlowE ≤ EE vnuc ψ + ∑ i, ∫ (x : Config 4), Fvf (x i) * ψ x ^ 2
      have : ∑i,∫ x,Fvf (x i)*ψ x^2≤0 := sum_nonpos fun i _=>integral_nonpos fun x=>mul_nonpos_of_nonpos_of_nonneg (fneg h.Rad _) (sq_nonneg _)
      rw [enEE t,st.2.2.2]; linarith) t p
    --> this : (FlowE + nuclearRepulsion nuclei) * ∫ (x : Fin 4 → Space), u x ^ 2 ≤ (molecule 4 up nuclei).energy u
    rw [enEE t] at this; /-> this : … ≤ EE vnuc u + nuclearRepulsion nuclei * ∫ (x : Config 4), u x ^ 2 -/ linarith
  have : quantity∈Set.Icc 1.309 ((TEE+0.00001-UlowE)/0.65+5*Tdl+0.0001) := by
    suffices k : ∀ᶠ L:ℝ in Filter.atTop,SY.groundValue (mean fun x=>max (-L) (min L (∑i,‖x i‖^2)))∈Set.Icc 1.309 ((TEE+0.00001-UlowE)/0.65+5*Tdl+0.0001) from liminf_mem (k.mono fun _ h=>h.1) (k.mono fun _ h=>h.2).frequently
    --> ⊢ ∀ᶠ (L : ℝ) in Filter.atTop, SY.groundValue (mean fun x => max (-L) (min L (∑ i, ‖x i‖ ^ 2))) ∈ …
    filter_upwards [Filter.eventually_ge_atTop 0,Filter.eventually_ge_atTop (5*∑j∈range LnJ,|Lcf 2 j|)] with L l0 l1
    --> L : ℝ;  l0 : 0 ≤ L;  l1 : 5 * ∑ j ∈ range LnJ, |Lcf 2 j| ≤ L
    apply (regular_molecule ..).groundValue_mem
    --> ⊢ ∀ᶠ (ψ : Config 5 → ℝ) in nearGround (molecule 5 3 nuclei), mean (fun x => max (-L) (min L (∑ i, ‖x i‖ ^ 2))) ψ ∈ …
    filter_upwards [tail h.Rad h4 (by linarith) l0,nearGround_state (S:=SY) (U:=TEE+nuclearRepulsion nuclei+0.00001) (by linarith)] with ψ a ⟨st,e⟩
    --> ψ : Config 5 → ℝ
    --> a : mean (fun x => max (-L) (min L (∑ i, ‖x i‖ ^ 2))) ψ ≤ 5 * Tdl + 6e-5 - (∑ i, ∫ (x : Fin 5 → Space), Uvf (x i) * ψ x ^ 2) / 0.65
    --> st : SY.IsState ψ;  e : SY.energy ψ < TEE + nuclearRepulsion nuclei + 1e-5
    have t : Test ψ := ⟨st.1,st.2.1⟩
    have u := Usdp h.Her h.UOne h.UEri h.USdp (up:=3) (by norm_num) st.2.2.1 t st.2.2.2
    --> u : UlowE ≤ EE (fun x => vnuc x + Uvf x) ψ
    have l := Lsdp h.Her h.LOne h.LEri h.LSdp (up:=3) (by norm_num) st.2.2.1 t st.2.2.2
    --> l : LlowE ≤ EE (fun x => vnuc x + Lvf x) ψ
    have lc := Lvf_t.continuous
    --> lc : Continuous Lvf
    rw [EEa t Uvf_t.continuous] at u; rw [EEa t lc] at l; rw [enEE t,st.2.2.2] at e
    --> e : EE vnuc ψ + nuclearRepulsion nuclei * 1 < TEE + nuclearRepulsion nuclei + 1e-5
    --> u : UlowE ≤ EE vnuc ψ + ∑ i, ∫ (x : Config 5), Uvf (x i) * ψ x ^ 2
    --> l : LlowE ≤ EE vnuc ψ + ∑ i, ∫ (x : Config 5), Lvf (x i) * ψ x ^ 2
    have j (i:Fin 5) (_:i∈univ) := iC t (w:=fun x=>Lvf (x i)) (by fun_prop)
    --> j : ∀ i ∈ univ, Integrable (fun x => Lvf (x i) * ψ x ^ 2) volume
    have m := integral_mono (integrable_finset_sum _ j) ((iC t (w:=fun x=>max (-L) (min L (∑i,‖x i‖^2))) (by fun_prop)).const_mul 2.301) fun x=>by
      --> x : Config 5  ⊢ ∑ i, Lvf (x i) * ψ x ^ 2 ≤ 2.301 * (max (-L) (min L (∑ i, ‖x i‖ ^ 2)) * ψ x ^ 2)
      simp only [←sum_mul,←mul_assoc]; apply mul_le_mul_of_nonneg_right _ (sq_nonneg _)
      --> ⊢ ∑ i, Lvf (x i) ≤ 2.301 * max (-L) (min L (∑ i, ‖x i‖ ^ 2))
      have a := sum_le_sum (s:=univ) fun i _=>(lowf m4 m5 m6 (x i)).1
      --> a : ∑ i, Lvf (x i) ≤ ∑ i, 2.301 * ‖x i‖ ^ 2
      have b := sum_le_sum (s:=univ) fun i _=>(lowf m4 m5 m6 (x i)).2
      --> b : ∑ i, Lvf (x i) ≤ ∑ i, ∑ j ∈ range LnJ, |Lcf 2 j|
      rw [←div_le_iff₀' (by norm_num)]
      --> ⊢ (∑ i, Lvf (x i)) / 2.301 ≤ max (-L) (min L (∑ i, ‖x i‖ ^ 2))
      simp only [Fin.sum_univ_five] at a b ⊢
      --> a : Lvf (x 0) + Lvf (x 1) + Lvf (x 2) + Lvf (x 3) + Lvf (x 4) ≤ 2.301 * ‖x 0‖ ^ 2 + 2.301 * ‖x 1‖ ^ 2 + 2.301 * ‖x 2‖ ^ 2 + 2.301 * ‖x 3‖ ^ 2 + 2.301 * ‖x 4‖ ^ 2
      --> b : Lvf (x 0) + Lvf (x 1) + Lvf (x 2) + Lvf (x 3) + Lvf (x 4) ≤ ∑ j ∈ range LnJ, |Lcf 2 j| + ∑ j ∈ range LnJ, |Lcf 2 j| + ∑ j ∈ range LnJ, |Lcf 2 j| + ∑ j ∈ range LnJ, |Lcf 2 j| + ∑ j ∈ range LnJ, |Lcf 2 j|
      --> ⊢ (Lvf (x 0) + Lvf (x 1) + Lvf (x 2) + Lvf (x 3) + Lvf (x 4)) / 2.301 ≤ max (-L) (min L (‖x 0‖ ^ 2 + ‖x 1‖ ^ 2 + ‖x 2‖ ^ 2 + ‖x 3‖ ^ 2 + ‖x 4‖ ^ 2))
      exact le_max_of_le_right (le_min (by rw [div_le_iff₀ (by norm_num)]; linarith only [b,l0,l1]) (by rw [div_le_iff₀ (by norm_num)]; /-> ⊢ … + Lvf (x 4) ≤ … * 2.301 -/ linarith only [a]))
    --> m : ∫ (x : Config 5), ∑ i, Lvf (x i) * ψ x ^ 2 ≤ ∫ (x : Config 5), 2.301 * (max (-L) (min L (∑ i, ‖x i‖ ^ 2)) * ψ x ^ 2)
    rw [integral_finset_sum _ j,integral_const_mul] at m
    --> m : ∑ i, ∫ (a : Config 5), Lvf (a i) * ψ a ^ 2 ≤ 2.301 * ∫ (a : Config 5), max (-L) (min L (∑ i, ‖a i‖ ^ 2)) * ψ a ^ 2
    unfold mean at a ⊢; rw [le_div_iff₀ (by norm_num)] at m2; simp only [show (0.65:ℝ)=13/20 by norm_num] at a ⊢; /-> m2 : 1.309 * 2.301 ≤ LlowE - TEE - 1e-5;  a : ∫ (x : Fin 5 → Space), max (-L) (min L (∑ i, ‖x i‖ ^ 2)) * ψ x ^ 2 ≤ 5 * Tdl + 6e-5 - … / (13 / 20)  ⊢ ∫ (x : Fin 5 → Space), max (-L) (min L (∑ i, ‖x i‖ ^ 2)) * ψ x ^ 2 ∈ Set.Icc 1.309 ((TEE + 1e-5 - UlowE) / (13 / 20) + 5 * Tdl + 1e-4) -/ constructor <;> linarith
  exact ⟨this.1,not_le.2 (this.2.trans_lt m3)⟩
end
```
